# The best site for a proton on BeNH: bounds proved in Lean

## Problem

I want rigorous lower and upper bounds on the infimum of the ground-state energy of BeNH (12 electrons) together with a proton, in hartree, over all positions of the added nucleus. The other nuclei stay at the positions that the Lean file below lists in bohr. The Hamiltonian is the nonrelativistic Coulomb one, with point nuclei clamped at each geometry, and the energy includes their repulsion.

## Result

The exact value is between -76.05001 and -69.777. The bounds differ by 8.2% of the size of the lower one.

## The claim in Lean 4

```lean
import Mathlib

open MeasureTheory

abbrev Space := EuclideanSpace ℝ (Fin 3)

/-- `N` quantum particles: their masses, their potential energy, and a condition on their wave function. -/
structure Particles (N : ℕ) where
  mass : Fin N → ℝ
  potential : (Fin N → Space) → ℝ
  Allowed : ((Fin N → Space) → ℝ) → Prop

def Particles.IsState {N : ℕ} (S : Particles N) (ψ : (Fin N → Space) → ℝ) : Prop :=
  ContDiff ℝ (⊤ : ℕ∞) ψ ∧ HasCompactSupport ψ ∧ S.Allowed ψ ∧ ∫ x, ψ x ^ 2 = 1

noncomputable def kinetic {N : ℕ} (mass : Fin N → ℝ) (ψ : (Fin N → Space) → ℝ)
    (x : Fin N → Space) : ℝ :=
  ∑ i, ∑ k, fderiv ℝ ψ x (Pi.single i (EuclideanSpace.single k 1)) ^ 2 / (2 * mass i)

noncomputable def Particles.energy {N : ℕ} (S : Particles N) (ψ : (Fin N → Space) → ℝ) : ℝ :=
  ∫ x, (kinetic S.mass ψ x + S.potential x * ψ x ^ 2)

noncomputable def Particles.groundEnergy {N : ℕ} (S : Particles N) : ℝ :=
  sInf (S.energy '' {ψ | S.IsState ψ})

/-- The Pauli principle for electrons, of which the first `up` have spin up and the rest spin down. -/
def Pauli {N : ℕ} (up : ℕ) (ψ : (Fin N → Space) → ℝ) : Prop :=
  ∀ i j : Fin N, i ≠ j → (i.val < up ↔ j.val < up) → ∀ x, ψ (x ∘ Equiv.swap i j) = -ψ x

/-- The Coulomb energy of electrons at `x`, among nuclei given as (charge, position). -/
noncomputable def coulomb {N : ℕ} (nuclei : List (ℝ × Space)) (x : Fin N → Space) : ℝ :=
  ∑ i, ((∑ j ∈ Finset.Iio i, 1 / ‖x i - x j‖) - (nuclei.map fun n => n.1 / ‖x i - n.2‖).sum)

/-- The Coulomb repulsion of the nuclei, with each pair counted once. -/
noncomputable def nuclearRepulsion : List (ℝ × Space) → ℝ
  | [] => 0
  | n :: rest => (rest.map fun m => n.1 * m.1 / ‖n.2 - m.2‖).sum + nuclearRepulsion rest

/-- `N` electrons, `up` of them with spin up, among fixed nuclei. -/
noncomputable def molecule (N up : ℕ) (nuclei : List (ℝ × Space)) : Particles N where
  mass _ := 1
  potential x := coulomb nuclei x + nuclearRepulsion nuclei
  Allowed := Pauli up

/-- The same particles, with a further condition on their wave function. -/
def Particles.restrict {N : ℕ} (S : Particles N) (P : ((Fin N → Space) → ℝ) → Prop) : Particles N :=
  { S with Allowed := fun ψ => S.Allowed ψ ∧ P ψ }

/-- The same particles, with `V` added to their potential energy. -/
def Particles.perturb {N : ℕ} (S : Particles N) (V : (Fin N → Space) → ℝ) : Particles N :=
  { S with potential := fun x => S.potential x + V x }

/-- The energy levels, by the min-max principle. They are counted from 0, with multiplicity. -/
noncomputable def Particles.level {N : ℕ} (S : Particles N) (k : ℕ) : ℝ :=
  sInf {E | ∃ ψ : Fin (k + 1) → (Fin N → Space) → ℝ, ∀ c : Fin (k + 1) → ℝ, ∑ a, c a ^ 2 = 1 →
    S.IsState (∑ a, c a • ψ a) ∧ S.energy (∑ a, c a • ψ a) ≤ E}

noncomputable def mean {N : ℕ} (f ψ : (Fin N → Space) → ℝ) : ℝ :=
  ∫ x, f x * ψ x ^ 2

/-- The value of `A` in the ground state, or its least value if there are several: the lower limit of
`A ψ` as the energy of `ψ` tends to the lowest. -/
noncomputable def Particles.groundValue {N : ℕ} (S : Particles N) (A : ((Fin N → Space) → ℝ) → ℝ) : ℝ :=
  sSup {a | ∃ ε > 0, ∀ ψ, S.IsState ψ → S.energy ψ ≤ S.groundEnergy + ε → a ≤ A ψ}

noncomputable def nuclei : List (ℝ × Space) :=
  [(7, !₂[0, 0, 1.472]), (4, !₂[0, 0, -1.561]), (1, !₂[0, 0, -4.06])]

noncomputable def quantity : ℝ :=
  sInf ((fun p => (molecule 12 6 ((1, p) :: nuclei)).groundEnergy) '' {p | ∀ n ∈ nuclei, p ≠ n.2})

def Claim (bound : ℝ) : Prop :=
  bound ≤ quantity
```

## Numerical facts

These assertions were checked in ball arithmetic. The proof assumes them, as the proposition `Facts` about exact real numbers, with their definitions in the namespace `Numerics`. A body of `...` stands for an array in the certificate.

```python
bits = 96
def nf_() -> Nat:
    ...
nf = nf_()
def nl(f: Nat) -> Nat:
    ...
def F(i: Nat, d: Nat) -> Nat:
    ...
def lv(f: Nat) -> Real:
    ...
def LZ(f: Nat, l: Nat) -> Real:
    ...
def LM(f: Nat, l: Nat) -> Real:
    ...
def kB_() -> Real:
    ...
kB = kB_()
@table(nf)
def LV(f: Nat) -> Real:
    return exp(lv(f))
def NN(v: Real, x: Real) -> Real:
    return exp(-(x * x) / v) / sqrt(pi * v)
def ND(o: Nat, v: Real, x: Real) -> Real:
    return (1 if o == 0 else (4 * x * x - 2 * v) / v ** 2 if o == 1 else (16 * x ** 4 - 48 * x * x * v + 12 * v * v) / v ** 4) * NN(v, x)
def tm(v: Real, z: Real, a: Real, c: Real) -> Real:
    return exp(-a * (z - c) ** 2 / (1 + a * v)) / sqrt(1 + a * v)
def tv(v: Real, a: Real) -> Real:
    return v / (1 + a * v)
def tz(v: Real, z: Real, a: Real, c: Real) -> Real:
    return (z + a * v * c) / (1 + a * v)
def pv(v: Real, u: Real) -> Real:
    return v * u / (v + u)
def pz(v: Real, z: Real, u: Real, y: Real) -> Real:
    return (z * u + y * v) / (v + u)
def wl2(o: Nat, v: Real, z: Real, u: Real, y: Real, a: Real, c: Real, w: Real, x: Real) -> Real:
    return NN(v + u, z - y) * tm(w, x, a, c) * (1 if o == 0 else 4 / (v * u) * (tv(w, a) / 2 + (tz(w, x, a, c) - z) * (tz(w, x, a, c) - y)))
def W1(o: Nat, f: Nat, g: Nat, s: Real, t: Real, a: Real, c: Real) -> Real:
    return sum((LM(f, l) * LM(g, k) * wl2(o, LV(f), LZ(f, l) + s, LV(g), LZ(g, k) + t, a, c, pv(LV(f), LV(g)), pz(LV(f), LZ(f, l) + s, LV(g), LZ(g, k) + t)) for l in range(nl(f)) for k in range(nl(g))))
def H1(o: Nat, f: Nat, g: Nat, s: Real, t: Real, h: Real) -> Real:
    return sum((LM(f, l) * LM(g, k) * ND(o, LV(f) + LV(g) + h, LZ(f, l) + s - (LZ(g, k) + t)) for l in range(nl(f)) for k in range(nl(g))))
def cb1(a: Real, b: Real, c: Real, x: Real, y: Real, z: Real) -> Real:
    return (kB * a * b - (x * b + a * y) / 2) * c - a * b * z / 2
def cb2(a: Real, b: Real, c: Real, x: Real, y: Real, z: Real, u: Real, v: Real, w: Real) -> Real:
    return kB * (2 * cb1(a, b, c, x, y, z) - kB * a * b * c) + (u * b * c + a * v * c + a * b * w) / 4 + (x * y * c + x * b * z + a * y * z) / 2
def ZN(A: Nat) -> Real:
    return 7 if A == 0 else 4 if A == 1 else 1
def RZ(A: Nat) -> Real:
    return 1.472 if A == 0 else -1.561 if A == 1 else -4.06
def ax(d: Nat, z: Real) -> Real:
    return z if d == 2 else 0
def kw0(k: Nat) -> Real:
    ...
def ka0(k: Nat) -> Real:
    ...
def kq0(k: Nat) -> Real:
    ...
def rho0(A: Nat, k: Nat) -> Real:
    ...
def kw(k: Nat) -> Real:
    return abs(kw0(k))
def ka(k: Nat) -> Real:
    return abs(ka0(k))
def kq(k: Nat) -> Real:
    return abs(kq0(k))
def rho(A: Nat, k: Nat) -> Real:
    return abs(rho0(A, k))
def rn(q: Nat) -> Nat:
    ...
def rN(q: Nat) -> Nat:
    ...
def sN(q: Nat) -> Nat:
    ...
def wn_() -> Nat:
    ...
wn = wn_()
def un_() -> Nat:
    ...
un = un_()
def rw0(q: Nat, k: Nat) -> Real:
    ...
def ra0(q: Nat, k: Nat) -> Real:
    ...
def r0(q: Nat) -> Real:
    ...
def rc(q: Nat) -> Real:
    ...
def rb(q: Nat) -> Real:
    ...
def rb2(q: Nat) -> Real:
    ...
def re(q: Nat) -> Real:
    ...
def sc(q: Nat) -> Real:
    ...
def ww(k: Nat) -> Real:
    ...
def wa0(k: Nat) -> Real:
    ...
def wc_() -> Real:
    ...
wc = wc_()
def uw0(k: Nat) -> Real:
    ...
def ua0(k: Nat) -> Real:
    ...
def rw(q: Nat, k: Nat) -> Real:
    return abs(rw0(q, k))
def ra(q: Nat, k: Nat) -> Real:
    return abs(ra0(q, k))
@table(10, 8)
def rK(q: Nat, k: Nat) -> Real:
    return kw(k) * rho(q, k) / ZN(q) if q < 3 else 0 if q == 6 else kw(k) * kq(k)
def wa(k: Nat) -> Real:
    return abs(wa0(k))
def uw(k: Nat) -> Real:
    return abs(uw0(k))
def ua(k: Nat) -> Real:
    return abs(ua0(k))
def M_() -> Nat:
    ...
M = M_()
def Pn(a: Nat) -> Nat:
    ...
def Pi(a: Nat, r: Nat) -> Nat:
    ...
def PC(a: Nat, r: Nat) -> Real:
    ...
def U(a: Nat, b: Nat) -> Real:
    ...
def L1_() -> Real:
    ...
L1 = L1_()
def L2_() -> Real:
    ...
L2 = L2_()
def ms(a: Real, b: Real, c: Real, x: Real, y: Real, z: Real) -> Real:
    return ((x * b + a * y) * c + a * b * z) / 2
def grid(n: Nat, i: Nat) -> Real:
    return exp(-1 + 3 * (2 * real(i) / n - 1) + 12 * (2 * real(i) / n - 1) ** 5)
def rG(q: Nat, r: Real) -> Real:
    return r0(q) + sum((rw(q, k) * exp(-ra(q, k) * r ** 2) for k in range(rn(q))))
def rKK(q: Nat, r: Real) -> Real:
    return rc(q) + sum((rK(q, k) * exp(-ka(k) * r ** 2) for k in range(8)))
def rE(q: Nat, r: Real) -> Real:
    return exp(-(2 * rb(q) - rb2(q)) * r ** 2) / (2 * re(q))
assert all((0 < re(q) and 0 <= rb2(q) and (rb2(q) <= 2 * rb(q)) and (0 <= r0(q)) and (max(rb(q) * grid(rN(q), 0) - rKK(q, grid(rN(q), 0)), -exp(-rb(q) * grid(rN(q), 0) ** 2) / grid(rN(q), 0)) + rb(q) * grid(rN(q), 0) * exp(-rb(q) * 0 ** 2) + rE(q, 0) <= rG(q, grid(rN(q), 0))) and (2 / grid(rN(q), rN(q)) + max(-rc(q), 0) + rE(q, grid(rN(q), rN(q))) <= r0(q)) and all((max((1 - exp(-rb(q) * grid(rN(q), i + 1) ** 2)) / grid(rN(q), i) - rKK(q, grid(rN(q), i + 1)), -exp(-rb(q) * grid(rN(q), i + 1) ** 2) / grid(rN(q), i + 1)) + rb(q) * grid(rN(q), i + 1) * exp(-rb(q) * grid(rN(q), i) ** 2) + rE(q, grid(rN(q), i)) <= rG(q, grid(rN(q), i + 1)) for i in range(rN(q)))) for q in range(10)))  # f_rad1
def sG(q: Nat, r: Real) -> Real:
    return sc(q) + (sum((uw(k) * exp(-ua(k) * r ** 2) for k in range(un))) if q == 4 else sum(((kw(k) if q == 3 else kw(k) * kq(k) * rho(q, k) / ZN(q)) * exp(-ka(k) * r ** 2) for k in range(8))))
def wlo(t: Real, d: Real) -> Real:
    return wc + sum(((ww(k) - abs(ww(k)) * (wa(k) * d) ** 2) * exp(-wa(k) * t) for k in range(wn))) - d * abs(sum((ww(k) * wa(k) * exp(-wa(k) * t) for k in range(wn))))
assert all(((0.0001 <= (wlo(0 ** 2, grid(sN(q), 0) ** 2 - 0 ** 2) if q == 3 else 1000000000) and sG(q, 0) + 1 / (wlo(0 ** 2, grid(sN(q), 0) ** 2 - 0 ** 2) if q == 3 else 1000000000) <= 1 / grid(sN(q), 0)) and (0.0001 <= (wc - sum((abs(ww(k)) * exp(-wa(k) * grid(sN(q), sN(q)) ** 2) for k in range(wn))) if q == 3 else 1000000000) and sG(q, grid(sN(q), sN(q))) + 1 / (wc - sum((abs(ww(k)) * exp(-wa(k) * grid(sN(q), sN(q)) ** 2) for k in range(wn))) if q == 3 else 1000000000) <= 0) and all((0.0001 <= (wlo(grid(sN(q), i) ** 2, grid(sN(q), i + 1) ** 2 - grid(sN(q), i) ** 2) if q == 3 else 1000000000) and sG(q, grid(sN(q), i)) + 1 / (wlo(grid(sN(q), i) ** 2, grid(sN(q), i + 1) ** 2 - grid(sN(q), i) ** 2) if q == 3 else 1000000000) <= 1 / grid(sN(q), i + 1) for i in range(sN(q)))) for q in range(5)))  # f_rad2
def hn(q: Nat) -> Nat:
    ...
def gn_() -> Nat:
    ...
gn = gn_()
def ln_() -> Nat:
    ...
ln = ln_()
def hw0(q: Nat, j: Nat) -> Real:
    ...
def hs0(q: Nat, j: Nat) -> Real:
    ...
def hk(q: Nat) -> Real:
    ...
def na_() -> Real:
    ...
na = na_()
def hw(q: Nat, j: Nat) -> Real:
    return abs(hw0(q, j))
def hs(q: Nat, j: Nat) -> Real:
    return abs(hs0(q, j))
def hG(q: Nat, t: Real) -> Real:
    return sum((hw(q, j) * exp(-hs(q, j) * t / 4) for j in range(hn(q))))
assert 0 < kB and hk(1) == kB and all((0 < hk(q) and 0 < hn(q) and (hs(q, 0) == 0) and (1 <= hw(q, 0) * ((exp(real(20000) / 1000) - 1) / 200)) and all((1 <= hG(q, (exp(real(i + 1) / 1000) - 1) / 100) * ((exp(real(i) / 1000) - 1) / 200 + hk(q)) for i in range(20000))) for q in range(2)))  # f_gam
eN = sum((ZN(A) * re(A) for A in range(3)))
def mu_() -> Real:
    ...
mu = mu_()
gK = rn(0) + rn(1) + rn(2) + 1
@table(gK)
def gw(k: Nat) -> Real:
    return ZN(0) * rw(0, k) if k < rn(0) else ZN(1) * rw(1, k - rn(0)) if k < rn(0) + rn(1) else ZN(2) * rw(2, k - (rn(0) + rn(1))) if k < rn(0) + rn(1) + rn(2) else mu + (1 - eN) * kB + sum((ZN(A) * (r0(A) + rc(A)) for A in range(3)))
@table(gK)
def ga(k: Nat) -> Real:
    return ra(0, k) if k < rn(0) else ra(1, k - rn(0)) if k < rn(0) + rn(1) else ra(2, k - (rn(0) + rn(1))) if k < rn(0) + rn(1) + rn(2) else 0
@table(gK)
def gz(k: Nat) -> Real:
    return RZ(0) if k < rn(0) else RZ(1) if k < rn(0) + rn(1) else RZ(2)
def ub(w: Real, a: Real, t: Real) -> Real:
    return w if a == 0 else max(w * exp(-a * t), 0)
def FF(s: Real, x: Real) -> Real:
    return abs(x) / 2 if s == 0 else x * erf(x / sqrt(s)) / 2 + s / 2 * NN(s, x)
def FE(o: Nat, v: Real, x: Real) -> Real:
    return erf(x / sqrt(v)) / 2 if o == 0 else -2 * x / v * NN(v, x)
n1a = na / 1
l1K = rn(3) + 1
@table(l1K)
def l1w(k: Nat) -> Real:
    return rw(3, k) * exp(ra(3, k) * (n1a ** 2 / 2)) if k < rn(3) else r0(3)
@table(l1K)
def l1a(k: Nat) -> Real:
    return ra(3, k) if k < rn(3) else 0
def l1z(k: Nat) -> Real:
    return 0
def l1nq_() -> Nat:
    ...
l1nq = l1nq_()
def l1qa(q: Nat) -> Nat:
    ...
def l1qb(q: Nat) -> Nat:
    ...
def l1qd(q: Nat) -> Nat:
    ...
def l1qi(d: Nat, i: Nat, j: Nat) -> Nat:
    ...
assert all((l1qa(l1qi(d, i, j)) == F(gn + i, d) and l1qb(l1qi(d, i, j)) == F(gn + j, d) and (l1qd(l1qi(d, i, j)) == d) for i in range(ln) for j in range(ln) for d in range(3)))  # f_l1q
@table(l1K, l1nq)
def l1W1(k: Nat, q: Nat) -> Real:
    return W1(0, l1qa(q), l1qb(q), 0, 0, l1a(k), ax(l1qd(q), l1z(k)))
@table(ln, ln)
def l1W(i: Nat, j: Nat) -> Real:
    return sum((l1w(k) * (l1W1(k, l1qi(0, i, j)) * l1W1(k, l1qi(1, i, j)) * l1W1(k, l1qi(2, i, j))) for k in range(l1K)))
@table(2, hn(0), 3, l1nq)
def l1H(g: Nat, h: Nat, o: Nat, q: Nat) -> Real:
    return H1(o, l1qa(q), l1qb(q), 0, 0, hs(g, h))
@table(2, ln, ln)
def l1BB(g: Nat, i: Nat, j: Nat) -> Real:
    return sum((hw(g, h) * cb2(l1H(g, h, 0, l1qi(0, i, j)), l1H(g, h, 0, l1qi(1, i, j)), l1H(g, h, 0, l1qi(2, i, j)), l1H(g, h, 1, l1qi(0, i, j)), l1H(g, h, 1, l1qi(1, i, j)), l1H(g, h, 1, l1qi(2, i, j)), l1H(g, h, 2, l1qi(0, i, j)), l1H(g, h, 2, l1qi(1, i, j)), l1H(g, h, 2, l1qi(2, i, j))) for h in range(hn(g))))
def l1SB(i: Nat, j: Nat) -> Real:
    return sum((hw(1, h) * cb1(l1H(1, h, 0, l1qi(0, i, j)), l1H(1, h, 0, l1qi(1, i, j)), l1H(1, h, 0, l1qi(2, i, j)), l1H(1, h, 1, l1qi(0, i, j)), l1H(1, h, 1, l1qi(1, i, j)), l1H(1, h, 1, l1qi(2, i, j))) for h in range(hn(1))))
def l1SS(i: Nat, j: Nat) -> Real:
    return sum((hw(1, h) * (l1H(1, h, 0, l1qi(0, i, j)) * l1H(1, h, 0, l1qi(1, i, j)) * l1H(1, h, 0, l1qi(2, i, j))) for h in range(hn(1))))
@table(l1K, 3, nf, 7)
def l1TM(k: Nat, d: Nat, f: Nat, l: Nat) -> Real:
    return LM(f, l) * tm(LV(f), LZ(f, l) + 0, l1a(k), ax(d, l1z(k)))
@table(l1K, 3, nf, 7)
def l1TZ(k: Nat, d: Nat, f: Nat, l: Nat) -> Real:
    return tz(LV(f), LZ(f, l) + 0, l1a(k), ax(d, l1z(k)))
@table(l1K, nf)
def l1TV(k: Nat, f: Nat) -> Real:
    return tv(LV(f), l1a(k))
def l1X0(k: Nat, l: Nat, d: Nat, f: Nat, g: Nat, v: Real) -> Real:
    return sum((l1TM(k, d, f, a) * l1TM(l, d, g, b) * exp((l1TZ(k, d, f, a) - l1TZ(l, d, g, b)) ** 2 * v) for a in range(nl(f)) for b in range(nl(g)))) * sqrt(-v / pi)
@table(l1nq, hn(1), l1K, l1K)
def l1X(q: Nat, h: Nat, k: Nat, l: Nat) -> Real:
    return l1X0(k, l, l1qd(q), l1qa(q), l1qb(q), -1 / (l1TV(k, l1qa(q)) + l1TV(l, l1qb(q)) + hs(1, h))) if l <= k else 0
def l1X3(x: Nat, y: Nat, z: Nat) -> Real:
    return sum((hw(1, h) * sum((l1w(k) * (l1w(k) * (l1X(x, h, k, k) * l1X(y, h, k, k) * l1X(z, h, k, k)) / 2 + sum((l1w(l) * (l1X(x, h, k, l) * l1X(y, h, k, l) * l1X(z, h, k, l)) for l in range(k)))) for k in range(l1K))) for h in range(hn(1))))
@table(ln, ln)
def l1WW(i: Nat, j: Nat) -> Real:
    return l1X3(l1qi(0, i, j), l1qi(1, i, j), l1qi(2, i, j))
@table(l1nq, hn(1), l1K, 2)
def l1Y(q: Nat, h: Nat, k: Nat, o: Nat) -> Real:
    return sum((l1TM(k, l1qd(q), l1qa(q), a) * LM(l1qb(q), b) * ND(o, l1TV(k, l1qa(q)) + LV(l1qb(q)) + hs(1, h), l1TZ(k, l1qd(q), l1qa(q), a) - (LZ(l1qb(q), b) + 0)) for a in range(nl(l1qa(q))) for b in range(nl(l1qb(q)))))
@table(ln, ln)
def l1WB(i: Nat, j: Nat) -> Real:
    return sum((hw(1, h) * sum((l1w(k) * cb1(l1Y(l1qi(0, i, j), h, k, 0), l1Y(l1qi(1, i, j), h, k, 0), l1Y(l1qi(2, i, j), h, k, 0), l1Y(l1qi(0, i, j), h, k, 1), l1Y(l1qi(1, i, j), h, k, 1), l1Y(l1qi(2, i, j), h, k, 1)) for k in range(l1K))) for h in range(hn(1))))
@table(ln, ln)
def l1WS(i: Nat, j: Nat) -> Real:
    return sum((hw(1, h) * sum((l1w(k) * (l1Y(l1qi(0, i, j), h, k, 0) * l1Y(l1qi(1, i, j), h, k, 0) * l1Y(l1qi(2, i, j), h, k, 0)) for k in range(l1K))) for h in range(hn(1))))
@table(3, ln, 3, ln)
def l1G3(a: Nat, i: Nat, b: Nat, j: Nat) -> Real:
    return (l1WW(i, j) + l1WW(j, i) if b == 0 else l1WS(i, j) if b == 1 else l1WB(i, j)) if a == 0 else (l1WS(j, i) if b == 0 else l1SS(i, j) if b == 1 else l1SB(i, j)) if a == 1 else l1WB(j, i) if b == 0 else l1SB(j, i) if b == 1 else l1BB(1, i, j)
def l1nc_() -> Nat:
    ...
l1nc = l1nc_()
def l1nt_() -> Nat:
    ...
l1nt = l1nt_()
def l1nb_() -> Nat:
    ...
l1nb = l1nb_()
def l1lo(b: Nat, d: Nat) -> Nat:
    ...
def l1hi(b: Nat, d: Nat) -> Nat:
    ...
def l1pm(b: Nat) -> Nat:
    ...
def l1pinv(b: Nat) -> Nat:
    ...
def l1sd(b: Nat) -> Nat:
    ...
def l1co(d: Nat, c: Nat) -> Real:
    ...
def l1Wb(b: Nat) -> Real:
    ...
def l1k0_() -> Real:
    ...
l1k0 = l1k0_()
def l1thP_() -> Real:
    ...
l1thP = l1thP_()
def l1th1_() -> Real:
    ...
l1th1 = l1th1_()
def l1th_() -> Real:
    ...
l1th = l1th_()
def l1R_() -> Real:
    ...
l1R = l1R_()
def l1D(r: Nat, i: Nat) -> Real:
    ...
def l1Lo(b: Nat, d: Nat) -> Real:
    return l1co(d, l1lo(b, d))
def l1Hi(b: Nat, d: Nat) -> Real:
    return l1co(d, l1hi(b, d))
def l1sup(b: Nat) -> Real:
    return sum((ub(l1w(k), l1a(k), sum((max(0, max(l1Lo(b, d) - ax(d, l1z(k)), ax(d, l1z(k)) - l1Hi(b, d))) ** 2 for d in range(3)))) for k in range(l1K)))
assert l1nb <= l1nt + 1 and all((l1pm(b) < 2 * l1nt + 1 and l1pinv(l1pm(b)) == b and all((l1Lo(b, d) < l1Hi(b, d) for d in range(3))) for b in range(2 * l1nt + 1))) and all((l1sd(k) < 3 and all((l1lo(l1pm(2 * k + 1), d) == l1lo(l1nt + 1 + k, d) and l1hi(l1pm(2 * k + 2), d) == l1hi(l1nt + 1 + k, d) and (d == l1sd(k) and l1hi(l1pm(2 * k + 1), d) == l1lo(l1pm(2 * k + 2), d) or (d != l1sd(k) and l1hi(l1pm(2 * k + 1), d) == l1hi(l1nt + 1 + k, d) and (l1lo(l1pm(2 * k + 2), d) == l1lo(l1nt + 1 + k, d)))) for d in range(3))) for k in range(l1nt))) and all((l1sup(b) <= l1k0 + (l1Wb(b) if b < l1nb else 0) for b in range(l1nt + 1))) and (0 <= l1R) and all((l1Lo(l1pm(0), d) <= ax(d, l1z(k)) - l1R and ax(d, l1z(k)) + l1R <= l1Hi(l1pm(0), d) for k in range(l1K) for d in range(3))) and (sum((ub(l1w(k), l1a(k), l1R ** 2) for k in range(l1K))) <= l1k0) and all((0 < l1Wb(b) and all((l1Wb(b) * ((l1Hi(b, d) - l1Lo(b, d)) / 3.14) ** 2 <= l1thP / 2 for d in range(3))) for b in range(l1nb))) and (0 < l1thP) and (0 < l1th1) and (l1thP + l1th1 <= l1th) and (l1k0 + l1th1 * hk(0) <= l1th * kB)  # f_l1tree
@table(3, l1nc, l1nc, hn(0))
def l1FF(d: Nat, a: Nat, b: Nat, h: Nat) -> Real:
    return FF(hs(0, h), l1co(d, a) - l1co(d, b))
def l1bb(h: Nat, d: Nat, a: Nat, b: Nat, c: Nat, e: Nat) -> Real:
    return l1FF(d, b, c, h) - l1FF(d, a, c, h) - l1FF(d, b, e, h) + l1FF(d, a, e, h)
@table(3, l1nc, nf, hn(0), 2)
def l1FE(d: Nat, c: Nat, f: Nat, h: Nat, o: Nat) -> Real:
    return sum((LM(f, l) * FE(o, LV(f) + hs(0, h), l1co(d, c) - (LZ(f, l) + 0)) for l in range(nl(f))))
def l1be(b: Nat, i: Nat, h: Nat, o: Nat, d: Nat) -> Real:
    return l1FE(d, l1hi(b, d), F(gn + i, d), h, o) - l1FE(d, l1lo(b, d), F(gn + i, d), h, o)
@table(l1nb, ln)
def l1C(b: Nat, i: Nat) -> Real:
    return sum((hw(0, h) * cb1(l1be(b, i, h, 0, 0), l1be(b, i, h, 0, 1), l1be(b, i, h, 0, 2), l1be(b, i, h, 1, 0), l1be(b, i, h, 1, 1), l1be(b, i, h, 1, 2)) for h in range(hn(0))))
@table(l1nb, ln)
def l1CD(b: Nat, r: Nat) -> Real:
    return sum((l1D(r, i) * l1C(b, i) for i in range(ln)))
@table(ln, ln)
def l1DB(r: Nat, i: Nat) -> Real:
    return sum((l1D(r, j) * l1BB(0, i, j) for j in range(ln)))
assert psd(ln, lambda r, s: (1 if r == s else 0) - sum((l1D(r, i) * l1DB(s, i) for i in range(ln))))  # f_l1D
def l1CM(a: Nat, b: Nat) -> Real:
    return (l1th1 * prod((l1Hi(a, d) - l1Lo(a, d) for d in range(3))) / l1Wb(a) if a == b else 0) - sum((hw(0, h) * (l1bb(h, 0, l1lo(a, 0), l1hi(a, 0), l1lo(b, 0), l1hi(b, 0)) * l1bb(h, 1, l1lo(a, 1), l1hi(a, 1), l1lo(b, 1), l1hi(b, 1)) * l1bb(h, 2, l1lo(a, 2), l1hi(a, 2), l1lo(b, 2), l1hi(b, 2))) for h in range(hn(0)))) + sum((l1CD(a, r) * l1CD(b, r) for r in range(ln)))
assert psd(l1nb, lambda i, j: 2 * l1CM(i, j) if j < i else l1CM(i, j) if i == j else 0)  # f_l1crude
# Left out here: 417 repetitive lines, which define l2w, l2a, l2z, l2nq_, l2qa, l2qb, l2qd, l2qi, l2W1, l2W, l2H, l2BB and more.

def gnq_() -> Nat:
    ...
gnq = gnq_()
def gqa(q: Nat) -> Nat:
    ...
def gqb(q: Nat) -> Nat:
    ...
def gqd(q: Nat) -> Nat:
    ...
def gqi(d: Nat, i: Nat, j: Nat) -> Nat:
    ...
assert all((gqa(gqi(d, i, j)) == F(i, d) and gqb(gqi(d, i, j)) == F(j, d) and (gqd(gqi(d, i, j)) == d) for i in range(gn) for j in range(gn) for d in range(3)))  # f_gq
@table(gK, gnq)
def gW1(k: Nat, q: Nat) -> Real:
    return W1(0, gqa(q), gqb(q), 0, 0, ga(k), ax(gqd(q), gz(k)))
@table(gn, gn)
def gW(i: Nat, j: Nat) -> Real:
    return sum((gw(k) * (gW1(k, gqi(0, i, j)) * gW1(k, gqi(1, i, j)) * gW1(k, gqi(2, i, j))) for k in range(gK)))
@table(2, hn(0), 3, gnq)
def gH(g: Nat, h: Nat, o: Nat, q: Nat) -> Real:
    return H1(o, gqa(q), gqb(q), 0, 0, hs(g, h))
@table(2, gn, gn)
def gBB(g: Nat, i: Nat, j: Nat) -> Real:
    return sum((hw(g, h) * cb2(gH(g, h, 0, gqi(0, i, j)), gH(g, h, 0, gqi(1, i, j)), gH(g, h, 0, gqi(2, i, j)), gH(g, h, 1, gqi(0, i, j)), gH(g, h, 1, gqi(1, i, j)), gH(g, h, 1, gqi(2, i, j)), gH(g, h, 2, gqi(0, i, j)), gH(g, h, 2, gqi(1, i, j)), gH(g, h, 2, gqi(2, i, j))) for h in range(hn(g))))
def gSB(i: Nat, j: Nat) -> Real:
    return sum((hw(1, h) * cb1(gH(1, h, 0, gqi(0, i, j)), gH(1, h, 0, gqi(1, i, j)), gH(1, h, 0, gqi(2, i, j)), gH(1, h, 1, gqi(0, i, j)), gH(1, h, 1, gqi(1, i, j)), gH(1, h, 1, gqi(2, i, j))) for h in range(hn(1))))
def gSS(i: Nat, j: Nat) -> Real:
    return sum((hw(1, h) * (gH(1, h, 0, gqi(0, i, j)) * gH(1, h, 0, gqi(1, i, j)) * gH(1, h, 0, gqi(2, i, j))) for h in range(hn(1))))
@table(gK, 3, nf, 7)
def gTM(k: Nat, d: Nat, f: Nat, l: Nat) -> Real:
    return LM(f, l) * tm(LV(f), LZ(f, l) + 0, ga(k), ax(d, gz(k)))
@table(gK, 3, nf, 7)
def gTZ(k: Nat, d: Nat, f: Nat, l: Nat) -> Real:
    return tz(LV(f), LZ(f, l) + 0, ga(k), ax(d, gz(k)))
@table(gK, nf)
def gTV(k: Nat, f: Nat) -> Real:
    return tv(LV(f), ga(k))
def gX0(k: Nat, l: Nat, d: Nat, f: Nat, g: Nat, v: Real) -> Real:
    return sum((gTM(k, d, f, a) * gTM(l, d, g, b) * exp((gTZ(k, d, f, a) - gTZ(l, d, g, b)) ** 2 * v) for a in range(nl(f)) for b in range(nl(g)))) * sqrt(-v / pi)
@table(gnq, hn(1), gK, gK)
def gX(q: Nat, h: Nat, k: Nat, l: Nat) -> Real:
    return gX0(k, l, gqd(q), gqa(q), gqb(q), -1 / (gTV(k, gqa(q)) + gTV(l, gqb(q)) + hs(1, h))) if l <= k else 0
def gX3(x: Nat, y: Nat, z: Nat) -> Real:
    return sum((hw(1, h) * sum((gw(k) * (gw(k) * (gX(x, h, k, k) * gX(y, h, k, k) * gX(z, h, k, k)) / 2 + sum((gw(l) * (gX(x, h, k, l) * gX(y, h, k, l) * gX(z, h, k, l)) for l in range(k)))) for k in range(gK))) for h in range(hn(1))))
@table(gn, gn)
def gWW(i: Nat, j: Nat) -> Real:
    return gX3(gqi(0, i, j), gqi(1, i, j), gqi(2, i, j))
@table(gnq, hn(1), gK, 2)
def gY(q: Nat, h: Nat, k: Nat, o: Nat) -> Real:
    return sum((gTM(k, gqd(q), gqa(q), a) * LM(gqb(q), b) * ND(o, gTV(k, gqa(q)) + LV(gqb(q)) + hs(1, h), gTZ(k, gqd(q), gqa(q), a) - (LZ(gqb(q), b) + 0)) for a in range(nl(gqa(q))) for b in range(nl(gqb(q)))))
@table(gn, gn)
def gWB(i: Nat, j: Nat) -> Real:
    return sum((hw(1, h) * sum((gw(k) * cb1(gY(gqi(0, i, j), h, k, 0), gY(gqi(1, i, j), h, k, 0), gY(gqi(2, i, j), h, k, 0), gY(gqi(0, i, j), h, k, 1), gY(gqi(1, i, j), h, k, 1), gY(gqi(2, i, j), h, k, 1)) for k in range(gK))) for h in range(hn(1))))
@table(gn, gn)
def gWS(i: Nat, j: Nat) -> Real:
    return sum((hw(1, h) * sum((gw(k) * (gY(gqi(0, i, j), h, k, 0) * gY(gqi(1, i, j), h, k, 0) * gY(gqi(2, i, j), h, k, 0)) for k in range(gK))) for h in range(hn(1))))
@table(3, gn, 3, gn)
def gG3(a: Nat, i: Nat, b: Nat, j: Nat) -> Real:
    return (gWW(i, j) + gWW(j, i) if b == 0 else gWS(i, j) if b == 1 else gWB(i, j)) if a == 0 else (gWS(j, i) if b == 0 else gSS(i, j) if b == 1 else gSB(i, j)) if a == 1 else gWB(j, i) if b == 0 else gSB(j, i) if b == 1 else gBB(1, i, j)
def gnc_() -> Nat:
    ...
gnc = gnc_()
def gnt_() -> Nat:
    ...
gnt = gnt_()
def gnb_() -> Nat:
    ...
gnb = gnb_()
def glo(b: Nat, d: Nat) -> Nat:
    ...
def ghi(b: Nat, d: Nat) -> Nat:
    ...
def gpm(b: Nat) -> Nat:
    ...
def gpinv(b: Nat) -> Nat:
    ...
def gsd(b: Nat) -> Nat:
    ...
def gco(d: Nat, c: Nat) -> Real:
    ...
def gWb(b: Nat) -> Real:
    ...
def gk0_() -> Real:
    ...
gk0 = gk0_()
def gthP_() -> Real:
    ...
gthP = gthP_()
def gth1_() -> Real:
    ...
gth1 = gth1_()
def gth_() -> Real:
    ...
gth = gth_()
def gR_() -> Real:
    ...
gR = gR_()
def gD(r: Nat, i: Nat) -> Real:
    ...
def gLo(b: Nat, d: Nat) -> Real:
    return gco(d, glo(b, d))
def gHi(b: Nat, d: Nat) -> Real:
    return gco(d, ghi(b, d))
def gsup(b: Nat) -> Real:
    return sum((ub(gw(k), ga(k), sum((max(0, max(gLo(b, d) - ax(d, gz(k)), ax(d, gz(k)) - gHi(b, d))) ** 2 for d in range(3)))) for k in range(gK)))
assert gnb <= gnt + 1 and all((gpm(b) < 2 * gnt + 1 and gpinv(gpm(b)) == b and all((gLo(b, d) < gHi(b, d) for d in range(3))) for b in range(2 * gnt + 1))) and all((gsd(k) < 3 and all((glo(gpm(2 * k + 1), d) == glo(gnt + 1 + k, d) and ghi(gpm(2 * k + 2), d) == ghi(gnt + 1 + k, d) and (d == gsd(k) and ghi(gpm(2 * k + 1), d) == glo(gpm(2 * k + 2), d) or (d != gsd(k) and ghi(gpm(2 * k + 1), d) == ghi(gnt + 1 + k, d) and (glo(gpm(2 * k + 2), d) == glo(gnt + 1 + k, d)))) for d in range(3))) for k in range(gnt))) and all((gsup(b) <= gk0 + (gWb(b) if b < gnb else 0) for b in range(gnt + 1))) and (0 <= gR) and all((gLo(gpm(0), d) <= ax(d, gz(k)) - gR and ax(d, gz(k)) + gR <= gHi(gpm(0), d) for k in range(gK) for d in range(3))) and (sum((ub(gw(k), ga(k), gR ** 2) for k in range(gK))) <= gk0) and all((0 < gWb(b) and all((gWb(b) * ((gHi(b, d) - gLo(b, d)) / 3.14) ** 2 <= gthP / 2 for d in range(3))) for b in range(gnb))) and (0 < gthP) and (0 < gth1) and (gthP + gth1 <= gth) and (gk0 + gth1 * hk(0) <= gth * kB)  # f_gtree
@table(3, gnc, gnc, hn(0))
def gFF(d: Nat, a: Nat, b: Nat, h: Nat) -> Real:
    return FF(hs(0, h), gco(d, a) - gco(d, b))
def gbb(h: Nat, d: Nat, a: Nat, b: Nat, c: Nat, e: Nat) -> Real:
    return gFF(d, b, c, h) - gFF(d, a, c, h) - gFF(d, b, e, h) + gFF(d, a, e, h)
@table(3, gnc, nf, hn(0), 2)
def gFE(d: Nat, c: Nat, f: Nat, h: Nat, o: Nat) -> Real:
    return sum((LM(f, l) * FE(o, LV(f) + hs(0, h), gco(d, c) - (LZ(f, l) + 0)) for l in range(nl(f))))
def gbe(b: Nat, i: Nat, h: Nat, o: Nat, d: Nat) -> Real:
    return gFE(d, ghi(b, d), F(i, d), h, o) - gFE(d, glo(b, d), F(i, d), h, o)
@table(gnb, gn)
def gC(b: Nat, i: Nat) -> Real:
    return sum((hw(0, h) * cb1(gbe(b, i, h, 0, 0), gbe(b, i, h, 0, 1), gbe(b, i, h, 0, 2), gbe(b, i, h, 1, 0), gbe(b, i, h, 1, 1), gbe(b, i, h, 1, 2)) for h in range(hn(0))))
@table(gnb, gn)
def gCD(b: Nat, r: Nat) -> Real:
    return sum((gD(r, i) * gC(b, i) for i in range(gn)))
@table(gn, gn)
def gDB(r: Nat, i: Nat) -> Real:
    return sum((gD(r, j) * gBB(0, i, j) for j in range(gn)))
assert psd(gn, lambda r, s: (1 if r == s else 0) - sum((gD(r, i) * gDB(s, i) for i in range(gn))))  # f_gD
def gCM(a: Nat, b: Nat) -> Real:
    return (gth1 * prod((gHi(a, d) - gLo(a, d) for d in range(3))) / gWb(a) if a == b else 0) - sum((hw(0, h) * (gbb(h, 0, glo(a, 0), ghi(a, 0), glo(b, 0), ghi(b, 0)) * gbb(h, 1, glo(a, 1), ghi(a, 1), glo(b, 1), ghi(b, 1)) * gbb(h, 2, glo(a, 2), ghi(a, 2), glo(b, 2), ghi(b, 2))) for h in range(hn(0)))) + sum((gCD(a, r) * gCD(b, r) for r in range(gn)))
assert psd(gnb, lambda i, j: 2 * gCM(i, j) if j < i else gCM(i, j) if i == j else 0)  # f_gcrude
@table(3, gnq)
def gH0(o: Nat, q: Nat) -> Real:
    return H1(o, gqa(q), gqb(q), 0, 0, 0)
@table(gn, gn)
def gS(i: Nat, j: Nat) -> Real:
    return gH0(0, gqi(0, i, j)) * gH0(0, gqi(1, i, j)) * gH0(0, gqi(2, i, j))
@table(gn, gn)
def gB(i: Nat, j: Nat) -> Real:
    return cb1(gH0(0, gqi(0, i, j)), gH0(0, gqi(1, i, j)), gH0(0, gqi(2, i, j)), gH0(1, gqi(0, i, j)), gH0(1, gqi(1, i, j)), gH0(1, gqi(2, i, j)))
@table(gn, gn)
def gB2(i: Nat, j: Nat) -> Real:
    return cb2(gH0(0, gqi(0, i, j)), gH0(0, gqi(1, i, j)), gH0(0, gqi(2, i, j)), gH0(1, gqi(0, i, j)), gH0(1, gqi(1, i, j)), gH0(1, gqi(2, i, j)), gH0(2, gqi(0, i, j)), gH0(2, gqi(1, i, j)), gH0(2, gqi(2, i, j)))
def gYY(r: Nat, i: Nat) -> Real:
    ...
def UD(r: Nat, a: Nat) -> Real:
    ...
def UY(r: Nat, i: Nat) -> Real:
    ...
def gt_() -> Real:
    ...
gt = gt_()
def thU_() -> Real:
    ...
thU = thU_()
def thp_() -> Real:
    ...
thp = thp_()
def gE(i: Nat, j: Nat) -> Real:
    ...
def gV(i: Nat, j: Nat) -> Real:
    ...
def vn_() -> Nat:
    ...
vn = vn_()
@table(M, gn)
def SP(a: Nat, i: Nat) -> Real:
    return sum((PC(a, r) * gS(Pi(a, r), i) for r in range(Pn(a))))
@table(M, gn)
def PD(a: Nat, i: Nat) -> Real:
    return sum((PC(a, r) if Pi(a, r) == i else 0 for r in range(Pn(a))))
@table(M, gn)
def USP(a: Nat, i: Nat) -> Real:
    return sum((U(a, b) * SP(b, i) for b in range(M)))
@table(gn, 3, gn)
def gA(r: Nat, a: Nat, i: Nat) -> Real:
    return (1 if r == i else 0) if a == 0 else -sum((USP(b, r) * PD(b, i) for b in range(M))) if a == 1 else gYY(r, i)
@table(gn, 3, gn)
def gGA(s: Nat, a: Nat, i: Nat) -> Real:
    return sum((gA(s, b, j) * gG3(a, i, b, j) for b in range(3) for j in range(gn)))
def gRes(r: Nat, s: Nat) -> Real:
    return sum((gA(r, a, i) * gGA(s, a, i) for a in range(3) for i in range(gn)))
@table(M, 3, gn)
def uA(r: Nat, a: Nat, i: Nat) -> Real:
    return 0 if a == 0 else sum((UD(r, b) * PD(b, i) for b in range(M))) if a == 1 else UY(r, i)
@table(M, 3, gn)
def uGA(s: Nat, a: Nat, i: Nat) -> Real:
    return sum((uA(s, b, j) * gG3(a, i, b, j) for b in range(3) for j in range(gn)))
assert all((Pi(a, r) < gn for a in range(M) for r in range(Pn(a)))) and all((U(a, b) == U(b, a) for a in range(M) for b in range(M))) and (0 < thU) and psd(M, lambda a, b: U(a, b) + sum((UD(r, a) * UD(r, b) for r in range(M)))) and psd(M, lambda r, s: (thU if r == s else 0) - sum((uA(r, a, i) * uGA(s, a, i) for a in range(3) for i in range(gn))))  # f_U
assert psd(M, lambda a, b: (1 if a == b else 0) - sum((PC(b, r) * SP(a, Pi(b, r)) for r in range(Pn(b)))))  # f_PS
@table(gn, gn)
def gQ(i: Nat, j: Nat) -> Real:
    return (1 - eN - thp) * gB(i, j) - gW(i, j) + sum((SP(a, i) * USP(a, j) for a in range(M))) - gRes(i, j) / gt
@table(vn, vn)
def gQE(b: Nat, i: Nat) -> Real:
    return sum((gV(i, j) * gE(b, j) for j in range(vn)))
@table(vn, vn)
def gQ0(a: Nat, b: Nat) -> Real:
    return sum((gE(a, i) * gQE(b, i) for i in range(vn))) / 2
@table(vn, vn)
def Qt(a: Nat, b: Nat) -> Real:
    return gQ0(a, b) + gQ0(b, a)
@table(gn, vn)
def QB(i: Nat, b: Nat) -> Real:
    return sum((gB(a, i) * Qt(a, b) for a in range(vn)))
@table(gn, gn)
def BQB(i: Nat, j: Nat) -> Real:
    return sum((QB(i, b) * gB(b, j) for b in range(vn)))
assert vn <= gn  # f_vn
def vF(i: Nat) -> Nat:
    return i if i < vn else gn + (i - vn)
assert 0 < gt and 0 <= thp and (thp + gt + thU + gth <= 1 - eN) and psd(gn, lambda i, j: gQ(i, j) - BQB(i, j))  # f_Q
def vnq_() -> Nat:
    ...
vnq = vnq_()
def vqa(q: Nat) -> Nat:
    ...
def vqb(q: Nat) -> Nat:
    ...
def vqd(q: Nat) -> Nat:
    ...
def vma(q: Nat) -> Nat:
    ...
def vmb(q: Nat) -> Nat:
    ...
def vqi(d: Nat, i: Nat, j: Nat) -> Nat:
    ...
def npl_() -> Nat:
    ...
npl = npl_()
def cg0_() -> Nat:
    ...
cg0 = cg0_()
def nrm_() -> Nat:
    ...
nrm = nrm_()
def PL(a: Nat, i: Nat) -> Real:
    ...
def fs_() -> Real:
    ...
fs = fs_()
def og_() -> Real:
    ...
og = og_()
def od_() -> Real:
    ...
od = od_()
def oC_() -> Real:
    ...
oC = oC_()
assert all((vqa(vqi(d, i, j)) == F(vF(i), d) and vqb(vqi(d, i, j)) == F(vF(j), d) and (vqd(vqi(d, i, j)) == d) and (vma(vqi(d, i, j)) == (0 if i < vn else 1)) and (vmb(vqi(d, i, j)) == (0 if j < vn else 1)) for i in range(vn + ln) for j in range(vn + ln) for d in range(3)))  # f_vq
n1g0 = 6 * cg0
def n2g0_() -> Nat:
    ...
n2g0 = n2g0_()
def n3g0_() -> Nat:
    ...
n3g0 = n3g0_()
def n4g0_() -> Nat:
    ...
n4g0 = n4g0_()
ca = 6 * na
oR = ca * cg0
og0 = 0
oa = real(1)
def ow(k: Nat) -> Real:
    return exp(-rb2(5) * od ** 2) + oC if k == 0 else -4 * oC if k == 1 else 6 * oC if k == 2 else -4 * oC if k == 3 else oC
assert 0 < na and 0 < fs and ((1 + fs) * re(4) <= thp) and ((1 + fs) * r0(4) <= thp * kB) and (rn(4) == 0) and (rb2(4) == 0) and (rn(5) == 1) and (ra(5, 0) == rb2(5)) and (rc(4) == rc(3)) and (rc(5) == rc(3)) and all((rb2(A) == 0 for A in range(3))) and (0 < og) and (0 < od) and (od < oR) and (0 < oC) and (1 <= oC * (1 - exp(-og * (oR - od) ** 2)) ** 4)  # f_far
def l1YY(r: Nat, i: Nat) -> Real:
    ...
def l1t_() -> Real:
    ...
l1t = l1t_()
def l1s_() -> Real:
    ...
l1s = l1s_()
def l1sg_() -> Real:
    ...
l1sg = l1sg_()
def DL1(r: Nat, j: Nat) -> Real:
    ...
def l1A(r: Nat, a: Nat, i: Nat) -> Real:
    return DL1(r, i) if a == 0 else 0 if a == 1 else l1YY(r, i)
@table(ln, 3, ln)
def l1GA(s: Nat, a: Nat, i: Nat) -> Real:
    return sum((l1A(s, b, j) * l1G3(a, i, b, j) for b in range(3) for j in range(ln)))
eJ1 = re(3) * exp(rb2(3) * (n1a ** 2 / 2))
assert rc(3) == rc(3)  # f_c1
assert 0 < l1t and 0 < l1s and (0 < l1sg) and ((1 + 1 / l1s) * (l1th + l1t) + (1 + 1 / l1sg) * eJ1 <= thp) and psd(ln, lambda r, s: (1 if r == s else 0) - ((2 + l1s + 1 / l1s) * sum((DL1(r, i) * sum((DL1(s, j) * l1W(i, j) for j in range(ln))) for i in range(ln))) + (1 + 1 / l1s) / l1t * sum((l1A(r, a, i) * l1GA(s, a, i) for a in range(3) for i in range(ln)))))  # f_L1
# Left out here: 63 repetitive lines, which define l2YY, l2t_, l2s_, l2sg_, DL2, l2A, l2GA, l3YY, l3t_, l3s_, l3sg_, DL3 and more.

def scal(A: Nat, u: Real, e: Real, t: Real) -> Real:
    return ZN(A) * (3 * u - u ** 3 * t) / 2 - sum((kw(k) * kq(k) * rho(A, k) * exp(ka(k) * e) * exp(-ka(k) * t) for k in range(8)))
cJ = exp(rb2(5) * (ca ** 2 / 2))
def n1nv_() -> Nat:
    ...
n1nv = n1nv_()
def n1vg(v: Nat, d: Nat) -> Nat:
    ...
def n1ok(d: Nat, g: Nat) -> Nat:
    ...
def n1nr(v: Nat) -> Nat:
    ...
def n1lam(v: Nat, r: Nat, a: Nat) -> Real:
    ...
def n1cost(v: Nat) -> Real:
    ...
def n1x(g: Nat) -> Real:
    return n1a * (real(g) - n1g0)
@table(2 * n1g0 + 1, vnq, l1K)
def n1T0(g: Nat, q: Nat, k: Nat) -> Real:
    return W1(0, vqa(q), vqb(q), vma(q) * n1x(g), vmb(q) * n1x(g), l1a(k), n1x(g)) if n1ok(vqd(q), g) == 1 else 0
@table(2 * n1g0 + 1, vnq, 1, 2)
def n1T1(g: Nat, q: Nat, k: Nat, o: Nat) -> Real:
    return W1(o, vqa(q), vqb(q), vma(q) * n1x(g), vmb(q) * n1x(g), rb2(3), n1x(g)) if n1ok(vqd(q), g) == 1 else 0
def n1G(v: Nat, k: Nat, i: Nat, j: Nat) -> Real:
    return n1T0(n1vg(v, 0), vqi(0, i, j), k) * n1T0(n1vg(v, 1), vqi(1, i, j), k) * n1T0(n1vg(v, 2), vqi(2, i, j), k)
def n1Ms(v: Nat, k: Nat, i: Nat, j: Nat) -> Real:
    return ms(n1T1(n1vg(v, 0), vqi(0, i, j), k, 0), n1T1(n1vg(v, 1), vqi(1, i, j), k, 0), n1T1(n1vg(v, 2), vqi(2, i, j), k, 0), n1T1(n1vg(v, 0), vqi(0, i, j), k, 1), n1T1(n1vg(v, 1), vqi(1, i, j), k, 1), n1T1(n1vg(v, 2), vqi(2, i, j), k, 1))
assert all((n1ok(d, n1vg(v, d)) == 1 for v in range(n1nv) for d in range(3)))  # f_n1ok
def n1id(i: Nat, j: Nat) -> Nat:
    ...
def n1u(A: Nat, i: Nat, j: Nat) -> Real:
    return 1 / sqrt((n1x(i) + n1a / 2) ** 2 + (n1x(j) + n1a / 2 - RZ(A)) ** 2 + n1a ** 2)
# Left out here: 90 repetitive lines, which define n2nv_, n2vg, n2ok, n2nr, n2lam, n2cost, n2x, n2T0, n2T1, n2G, n2Ms, n2id and more.

def cnv_() -> Nat:
    ...
cnv = cnv_()
def cvg(v: Nat, d: Nat) -> Nat:
    ...
def cok(d: Nat, g: Nat) -> Nat:
    ...
def cnr(v: Nat) -> Nat:
    ...
def clam(v: Nat, r: Nat, a: Nat) -> Real:
    ...
def ccost(v: Nat) -> Real:
    ...
def cx(g: Nat) -> Real:
    return ca * (real(g) - cg0)
@table(2 * cg0 + 1, vnq, 1)
def cT0(g: Nat, q: Nat, k: Nat) -> Real:
    return W1(0, vqa(q), vqb(q), vma(q) * cx(g), vmb(q) * cx(g), rb2(5), cx(g)) if cok(vqd(q), g) == 1 else 0
@table(2 * cg0 + 1, vnq, 1, 2)
def cT1(g: Nat, q: Nat, k: Nat, o: Nat) -> Real:
    return W1(o, vqa(q), vqb(q), vma(q) * cx(g), vmb(q) * cx(g), rb2(5), cx(g)) if cok(vqd(q), g) == 1 else 0
def cG(v: Nat, k: Nat, i: Nat, j: Nat) -> Real:
    return cT0(cvg(v, 0), vqi(0, i, j), k) * cT0(cvg(v, 1), vqi(1, i, j), k) * cT0(cvg(v, 2), vqi(2, i, j), k)
def cMs(v: Nat, k: Nat, i: Nat, j: Nat) -> Real:
    return ms(cT1(cvg(v, 0), vqi(0, i, j), k, 0), cT1(cvg(v, 1), vqi(1, i, j), k, 0), cT1(cvg(v, 2), vqi(2, i, j), k, 0), cT1(cvg(v, 0), vqi(0, i, j), k, 1), cT1(cvg(v, 1), vqi(1, i, j), k, 1), cT1(cvg(v, 2), vqi(2, i, j), k, 1))
assert all((cok(d, cvg(v, d)) == 1 for v in range(cnv) for d in range(3)))  # f_cok
@table(cnv, nrm, vn)
def cX(v: Nat, r: Nat, i: Nat) -> Real:
    return sum((clam(v, r, a) * PL(a, i) for a in range(npl)))
@table(cnv, vn, nrm)
def ch(v: Nat, i: Nat, r: Nat) -> Real:
    return sum((cX(v, r, j) * gB(i, j) for j in range(vn))) if r < cnr(v) else 0
def cm(v: Nat, i: Nat, j: Nat) -> Real:
    return BQB(i, j) + thp * gB(i, j) + sum((ch(v, i, r) * ch(v, j, r) for r in range(cnr(v)))) - (1 + 1 / fs) * (r0(5) * gS(i, j) + sum((cJ * (rw(5, 0) * cG(v, k, i, j) + re(5) * cMs(v, k, i, j)) for k in range(1))))
assert all((sum((gB2(i, j) * sum((cX(v, r, i) * cX(v, r, j) for r in range(cnr(v)))) for i in range(vn) for j in range(vn))) <= ccost(v) and psd(vn, lambda i, j: 2 * cm(v, i, j) if j < i else cm(v, i, j) if i == j else 0) for v in range(cnv)))  # f_cV
def onv_() -> Nat:
    ...
onv = onv_()
def ovg(v: Nat, d: Nat) -> Nat:
    ...
def ook(d: Nat, g: Nat) -> Nat:
    ...
def onr(v: Nat) -> Nat:
    ...
def olam(v: Nat, r: Nat, a: Nat) -> Real:
    ...
def ocost(v: Nat) -> Real:
    ...
def ox(g: Nat) -> Real:
    return oa * (real(g) - og0)
@table(2 * og0 + 1, vnq, 5)
def oT0(g: Nat, q: Nat, k: Nat) -> Real:
    return W1(0, vqa(q), vqb(q), vma(q) * ox(g), vmb(q) * ox(g), k * og, ox(g)) if ook(vqd(q), g) == 1 else 0
@table(2 * og0 + 1, vnq, 5, 2)
def oT1(g: Nat, q: Nat, k: Nat, o: Nat) -> Real:
    return W1(o, vqa(q), vqb(q), vma(q) * ox(g), vmb(q) * ox(g), k * og, ox(g)) if ook(vqd(q), g) == 1 else 0
def oG(v: Nat, k: Nat, i: Nat, j: Nat) -> Real:
    return oT0(ovg(v, 0), vqi(0, i, j), k) * oT0(ovg(v, 1), vqi(1, i, j), k) * oT0(ovg(v, 2), vqi(2, i, j), k)
def oMs(v: Nat, k: Nat, i: Nat, j: Nat) -> Real:
    return ms(oT1(ovg(v, 0), vqi(0, i, j), k, 0), oT1(ovg(v, 1), vqi(1, i, j), k, 0), oT1(ovg(v, 2), vqi(2, i, j), k, 0), oT1(ovg(v, 0), vqi(0, i, j), k, 1), oT1(ovg(v, 1), vqi(1, i, j), k, 1), oT1(ovg(v, 2), vqi(2, i, j), k, 1))
assert all((ook(d, ovg(v, d)) == 1 for v in range(onv) for d in range(3)))  # f_ook
@table(onv, nrm, vn)
def oX(v: Nat, r: Nat, i: Nat) -> Real:
    return sum((olam(v, r, a) * PL(a, i) for a in range(npl)))
@table(onv, vn, nrm)
def oh(v: Nat, i: Nat, r: Nat) -> Real:
    return sum((oX(v, r, j) * gB(i, j) for j in range(vn))) if r < onr(v) else 0
def om(v: Nat, i: Nat, j: Nat) -> Real:
    return BQB(i, j) + thp * gB(i, j) + sum((oh(v, i, r) * oh(v, j, r) for r in range(onr(v)))) - (1 + 1 / fs) * (r0(5) * gS(i, j) + sum((ow(k) * (rw(5, 0) * oG(v, k, i, j) + re(5) * oMs(v, k, i, j)) for k in range(5))))
assert all((sum((gB2(i, j) * sum((oX(v, r, i) * oX(v, r, j) for r in range(onr(v)))) for i in range(vn) for j in range(vn))) <= ocost(v) and psd(vn, lambda i, j: 2 * om(v, i, j) if j < i else om(v, i, j) if i == j else 0) for v in range(onv)))  # f_oV
def n3fl(i: Nat, j: Nat) -> Nat:
    ...
def n2fl(i: Nat, j: Nat) -> Nat:
    ...
def n1fl(i: Nat, j: Nat) -> Nat:
    ...
def cid(i: Nat, j: Nat) -> Nat:
    ...
def cu(A: Nat, i: Nat, j: Nat) -> Real:
    return 1 / sqrt((cx(i) + ca / 2) ** 2 + (cx(j) + ca / 2 - RZ(A)) ** 2 + ca ** 2)
def flag(i: Nat, j: Nat) -> Nat:
    ...
assert all((flag(i, j) == 0 and all((cid((n1g0 + i) // 6 + a, j // 6 + b) < cnv and cvg(cid((n1g0 + i) // 6 + a, j // 6 + b), 0) == (n1g0 + i) // 6 + a and (cvg(cid((n1g0 + i) // 6 + a, j // 6 + b), 1) == cg0) and (cvg(cid((n1g0 + i) // 6 + a, j // 6 + b), 2) == j // 6 + b) and (L1 + 2 * ccost(cid((n1g0 + i) // 6 + a, j // 6 + b)) <= sum((scal(A, cu(A, (n1g0 + i) // 6, j // 6), ca ** 2 / 2, cx((n1g0 + i) // 6 + a) ** 2 + (cx(j // 6 + b) - RZ(A)) ** 2) for A in range(3)))) for a in range(2) for b in range(2))) or (n1fl(n1g0 + i, j) == 0 and all((n1id(n1g0 + i + a, j + b) < n1nv and n1vg(n1id(n1 … (5221 more characters)
@table(2 * n1g0 + 1, vnq, 3)
def n1H(g: Nat, q: Nat, o: Nat) -> Real:
    return H1(o, vqa(q), vqb(q), vma(q) * n1x(g), vmb(q) * n1x(g), 0) if n1ok(vqd(q), g) == 1 and 0 < vma(q) + vmb(q) else 0
def n1B(v: Nat, i: Nat, j: Nat) -> Real:
    return gB(i, j) if i < vn and j < vn else cb1(n1H(n1vg(v, 0), vqi(0, i, j), 0), n1H(n1vg(v, 1), vqi(1, i, j), 0), n1H(n1vg(v, 2), vqi(2, i, j), 0), n1H(n1vg(v, 0), vqi(0, i, j), 1), n1H(n1vg(v, 1), vqi(1, i, j), 1), n1H(n1vg(v, 2), vqi(2, i, j), 1))
def n1B2(v: Nat, i: Nat, j: Nat) -> Real:
    return gB2(i, j) if i < vn and j < vn else cb2(n1H(n1vg(v, 0), vqi(0, i, j), 0), n1H(n1vg(v, 1), vqi(1, i, j), 0), n1H(n1vg(v, 2), vqi(2, i, j), 0), n1H(n1vg(v, 0), vqi(0, i, j), 1), n1H(n1vg(v, 1), vqi(1, i, j), 1), n1H(n1vg(v, 2), vqi(2, i, j), 1), n1H(n1vg(v, 0), vqi(0, i, j), 2), n1H(n1vg(v, 1), vqi(1, i, j), 2), n1H(n1vg(v, 2), vqi(2, i, j), 2))
def n1GG(v: Nat, i: Nat, j: Nat) -> Real:
    return sum((l1w(k) * n1G(v, k, i, j) for k in range(l1K)))
@table(n1nv, ln, vn + ln)
def n1Bl(v: Nat, r: Nat, j: Nat) -> Real:
    return n1B(v, vn + r, j)
@table(n1nv, ln, vn)
def n1t(v: Nat, r: Nat, b: Nat) -> Real:
    return sum((n1Bl(v, r, a) * Qt(b, a) for a in range(vn)))
@table(n1nv, vn + ln, ln)
def n1Gl(v: Nat, i: Nat, j: Nat) -> Real:
    return n1GG(v, i, vn + j)
@table(n1nv, vn + ln, ln)
def n1y(v: Nat, i: Nat, r: Nat) -> Real:
    return (1 + l1s) * sum((DL1(r, j) * n1Gl(v, i, j) for j in range(ln)))
@table(n1nv, nrm, vn + ln)
def n1X(v: Nat, r: Nat, i: Nat) -> Real:
    return sum((n1lam(v, r, a) * PL(a, i) for a in range(npl + ln))) if r < n1nr(v) else 0
@table(n1nv, vn + ln, nrm)
def n1h(v: Nat, i: Nat, r: Nat) -> Real:
    return sum((n1X(v, r, j) * (n1Bl(v, i - vn, j) if vn <= i else n1Bl(v, j - vn, i) if vn <= j else gB(i, j)) for j in range(vn + ln))) if r < n1nr(v) else 0
def n1m(v: Nat, i: Nat, j: Nat) -> Real:
    return (BQB(i, j) if i < vn else sum((n1t(v, i - vn, b) * gB(j, b) for b in range(vn))) if j < vn else sum((n1t(v, i - vn, b) * n1Bl(v, j - vn, b) for b in range(vn)))) + thp * n1B(v, i, j) + sum((n1h(v, i, r) * n1h(v, j, r) for r in range(n1nr(v)))) - ((1 + l1s) * n1GG(v, i, j) + (1 + l1sg) * eJ1 * n1Ms(v, 0, i, j) - sum((n1y(v, i, r) * n1y(v, j, r) for r in range(ln))))
assert all((sum((n1B2(v, i, j) * sum((n1X(v, r, i) * n1X(v, r, j) for r in range(n1nr(v)))) for i in range(vn + ln) for j in range(vn + ln))) <= n1cost(v) and psd(vn + ln, lambda i, j: 2 * n1m(v, i, j) if j < i else n1m(v, i, j) if i == j else 0) for v in range(n1nv)))  # f_n1V
# Left out here: 90 repetitive lines, which define n2H, n2B, n2B2, n2GG, n2Bl, n2t, n2Gl, n2y, n2X, n2h, n2m, n3H and more.

def tn_() -> Nat:
    ...
tn = tn_()
@table(wn + 1)
def tkw(k: Nat) -> Real:
    return ww(k) if k < wn else wc
@table(wn + 1)
def tka(k: Nat) -> Real:
    return wa(k) if k < wn else 0
def tnu_() -> Nat:
    ...
tnu = tnu_()
def tnp_() -> Nat:
    ...
tnp = tnp_()
def tua(u: Nat) -> Nat:
    ...
def tub(u: Nat) -> Nat:
    ...
def tuc(u: Nat) -> Nat:
    ...
def tui(I: Nat, d: Nat) -> Nat:
    ...
def tpi(i: Nat, j: Nat) -> Nat:
    ...
assert all((Pi(a, r) < tn for a in range(M) for r in range(Pn(a)))) and all(((tua(tui(tpi(i, j), d)) == F(i, d) and tub(tui(tpi(i, j), d)) == F(j, d) or (tua(tui(tpi(i, j), d)) == F(j, d) and tub(tui(tpi(i, j), d)) == F(i, d))) and tuc(tui(tpi(i, j), d)) == d // 2 for i in range(tn) for j in range(tn) for d in range(3)))  # f_tpair
@table(tnu, 3, 3)
def tPM(u: Nat, a: Nat, b: Nat) -> Real:
    return LM(tua(u), a) * LM(tub(u), b) * NN(LV(tua(u)) + LV(tub(u)), LZ(tua(u), a) + 0 - (LZ(tub(u), b) + 0))
@table(tnu, 3, 3)
def tPZ(u: Nat, a: Nat, b: Nat) -> Real:
    return pz(LV(tua(u)), LZ(tua(u), a) + 0, LV(tub(u)), LZ(tub(u), b) + 0)
@table(tnu)
def tPV(u: Nat) -> Real:
    return pv(LV(tua(u)), LV(tub(u)))
def tE0(u: Nat, v: Nat, e: Real) -> Real:
    return sum((tPM(u, a, b) * sum((tPM(v, c, d) * exp(e * (tPZ(u, a, b) - tPZ(v, c, d)) ** 2) for c in range(nl(tua(v))) for d in range(nl(tub(v))))) for a in range(nl(tua(u))) for b in range(nl(tub(u)))))
@table(tnu, tnu, wn + 1)
def tE2(u: Nat, v: Nat, k: Nat) -> Real:
    return (tE0(u, v, -tka(k) / (1 + tka(k) * (tPV(u) + tPV(v)))) / sqrt(1 + tka(k) * (tPV(u) + tPV(v))) if v <= u else 0) if tuc(u) == tuc(v) else 0
def tE1(u: Nat, v: Nat, k: Nat) -> Real:
    return tE2(u, v, k) if v <= u else tE2(v, u, k)
@table(tnp, tnp)
def tE3(I: Nat, J: Nat) -> Real:
    return sum((tkw(k) * (tE1(tui(I, 0), tui(J, 0), k) * tE1(tui(I, 1), tui(J, 1), k) * tE1(tui(I, 2), tui(J, 2), k)) for k in range(wn + 1)))
@table(tnp, tn, M)
def tA1(I: Nat, k: Nat, a: Nat) -> Real:
    return sum((PC(a, r) * tE3(I, tpi(k, Pi(a, r))) for r in range(Pn(a))))
@table(tnp, M, M)
def tA2(I: Nat, a: Nat, d: Nat) -> Real:
    return sum((PC(a, r) * tA1(I, Pi(a, r), d) for r in range(Pn(a))))
@table(tn, M, M, M)
def tA3(i: Nat, c: Nat, d: Nat, a: Nat) -> Real:
    return sum((PC(a, r) * tA2(tpi(i, Pi(a, r)), c, d) for r in range(Pn(a))))
@table(M, M, M, M)
def tA4(b: Nat, c: Nat, d: Nat, a: Nat) -> Real:
    return sum((PC(a, r) * tA3(Pi(a, r), c, d, b) for r in range(Pn(a))))
def blk(i: Nat, j: Nat) -> Nat:
    ...
def bn(b: Nat) -> Nat:
    ...
def b1(b: Nat, r: Nat) -> Nat:
    ...
def b2(b: Nat, r: Nat) -> Nat:
    ...
def rk(b: Nat) -> Nat:
    ...
def XX(i: Nat, j: Nat, r: Nat) -> Real:
    ...
def GF(s: Nat, i: Nat, j: Nat, r: Nat) -> Real:
    ...
def Gc(b: Nat, r: Nat) -> Real:
    ...
def RF(r: Nat, i: Nat) -> Real:
    ...
@table(M, M, M, M)
def wX(k: Nat, l: Nat, i: Nat, j: Nat) -> Real:
    return sum((XX(k, l, r) * tA4(i, j, b2(blk(k, l), r), b1(blk(k, l), r)) for r in range(bn(blk(k, l)))))
def XS(i: Nat, j: Nat, k: Nat, l: Nat) -> Real:
    return sum((XX(k, l, r) if b1(blk(k, l), r) == i and b2(blk(k, l), r) == j else 0 for r in range(bn(blk(k, l)))))
def XwX(i: Nat, j: Nat, k: Nat, l: Nat) -> Real:
    return sum((XX(i, j, r) * wX(k, l, b1(blk(i, j), r), b2(blk(i, j), r)) for r in range(bn(blk(i, j)))))
@table(2, M, M, M, M)
def GG(s: Nat, i: Nat, j: Nat, k: Nat, l: Nat) -> Real:
    return sum((GF(s, i, j, r) * GF(s, k, l, r) for r in range(rk(blk(i, j))))) if blk(i, j) == blk(k, l) else 0
@table(M, M)
def RR(j: Nat, l: Nat) -> Real:
    return sum((RF(r, j) * RF(r, l) for r in range(M)))
@table(M, M, M, M)
def rem(k: Nat, l: Nat, i: Nat, j: Nat) -> Real:
    return XS(i, j, k, l) - XwX(i, j, k, l) / 2 - (GG(0, k, i, j, l) - GG(1, k, i, j, l) - 2 * GG(1, l, i, j, k) - (RR(j, l) if i == k else 0))
def UU(j: Nat, l: Nat) -> Real:
    return sum((GG(0, i, j, i, l) + 3 * GG(1, i, j, i, l) for i in range(M))) - 2 * sum((GF(0, j, l, r) * Gc(blk(j, l), r) for r in range(rk(blk(j, l))))) + 11 * RR(j, l)
assert all((blk(i, j) < 4 for i in range(M) for j in range(M))) and all((b1(b, r) < M and b2(b, r) < M for b in range(4) for r in range(bn(b)))) and (sum((Gc(b, r) ** 2 for b in range(4) for r in range(rk(b)))) <= L2) and psd(M, lambda j, l: -UU(j, l) - U(j, l)) and psd(M * M, lambda I, J: rem(J // M, J % M, I // M, I % M) + rem(J % M, J // M, I % M, I // M))  # f_two
assert -76.05001 <= show(L1 - L2 + 12 * (mu - rc(3)) + 66 * sc(3) + 28 / 3.033 + 7 / 5.532 + 4 / 2.499 - sum((kw(k) * (6 + kq(k) ** 2 / 2 + sum((rho(A, k) * rho(B, k) * exp(-ka(k) * (RZ(A) - RZ(B)) ** 2) for A in range(3) for B in range(3))) / 2) for k in range(8))))  # f_low
def eo_() -> Nat:
    ...
eo = eo_()
def en_() -> Nat:
    ...
en = en_()
def C0(a: Nat, i: Nat) -> Real:
    ...
def zp_() -> Real:
    ...
zp = zp_()
def eG(i: Nat, j: Nat, a: Real, z: Real) -> Real:
    return W1(0, F(eo + i, 0), F(eo + j, 0), 0, 0, a, ax(0, z)) * W1(0, F(eo + i, 1), F(eo + j, 1), 0, 0, a, ax(1, z)) * W1(0, F(eo + i, 2), F(eo + j, 2), 0, 0, a, ax(2, z))
@table(en, en)
def eS(i: Nat, j: Nat) -> Real:
    return eG(i, j, 0, 0)
def eT(i: Nat, j: Nat) -> Real:
    return ms(W1(0, F(eo + i, 0), F(eo + j, 0), 0, 0, 0, ax(0, 0)), W1(0, F(eo + i, 1), F(eo + j, 1), 0, 0, 0, ax(1, 0)), W1(0, F(eo + i, 2), F(eo + j, 2), 0, 0, 0, ax(2, 0)), W1(1, F(eo + i, 0), F(eo + j, 0), 0, 0, 0, ax(0, 0)), W1(1, F(eo + i, 1), F(eo + j, 1), 0, 0, 0, ax(1, 0)), W1(1, F(eo + i, 2), F(eo + j, 2), 0, 0, 0, ax(2, 0)))
def eV(i: Nat, j: Nat, z: Real) -> Real:
    return sc(4) * eS(i, j) + sum((uw(k) * eG(i, j, ua(k), z) for k in range(un)))
@table(en, en)
def eH(i: Nat, j: Nat) -> Real:
    return (1 + 11 * re(6) / 2) * eT(i, j) - eV(i, j, zp) - sum((ZN(A) * eV(i, j, RZ(A)) for A in range(3)))
@table(12, en)
def eO(a: Nat, i: Nat) -> Real:
    return C0(a, i) - sum(((sum((C0(a, j) * sum((eO(b, k) * eS(j, k) for k in range(en))) for j in range(en))) / sum((eO(b, j) * sum((eO(b, k) * eS(j, k) for k in range(en))) for j in range(en))) if a // 6 == b // 6 else 0) * eO(b, i) for b in range(a)))
@table(12)
def eNr(a: Nat) -> Real:
    return sum((eO(a, j) * sum((eO(a, k) * eS(j, k) for k in range(en))) for j in range(en)))
@table(12, en)
def eC(a: Nat, i: Nat) -> Real:
    return eO(a, i) / sqrt(eNr(a))
def ekw(k: Nat) -> Real:
    return rw(6, k) if k < rn(6) else r0(6)
def eka(k: Nat) -> Real:
    return ra(6, k) if k < rn(6) else 0
eK = rn(6)
def enu_() -> Nat:
    ...
enu = enu_()
def enp_() -> Nat:
    ...
enp = enp_()
def eua(u: Nat) -> Nat:
    ...
def eub(u: Nat) -> Nat:
    ...
def euc(u: Nat) -> Nat:
    ...
def eui(I: Nat, d: Nat) -> Nat:
    ...
def epi(i: Nat, j: Nat) -> Nat:
    ...
assert all((r < en for a in range(12) for r in range(en))) and all(((eua(eui(epi(i, j), d)) == F(eo + i, d) and eub(eui(epi(i, j), d)) == F(eo + j, d) or (eua(eui(epi(i, j), d)) == F(eo + j, d) and eub(eui(epi(i, j), d)) == F(eo + i, d))) and euc(eui(epi(i, j), d)) == d // 2 for i in range(en) for j in range(en) for d in range(3)))  # f_epair
@table(enu, 3, 3)
def ePM(u: Nat, a: Nat, b: Nat) -> Real:
    return LM(eua(u), a) * LM(eub(u), b) * NN(LV(eua(u)) + LV(eub(u)), LZ(eua(u), a) + 0 - (LZ(eub(u), b) + 0))
@table(enu, 3, 3)
def ePZ(u: Nat, a: Nat, b: Nat) -> Real:
    return pz(LV(eua(u)), LZ(eua(u), a) + 0, LV(eub(u)), LZ(eub(u), b) + 0)
@table(enu)
def ePV(u: Nat) -> Real:
    return pv(LV(eua(u)), LV(eub(u)))
def eE0(u: Nat, v: Nat, e: Real) -> Real:
    return sum((ePM(u, a, b) * sum((ePM(v, c, d) * exp(e * (ePZ(u, a, b) - ePZ(v, c, d)) ** 2) for c in range(nl(eua(v))) for d in range(nl(eub(v))))) for a in range(nl(eua(u))) for b in range(nl(eub(u)))))
@table(enu, enu, eK + 1)
def eE2(u: Nat, v: Nat, k: Nat) -> Real:
    return (eE0(u, v, -eka(k) / (1 + eka(k) * (ePV(u) + ePV(v)))) / sqrt(1 + eka(k) * (ePV(u) + ePV(v))) if v <= u else 0) if euc(u) == euc(v) else 0
def eE1(u: Nat, v: Nat, k: Nat) -> Real:
    return eE2(u, v, k) if v <= u else eE2(v, u, k)
@table(enp, enp)
def eE3(I: Nat, J: Nat) -> Real:
    return sum((ekw(k) * (eE1(eui(I, 0), eui(J, 0), k) * eE1(eui(I, 1), eui(J, 1), k) * eE1(eui(I, 2), eui(J, 2), k)) for k in range(eK + 1)))
@table(enp, en, 12)
def eA1(I: Nat, k: Nat, a: Nat) -> Real:
    return sum((eC(a, r) * eE3(I, epi(k, r)) for r in range(en)))
@table(enp, 12, 12)
def eA2(I: Nat, a: Nat, d: Nat) -> Real:
    return sum((eC(a, r) * eA1(I, r, d) for r in range(en)))
@table(en, 12, 12, 12)
def eA3(i: Nat, c: Nat, d: Nat, a: Nat) -> Real:
    return sum((eC(a, r) * eA2(epi(i, r), c, d) for r in range(en)))
@table(12, 12, 12, 12)
def eA4(b: Nat, c: Nat, d: Nat, a: Nat) -> Real:
    return sum((eC(a, r) * eA3(r, c, d, b) for r in range(en)))
assert 2 < zp and rb2(6) == 0 and (rc(6) == 0) and all((0 < eNr(a) for a in range(12))) and (show(sum((eC(a, i) * sum((eC(a, j) * eH(i, j) for j in range(en))) for a in range(12) for i in range(en))) + sum((eA4(a, b, b, a) - (eA4(b, a, b, a) if a // 6 == b // 6 else 0) for a in range(12) for b in range(12))) / 2 + 28 / 3.033 + 7 / 5.532 + 4 / 2.499 + sum((ZN(A) / (zp - RZ(A)) for A in range(3)))) < -69.777)  # f_up
```

The certificate's arrays, by value or by size: nf_ = 225; nl: 225; F: 380 × 3; lv: 225; LZ: 225 × 7; LM: 225 × 7; kB_ = 0.5; kw0: 8; ka0 = [0.3364, 0.0841, 0.021025, 0.00525625, 0.0013140625, 0.000328515625, 8.212890625e-05, 2.05322265625e-05]; kq0: 8; rho0: 3 × 8; rn = [18, 14, 11, 3, 0, 1, 16, 6, 7, 9]; rN = [200000, 200000, 200000, 150000, 30000, 30000, 150000, 150000, 150000, 150000]; sN = [30000, 30000, 30000, 300000, 400000]; wn_ = 14; un_ = 21; rw0: 10 × 18; ra0: 10 × 18; r0: 10; rc: 10; rb: 10; rb2 = [0.0, 0.0, 0.0, 4.509, 0.0, 0.45, 0.0, 24.7, 96.824, 160.0]; re = [3e-05, 4e-05, 0.00015, 0.124, 0.4032902905671534, 0.5023772863019161, 3e-05, 0.066, 0.035, 0.023]; sc = [-0.0001, -0.0009988329374331056, -0.0001, -0.0033633333333333, -1e-08]; ww: 14; wa0: 14; wc_ = 300.000400000003; uw0: 21; ua0: 21; M_ = 42; Pn: 42; Pi: 42 × 47; PC: 42 × 47; U: 42 × 42; L1_ = -1.5247946681005118; L2_ = 50.35333817308803; hn = [9, 4]; gn_ = 320; ln_ = 20; hw0: 2 × 9; hs0 = [[0.0, 6e-06, 0.00013, 0.0016, 0.012, 0.07, 0.35, 1.7, 9.0], [0.0, 0.0002, 0.012, 0.35, 0.0, 0.0, 0.0, 0.0, 0.0]]; hk = [0.1, 0.5]; na_ = 0.245; mu_ = -0.8300000000000001; l1nq_ = 482; l1qa: 482; l1qb: 482; l1qd: 482; l1qi: 3 × 20 × 20; l1nc_ = 74; l1nt_ = 956; l1nb_ = 769; l1lo: 1913 × 3; l1hi: 1913 × 3; l1pm: 1913; l1pinv: 1913; l1sd: 956; l1co: 3 × 74; l1Wb: 769; l1k0_ = 0.028; l1thP_ = 0.014; l1th1_ = 0.07065951413602582; l1th_ = 0.08465961413602582; l1R_ = 7.5; l1D: 20 × 20; l2nq_ = 482; l2qa: 482; l2qb: 482; l2qd: 482; l2qi: 3 × 20 × 20; l2nc_ = 88; l2nt_ = 841; l2nb_ = 703; l2lo: 1683 × 3; l2hi: 1683 × 3; l2pm: 1683; l2pinv: 1683; l2sd: 841; l2co: 3 × 88; l2Wb: 703; ….

The calls to `show` printed:

```text
[-76.05000010000000363292040 +/- 4.06e-24]
[-69.77786411310416358972464 +/- 9.96e-24]
```

## Proof

Comments that start with `-->` or `/->` are Lean's own output: what is new in the first goal and its hypotheses before the next tactic, apart from very long entries. In them, … is a subterm that hasn't changed since that goal or hypothesis was last shown.

```lean
noncomputable section namespace Numerics set_option autoImplicit false set_option maxHeartbeats 800000 set_option maxRecDepth 10000 open MeasureTheory Finset Filter Topology open Real (exp) open scoped Real 
section
variable {α β : Type} [MeasureSpace α] [MeasureSpace β] {f g : α → ℝ}
structure Bd (f : α → ℝ) : Prop where
  m : Measurable f
  b : ∃ C, ∀ x, |f x| ≤ C
structure Nice (f : α → ℝ) : Prop where
  bd : Bd f
  i : Integrable f
theorem Bd.const (c : ℝ) : Bd (fun _ : α => c) := ⟨measurable_const, |c|, fun _ => le_rfl⟩
theorem Bd.add (a : Bd f) (b : Bd g) : Bd (fun x => f x + g x) := …  -- left out, as it's much like another proof
theorem Bd.mul (a : Bd f) (b : Bd g) : Bd (fun x => f x * g x) := …  -- left out, as it's much like another proof
theorem Bd.neg (a : Bd f) : Bd (fun x => - f x) := by simpa using (Bd.const (-1)).mul a
theorem Bd.sub (a : Bd f) (b : Bd g) : Bd (fun x => f x - g x) := by simpa [sub_eq_add_neg] using a.add b.neg
theorem Bd.comp (a : Bd f) {u : β → α} (h : Measurable u) : Bd (fun x => f (u x)) := ⟨a.m.comp h, a.b.imp fun _ h _ => h _⟩
theorem Bd.pos (a : Bd f) : Bd (fun x => max (f x) 0) := ⟨a.m.max measurable_const, a.b.imp fun _ h x => le_trans (by grind) (h x)⟩
theorem Bd.imul (a : Bd f) (b : Integrable g) : Integrable (fun x => f x * g x) := by
  obtain ⟨C, h⟩ := a.b
  exact b.bdd_mul a.m.aestronglyMeasurable (c := C) (ae_of_all _ h)
theorem Bd.nmul (a : Bd f) (b : Nice g) : Nice (fun x => f x * g x) := ⟨a.mul b.bd, a.imul b.i⟩
theorem Nice.mul (a : Nice f) (b : Nice g) : Nice (fun x => f x * g x) := a.bd.nmul b
theorem Nice.add (a : Nice f) (b : Nice g) : Nice (fun x => f x + g x) := ⟨a.bd.add b.bd, a.i.add b.i⟩
theorem Nice.cmul (a : Nice f) (c : ℝ) : Nice (fun x => c * f x) := (Bd.const c).nmul a
theorem Nice.congr (a : Nice f) (h : ∀ x, g x = f x) : Nice g := by rwa [funext h]
theorem Bd.congr (a : Bd f) (h : ∀ x, g x = f x) : Bd g := by rwa [funext h]
theorem icongr (h : ∀ x, f x = g x) : ∫ x, f x = ∫ x, g x := by simp only [h]
variable (α) in
def NS : Submodule ℝ (α → ℝ) where
  carrier := {f | Nice f}
  add_mem' := Nice.add
  zero_mem' := ⟨Bd.const 0, integrable_zero _ _ _⟩
  smul_mem' c _ h := Nice.cmul h c
variable (α) in
def BS : Submodule ℝ (α → ℝ) where
  carrier := {f | Bd f}
  add_mem' := Bd.add
  zero_mem' := Bd.const 0
  smul_mem' c _ h := (Bd.const c).mul h
variable (α) in
def Fn : Type := NS α
instance : AddCommGroup (Fn α) := inferInstanceAs (AddCommGroup (NS α))
instance : Module ℝ (Fn α) := inferInstanceAs (Module ℝ (NS α))
instance : FunLike (Fn α) α ℝ := ⟨fun f => f.1, fun _ _ h => Subtype.ext h⟩
def Fn.mk (f : α → ℝ) (h : Nice f) : Fn α := ⟨f, h⟩
theorem Fn.p (f : Fn α) : Nice f := f.2
@[ext] theorem Fn.ext {f g : Fn α} (h : ∀ x, f x = g x) : f = g := DFunLike.ext _ _ h
@[simp] theorem Fn.mk_ap (f : α → ℝ) (h) (x) : Fn.mk f h x = f x := rfl
@[simp] theorem Fn.add_ap (f g : Fn α) (x) : (f + g) x = f x + g x := rfl
@[simp] theorem Fn.sub_ap (f g : Fn α) (x) : (f - g) x = f x - g x := rfl
@[simp] theorem Fn.neg_ap (f : Fn α) (x) : (-f) x = - f x := rfl
@[simp] theorem Fn.zero_ap (x) : (0 : Fn α) x = 0 := rfl
@[simp] theorem Fn.smul_ap (c : ℝ) (f : Fn α) (x) : (c • f) x = c * f x := rfl
@[simp] theorem Fn.sum_ap {ι} (s : Finset ι) (f : ι → Fn α) (x) : (∑ i ∈ s, f i) x = ∑ i ∈ s, f i x :=
  map_sum (⟨⟨fun f : Fn α => f x, rfl⟩, fun _ _ => rfl⟩ : Fn α →+ ℝ) f s
@[fun_prop] theorem Fn.meas (f : Fn α) : Measurable f := by first | exact f.p.m | exact f.p.bd.m
open Classical in
def Fn.of (f : α → ℝ) : Fn α := if h : Nice f then Fn.mk f h else 0
theorem Fn.of_ap (h : Nice f) (x) : Fn.of f x = f x := by simp [Fn.of, h]
variable (α) in
def BF : Type := BS α
instance : AddCommGroup (BF α) := inferInstanceAs (AddCommGroup (BS α))
instance : Module ℝ (BF α) := inferInstanceAs (Module ℝ (BS α))
instance : FunLike (BF α) α ℝ := ⟨fun f => f.1, fun _ _ h => Subtype.ext h⟩
def BF.mk (f : α → ℝ) (h : Bd f) : BF α := ⟨f, h⟩
theorem BF.p (f : BF α) : Bd f := f.2
@[ext] theorem BF.ext {f g : BF α} (h : ∀ x, f x = g x) : f = g := DFunLike.ext _ _ h
@[simp] theorem BF.mk_ap (f : α → ℝ) (h) (x) : BF.mk f h x = f x := rfl
@[simp] theorem BF.add_ap (f g : BF α) (x) : (f + g) x = f x + g x := rfl
@[simp] theorem BF.sub_ap (f g : BF α) (x) : (f - g) x = f x - g x := rfl
@[simp] theorem BF.neg_ap (f : BF α) (x) : (-f) x = - f x := rfl
@[simp] theorem BF.zero_ap (x) : (0 : BF α) x = 0 := rfl
@[simp] theorem BF.smul_ap (c : ℝ) (f : BF α) (x) : (c • f) x = c * f x := rfl
@[simp] theorem BF.sum_ap {ι} (s : Finset ι) (f : ι → BF α) (x) : (∑ i ∈ s, f i) x = ∑ i ∈ s, f i x :=
  map_sum (⟨⟨fun f : BF α => f x, rfl⟩, fun _ _ => rfl⟩ : BF α →+ ℝ) f s
@[fun_prop] theorem BF.meas (f : BF α) : Measurable f := by first | exact f.p.m | exact f.p.bd.m
open Classical in
def BF.of (f : α → ℝ) : BF α := if h : Bd f then BF.mk f h else 0
theorem BF.of_ap (h : Bd f) (x) : BF.of f x = f x := by simp [BF.of, h]
def Fn.b (f : Fn α) : BF α := .mk f f.p.bd
@[simp] theorem Fn.b_ap (f : Fn α) (x) : f.b x = f x := rfl
def one : BF α := .mk _ (Bd.const 1)
@[simp] theorem one_ap (x : α) : one x = 1 := rfl
def ml : BF α →ₗ[ℝ] Fn α →ₗ[ℝ] Fn α := LinearMap.mk₂ ℝ (fun w f => .mk _ (w.p.nmul f.p))
  (by intros; ext; simp; ring) (by intros; ext; simp; ring) (by intros; ext; simp; ring) (by intros; ext; simp; /-> c✝ : ℝ;  m✝ : BF α;  n✝ : Fn α;  x✝ : α  ⊢ m✝ x✝ * (c✝ * n✝ x✝) = c✝ * (m✝ x✝ * n✝ x✝) -/ ring)
@[simp] theorem ml_ap (w : BF α) (f : Fn α) (x) : ml w f x = w x * f x := rfl
@[simp] theorem ml_one (f : Fn α) : ml one f = f := by ext; /-> x✝ : α  ⊢ ((ml one) f) x✝ = f x✝ -/ simp
def In : Fn α →ₗ[ℝ] ℝ where
  toFun f := ∫ x, f x
  map_add' f g := integral_add f.p.i g.p.i
  map_smul' c f := integral_const_mul c _
theorem In_def (f : Fn α) : In f = ∫ x, f x := rfl
theorem In_mono (f g : Fn α) (h : ∀ x, f x ≤ g x) : In f ≤ In g := integral_mono f.p.i g.p.i h
def pm (f g : Fn α) : Fn α := ml f.b g
@[simp] theorem pm_ap (f g : Fn α) (x) : pm f g x = f x * g x := rfl
def ip : Fn α →ₗ[ℝ] Fn α →ₗ[ℝ] ℝ := (LinearMap.mk₂ ℝ pm
  (by intros; ext; simp; ring) (by intros; ext; simp; ring) (by intros; ext; simp; ring) (by intros; ext; simp; ring)).compr₂ In
@[simp] theorem In_pm (f g : Fn α) : In (pm f g) = ip f g := rfl
theorem ip_def (f g : Fn α) : ip f g = ∫ x, f x * g x := rfl
theorem ip_comm (f g : Fn α) : ip f g = ip g f := by simp only [ip_def, mul_comm]
theorem ip_ml (w : BF α) (f g : Fn α) : ip (ml w f) g = ip (ml w g) f := by simp only [ip_def, ml_ap, mul_right_comm]
theorem ip_nn (f : Fn α) : 0 ≤ ip f f := integral_nonneg fun x => mul_self_nonneg (f x)
theorem ip_mono (v w : BF α) (h : ∀ x, v x ≤ w x) (f : Fn α) : ip (ml v f) f ≤ ip (ml w f) f :=
  In_mono (pm _ _) (pm _ _) fun x => by simp; /-> ⊢ v x * f x * f x ≤ w x * f x * f x -/ nlinarith [h x, mul_self_nonneg (f x)]
theorem psd.gram {n m} (h : psd n m) (f : ℕ → Fn α) : 0 ≤ ∑ i ∈ range n, ∑ j ∈ range n, m i j * ip (f i) (f j) := by
  simpa using In_mono 0 (∑ i ∈ range n, ∑ j ∈ range n, m i j • pm (f i) (f j)) fun x => by
    --> x : α  ⊢ 0 x ≤ (∑ i ∈ range n, ∑ j ∈ range n, m i j • pm (f i) (f j)) x
    simpa [mul_comm, mul_left_comm, mul_assoc] using h (f · x)
theorem fatou (F : ℕ → α → ℝ) (C : ℝ) (hi : ∀ n, Integrable (F n)) (h0 : ∀ n x, 0 ≤ F n x) (hm : ∀ x, Monotone (F · x))
    (ht : ∀ x, Tendsto (F · x) atTop (𝓝 (f x))) (hC : ∀ n, ∫ x, F n x ≤ C) : Integrable f ∧ ∫ x, f x ≤ C := by
  have : Integrable f := by
    refine ⟨aestronglyMeasurable_of_tendsto_ae _ (fun n => (hi n).1) (ae_of_all _ ht), ?_⟩
    --> ⊢ HasFiniteIntegral f volume
    rw [hasFiniteIntegral_iff_ofReal (ae_of_all _ fun x => ge_of_tendsto' (ht x) fun n => h0 n x)]
    --> ⊢ ∫⁻ (a : α), ENNReal.ofReal (f a) < ⊤
    refine lt_of_le_of_lt (le_of_tendsto' (lintegral_tendsto_of_tendsto_of_monotone (f := fun n x => ENNReal.ofReal (F n x)) (fun n => (hi n).aemeasurable.ennreal_ofReal)
      (ae_of_all _ fun x => ENNReal.ofReal_mono.comp (hm x)) (ae_of_all _ fun x => ENNReal.tendsto_ofReal (ht x))) fun n => ?_) (ENNReal.ofReal_lt_top (r := C))
    --> n : ℕ  ⊢ ∫⁻ (x : α), ENNReal.ofReal (F n x) ≤ ENNReal.ofReal C
    rw [← ofReal_integral_eq_lintegral_ofReal (hi n) (ae_of_all _ (h0 n))]
    --> ⊢ ENNReal.ofReal (∫ (x : α), F n x) ≤ ENNReal.ofReal C
    exact ENNReal.ofReal_mono (hC n)
  exact ⟨this, le_of_tendsto' (integral_tendsto_of_tendsto_of_monotone hi this (ae_of_all _ hm) (ae_of_all _ ht)) hC⟩
end
macro "sc1" : tactic => `(tactic| refine Finset.sum_congr rfl fun _ _ => ?_)
macro "scs" : tactic => `(tactic| repeat (with_reducible refine Finset.sum_congr rfl fun _ _ => ?_))
theorem rcongr {A : Type} [AddCommMonoid A] {n : ℕ} {f g : ℕ → A} (h : ∀ i < n, f i = g i) : ∑ i ∈ range n, f i = ∑ i ∈ range n, g i :=
  sum_congr rfl fun i hi => h i (mem_range.1 hi)
section
variable {H K : Type} [AddCommGroup H] [Module ℝ H] [AddCommGroup K] [Module ℝ K]
def lc (n : ℕ) (c : ℕ → ℝ) (e : ℕ → H) : H := ∑ i ∈ range n, c i • e i
def qf (n : ℕ) (m : ℕ → ℕ → ℝ) (x : ℕ → ℝ) : ℝ := ∑ i ∈ range n, ∑ j ∈ range n, x i * m i j * x j
theorem psd.q {n m} (h : psd n m) (x) : 0 ≤ qf n m x := h x
theorem lc_map (A : H →ₗ[ℝ] K) (n c e) : A (lc n c e) = lc n c fun i => A (e i) := by simp [lc]
theorem lc_l (B : H →ₗ[ℝ] K →ₗ[ℝ] ℝ) (n c e y) : B (lc n c e) y = ∑ i ∈ range n, c i * B (e i) y := by simp [lc]
theorem lc_r (B : H →ₗ[ℝ] K →ₗ[ℝ] ℝ) (n c e y) : B y (lc n c e) = ∑ i ∈ range n, c i * B y (e i) := by simp [lc]
theorem lc_q (B : H →ₗ[ℝ] H →ₗ[ℝ] ℝ) {n e m} (h : ∀ i < n, ∀ j < n, B (e i) (e j) = m i j) (c) : B (lc n c e) (lc n c e) = qf n m c := by
  rw [lc_l]; simp only [lc_r, mul_sum, qf]
  --> ⊢ ∑ x ∈ range n, ∑ i ∈ range n, c x * (c i * (B (e x)) (e i)) = ∑ i ∈ range n, ∑ j ∈ range n, c i * m i j * c j
  exact rcongr fun i hi => rcongr fun j hj => by rw [h i hi j hj]; /-> i : ℕ;  hi : i < n;  j : ℕ;  hj : j < n  ⊢ c i * (c j * m i j) = c i * m i j * c j -/ ring
theorem qf_congr {n m m'} (h : ∀ i < n, ∀ j < n, m i j = m' i j) (x) : qf n m x = qf n m' x :=
  rcongr fun i hi => rcongr fun j hj => by rw [h i hi j hj]
theorem qf_add (n) (a b : ℕ → ℕ → ℝ) (x) : qf n (fun i j => a i j + b i j) x = qf n a x + qf n b x := by simp [qf, mul_add, add_mul, sum_add_distrib]
theorem qf_sub (n) (a b : ℕ → ℕ → ℝ) (x) : qf n (fun i j => a i j - b i j) x = qf n a x - qf n b x := by simp [qf, mul_sub, sub_mul]
theorem qf_mul (n) (c : ℝ) (a : ℕ → ℕ → ℝ) (x) : qf n (fun i j => c * a i j) x = c * qf n a x := by simp only [qf, mul_sum]; scs; ring
theorem qf_div (n) (c : ℝ) (a : ℕ → ℕ → ℝ) (x) : qf n (fun i j => a i j / c) x = qf n a x / c := by simp only [qf, sum_div]; scs; ring
theorem qf_diag (n) (d : ℕ → ℝ) (x) : qf n (fun i j => if i = j then d i else 0) x = ∑ i ∈ range n, d i * x i ^ 2 :=
  rcongr fun i hi => by simp [hi]; ring
theorem qf_gram (n k) (a : ℕ → ℕ → ℝ) (x) : qf n (fun i j => ∑ r ∈ range k, a i r * a j r) x = ∑ r ∈ range k, (∑ i ∈ range n, x i * a i r) ^ 2 := by
  simp only [qf, sq, mul_sum, sum_mul]; symm; rw [sum_comm]; sc1; rw [sum_comm]; scs; ring
theorem psd.tri {n} {m m' : ℕ → ℕ → ℝ} (h : psd n fun i j => if j < i then 2 * m i j else if i = j then m i j else 0)
    (s : ∀ i j, m' i j = m' j i) (e : ∀ i < n, ∀ j ≤ i, m i j = m' i j) (x) : 0 ≤ qf n m' x := by
  have a := h x; have b := a; rw [sum_comm] at b
  --> b : 0 ≤ ∑ y ∈ range n, ∑ x_1 ∈ range n, x x_1 * (fun i j => if j < i then 2 * m i j else if i = j then m i j else 0) x_1 y * x y
  have c := add_nonneg a b; simp only [← sum_add_distrib] at c
  --> c : 0 ≤ ∑ x_1 ∈ range n, ∑ x_2 ∈ range n, ((x x_1 * if x_2 < x_1 then 2 * m x_1 x_2 else if x_1 = x_2 then m x_1 x_2 else 0) * x x_2 + (x x_2 * if x_1 < x_2 then 2 * m x_2 x_1 else if x_2 = x_1 then m x_2 x_1 else 0) * x x_1)
  suffices 0 ≤ 2 * qf n m' x by linarith
  refine c.trans_eq ?_; simp only [qf, mul_sum]
  --> ⊢ ∑ x_1 ∈ range n, ∑ x_2 ∈ range n, ((x x_1 * if x_2 < x_1 then 2 * m x_1 x_2 else if x_1 = x_2 then m x_1 x_2 else 0) * x x_2 + (x x_2 * if x_1 < x_2 then 2 * m x_2 x_1 else if x_2 = x_1 then m x_2 x_1 else 0) * x x_1) = ∑ x_1 ∈ range n, ∑ i ∈ range n, 2 * (x x_1 * m' x_1 i * x i)
  refine rcongr fun i hi => rcongr fun j hj => ?_
  --> i : ℕ;  hi : i < n;  j : ℕ;  hj : j < n
  --> ⊢ (x i * if j < i then 2 * m i j else if i = j then m i j else 0) * x j + (x j * if i < j then 2 * m j i else if j = i then m j i else 0) * x i = 2 * (x i * m' i j * x j)
  rcases lt_trichotomy i j with l | rfl | l
  --> l : i < j
  · simp [l, l.ne, l.not_gt, e j hj i l.le, s j i]; /-> ⊢ x j * (2 * m' i j) * x i = 2 * (x i * m' i j * x j) -/ ring
  --> hj : i < n
  --> ⊢ (x i * if i < i then 2 * m i i else if i = i then m i i else 0) * x i + (x i * if i < i then 2 * m i i else if i = i then m i i else 0) * x i = 2 * (x i * m' i i * x i)
  · simp [e i hi i le_rfl]; /-> ⊢ x i * m' i i * x i + x i * m' i i * x i = 2 * (x i * m' i i * x i) -/ ring
  --> l : j < i
  · simp [l, l.ne, l.not_gt, e i hi j l.le]; /-> ⊢ x i * (2 * m' i j) * x j = 2 * (x i * m' i j * x j) -/ ring
structure PS (B : H →ₗ[ℝ] H →ₗ[ℝ] ℝ) : Prop where
  s : ∀ x y, B x y = B y x
  p : ∀ x, 0 ≤ B x x
theorem PS.young {B : H →ₗ[ℝ] H →ₗ[ℝ] ℝ} (h : PS B) {s : ℝ} (hs : 0 < s) (x y) : B (x + y) (x + y) ≤ (1 + s) * B x x + (1 + 1 / s) * B y y := by
  have := div_nonneg (h.p (s • x - y)) hs.le
  --> this : 0 ≤ (B (s • x - y)) (s • x - y) / s
  rw [← sub_nonneg]; refine this.trans_eq ?_
  --> ⊢ (B (s • x - y)) (s • x - y) / s = (1 + s) * (B x) x + (1 + 1 / s) * (B y) y - (B (x + y)) (x + y)
  simp [h.s y x]; field_simp; /-> ⊢ s * (s * (B x) x - (B x) y) - (s * (B x) y - (B y) y) = s * (B x) x * (1 + s) + (B y) y * (s + 1) - s * ((B x) x + (B x) y + ((B x) y + (B y) y)) -/ ring
theorem PS.add {B : H →ₗ[ℝ] H →ₗ[ℝ] ℝ} (h : PS B) {x y} (o : B x y = 0) : B (x + y) (x + y) = B x x + B y y := by simp [h.s y x, o]
theorem lc_o {B : H →ₗ[ℝ] H →ₗ[ℝ] ℝ} {n e y} (h : ∀ i < n, B (e i) y = 0) (c) : B (lc n c e) y = 0 := by
  rw [lc_l]; /-> ⊢ ∑ i ∈ range n, c i * (B (e i)) y = 0 -/ exact sum_eq_zero fun i hi => by simp [h i (mem_range.1 hi)]
theorem PS.proj {B : H →ₗ[ℝ] H →ₗ[ℝ] ℝ} (h : PS B) (e : ℕ → H) (n) (x) : ∃ c y, x = lc n c e + y ∧ ∀ i < n, B (e i) y = 0 := by
  induction n generalizing x with
  --> ⊢ ∃ c y, x = lc 0 c e + y ∧ ∀ i < 0, (B (e i)) y = 0
  | zero => exact ⟨0, x, by simp [lc]⟩
  | succ n ih =>
    --> ih : ∀ (x : H), ∃ c y, x = lc n c e + y ∧ ∀ i < n, (B (e i)) y = 0
    --> ⊢ ∃ c y, x = lc (n + 1) c e + y ∧ ∀ i < n + 1, (B (e i)) y = 0
    obtain ⟨c, y, rfl, hy⟩ := ih x; obtain ⟨d, z, he, hz⟩ := ih (e n)
    --> c : ℕ → ℝ;  y : H;  hy : ∀ i < n, (B (e i)) y = 0;  d : ℕ → ℝ;  z : H;  he : e n = lc n d e + z
    --> hz : ∀ i < n, (B (e i)) z = 0
    --> ⊢ ∃ c_1 y_1, lc n c e + y = lc (n + 1) c_1 e + y_1 ∧ ∀ i < n + 1, (B (e i)) y_1 = 0
    obtain ⟨t, ht⟩ : ∃ t, B z y = t * B z z := by
      by_cases h0 : B z z = 0
      --> h0 : (B z) z = 0
      · have := discrim_le_zero (a := 0) (b := 2 * B z y) (c := B y y) fun t => by
          --> t : ℝ  ⊢ 0 ≤ 0 * (t * t) + 2 * (B z) y * t + (B y) y
          have := h.p (t • z + y); simp [h0, h.s y z] at this; /-> this : 0 ≤ t * (B z) y + (t * (B z) y + (B y) y) -/ linarith
        --> this : discrim 0 (2 * (B z) y) ((B y) y) ≤ 0
        exact ⟨0, by simpa [discrim] using this⟩
      --> h0 : ¬(B z) z = 0
      · exact ⟨B z y / B z z, by field_simp⟩
    have o : ∀ i < n, B (e i) (y - t • z) = 0 := fun i hi => by simp [hy i hi, hz i hi]
    refine ⟨fun i => if i < n then c i - t * d i else t, y - t • z, ?_, fun i hi => ?_⟩
    --> ⊢ lc n c e + y = lc (n + 1) (fun i => if i < n then c i - t * d i else t) e + (y - t • z)
    · rw [lc.eq_1 (n + 1), sum_range_succ, rcongr (g := fun i => c i • e i - t • d i • e i) fun i hi => by simp [hi, sub_smul, mul_smul], he]
      --> ⊢ lc n c e + y = ∑ i ∈ range n, (c i • e i - t • d i • e i) + (if n < n then c n - t * d n else t) • (lc n d e + z) + (y - t • z)
      simp [lc, ← smul_sum]; /-> ⊢ ∑ i ∈ range n, c i • e i + y = ∑ i ∈ range n, c i • e i - t • ∑ x ∈ range n, d x • e x + (t • ∑ x ∈ range n, d x • e x + t • z) + (y - t • z) -/ abel
    --> i : ℕ;  hi : i < n + 1  ⊢ (B (e i)) (y - t • z) = 0
    · rcases Nat.lt_succ_iff_lt_or_eq.1 hi with l | rfl
      --> l : i < n
      · exact o i l
      --> ih : ∀ (x : H), ∃ c y, x = lc i c e + y ∧ ∀ i_1 < i, (B (e i_1)) y = 0
      --> hy : ∀ i_1 < i, (B (e i_1)) y = 0;  he : e i = lc i d e + z;  hz : ∀ i_1 < i, (B (e i_1)) z = 0
      --> o : ∀ i_1 < i, (B (e i_1)) (y - t • z) = 0;  hi : i < i + 1
      · rw [he, map_add, LinearMap.add_apply, lc_o o]; /-> ⊢ 0 + (B z) (y - t • z) = 0 -/ simp [ht]
end
def ee (d : Fin 3) : Space := EuclideanSpace.single d 1
def HasPD (d : Fin 3) (f g : Space → ℝ) : Prop := ∀ x, HasDerivAt (fun t : ℝ => f (x + t • ee d)) (g x) 0
theorem HasPD.mul {d f g f' g'} (a : HasPD d f f') (b : HasPD d g g') : HasPD d (fun x => f x * g x) (fun x => f' x * g x + f x * g' x) :=
  fun x => by simpa using (a x).fun_mul (b x)
def VS : Submodule ℝ (Fn Space × (Fin 3 → Fn Space)) where
  carrier := {f | ∀ d, HasPD d f.1 (f.2 d)}
  add_mem' a b d x := (a d x).add (b d x)
  zero_mem' d x := hasDerivAt_const _ (0 : ℝ)
  smul_mem' c _ h d x := (h d x).const_mul c
def V : Type := VS
instance : AddCommGroup V := inferInstanceAs (AddCommGroup VS)
instance : Module ℝ V := inferInstanceAs (Module ℝ VS)
def val : V →ₗ[ℝ] Fn Space := ⟨⟨fun f => f.1.1, fun _ _ => rfl⟩, fun _ _ => rfl⟩
def der (d : Fin 3) : V →ₗ[ℝ] Fn Space := ⟨⟨fun f => f.1.2 d, fun _ _ => rfl⟩, fun _ _ => rfl⟩
def V.mk (f : Fn Space) (g : Fin 3 → Fn Space) (h : ∀ d, HasPD d f (g d)) : V := ⟨(f, g), h⟩
@[simp] theorem val_mk (f g h) : val (V.mk f g h) = f := rfl
@[simp] theorem der_mk (f g h d) : der d (V.mk f g h) = g d := rfl
theorem V.pd (f : V) (d) : HasPD d (val f) (der d f) := f.2 d
theorem ibp {d f f' g g'} (a : HasPD d f f') (b : HasPD d g g') (h : Bd f) (h' : Bd f') (k : Nice g) (k' : Nice g') :
    ∫ x, f x * g' x = - ∫ x, f' x * g x :=
  integral_bilinear_hasLineDerivAt_right_eq_neg_left_of_integrable (B := ContinuousLinearMap.mul ℝ ℝ) (v := ee d) (h'.nmul k).i (h.nmul k').i (h.nmul k).i (fun x _ => a x) (fun x _ => b x)
abbrev Form := V →ₗ[ℝ] V →ₗ[ℝ] ℝ
def Wf (w : BF Space) : Form := ip.compl₁₂ (ml w ∘ₗ val) val
theorem Wf_ap (w f g) : Wf w f g = ip (ml w (val f)) (val g) := rfl
def Mf (w : BF Space) : Form := (1 / 2 : ℝ) • ∑ d, ip.compl₁₂ (ml w ∘ₗ der d) (der d)
theorem Mf_ap (w f g) : Mf w f g = (∑ d, ip (ml w (der d f)) (der d g)) / 2 := by simp [Mf]; /-> ⊢ 2⁻¹ * ∑ c, (ip ((ml w) ((der c) f))) ((der c) g) = (∑ d, (ip ((ml w) ((der d) f))) ((der d) g)) / 2 -/ ring
def Bk (k : ℝ) : Form := Mf one + k • Wf one
theorem Bk_ap (k f g) : Bk k f g = Mf one f g + k * Wf one f g := rfl
theorem Wf_mono (v w : BF Space) (h : ∀ x, v x ≤ w x) (f) : Wf v f f ≤ Wf w f f := ip_mono v w h _
theorem Mf_mono (v w : BF Space) (h : ∀ x, v x ≤ w x) (f) : Mf v f f ≤ Mf w f f := by
  simp only [Mf_ap]; gcongr 2; /-> d : Fin 3;  a✝ : d ∈ univ  ⊢ (ip ((ml v) ((der d) f))) ((der d) f) ≤ (ip ((ml w) ((der d) f))) ((der d) f) -/ exact ip_mono v w h _
@[simp] theorem Wf_add (v w f g) : Wf (v + w) f g = Wf v f g + Wf w f g := by simp [Wf_ap, sum_add_distrib, add_div]
@[simp] theorem Wf_sub (v w f g) : Wf (v - w) f g = Wf v f g - Wf w f g := by simp [Wf_ap, sub_div]
@[simp] theorem Wf_zero (f g) : Wf 0 f g = 0 := by simp [Wf_ap]
@[simp] theorem Wf_smul (c : ℝ) (w f g) : Wf (c • w) f g = c * Wf w f g := by simp [Wf_ap, ← mul_sum, mul_div_assoc]
@[simp] theorem Wf_sum {ι} (s : Finset ι) (w : ι → BF Space) (f g) : Wf (∑ i ∈ s, w i) f g = ∑ i ∈ s, Wf (w i) f g :=
  map_sum (⟨⟨fun w => Wf w f g, by simp⟩, by simp⟩ : BF Space →+ ℝ) w s
theorem Wf_comm (w f g) : Wf w f g = Wf w g f := by simp only [Wf_ap, ip_ml]
theorem Wf_ps (w : BF Space) (h : ∀ x, 0 ≤ w x) : PS (Wf w) := ⟨Wf_comm w, fun f => by simpa using Wf_mono 0 w h f⟩
theorem Wf_nn (f) : 0 ≤ Wf one f f := (Wf_ps one (by simp)).p f
@[simp] theorem Mf_add (v w f g) : Mf (v + w) f g = Mf v f g + Mf w f g := by simp [Mf_ap, sum_add_distrib, add_div]
@[simp] theorem Mf_sub (v w f g) : Mf (v - w) f g = Mf v f g - Mf w f g := by simp [Mf_ap, sub_div]
@[simp] theorem Mf_zero (f g) : Mf 0 f g = 0 := by simp [Mf_ap]
@[simp] theorem Mf_smul (c : ℝ) (w f g) : Mf (c • w) f g = c * Mf w f g := by simp [Mf_ap, ← mul_sum, mul_div_assoc]
@[simp] theorem Mf_sum {ι} (s : Finset ι) (w : ι → BF Space) (f g) : Mf (∑ i ∈ s, w i) f g = ∑ i ∈ s, Mf (w i) f g :=
  map_sum (⟨⟨fun w => Mf w f g, by simp⟩, by simp⟩ : BF Space →+ ℝ) w s
theorem Mf_comm (w f g) : Mf w f g = Mf w g f := by simp only [Mf_ap, ip_ml]
theorem Mf_ps (w : BF Space) (h : ∀ x, 0 ≤ w x) : PS (Mf w) := ⟨Mf_comm w, fun f => by simpa using Mf_mono 0 w h f⟩
theorem Mf_nn (f) : 0 ≤ Mf one f f := (Mf_ps one (by simp)).p f
theorem Bk_ps {k} (h : 0 ≤ k) : PS (Bk k) := ⟨fun f g => by rw [Bk_ap, Bk_ap, Mf_comm, Wf_comm], fun f => add_nonneg (Mf_nn f) (mul_nonneg h (Wf_nn f))⟩
theorem nsq (x : Space) : ‖x‖ ^ 2 = x 0 ^ 2 + x 1 ^ 2 + x 2 ^ 2 := by simp [EuclideanSpace.norm_sq_eq, Fin.sum_univ_three]
theorem bd_exp {α} [MeasureSpace α] {a : ℝ} (h : 0 ≤ a) {u : α → ℝ} (m : Measurable u) : Bd fun x => exp (-a * u x ^ 2) :=
  ⟨by fun_prop, 1, fun x => by simp; positivity⟩
def gau (a : ℝ) (p : Space) : BF Space := .of fun x => exp (-a * ‖x - p‖ ^ 2)
theorem gau_ap {a} (h : 0 ≤ a) (p x) : gau a p x = exp (-a * ‖x - p‖ ^ 2) := BF.of_ap (bd_exp h (by fun_prop)) x
@[simp] theorem gau_0 (p) : gau 0 p = one := by ext; /-> ⊢ (gau 0 p) x✝ = one x✝ -/ simp [gau_ap]
def oz (z : ℝ) : Space := !₂[0, 0, z]
@[simp] theorem oz_ap (z) (d : Fin 3) : oz z d = ax d z := by fin_cases d <;> simp [oz, ax]
def ct (n : ℕ) (r : ℝ) : ℝ := min (1 / r) n
theorem bd_ct {α} [MeasureSpace α] (n) {u : α → Space} (m : Measurable u) : Bd fun x => ct n ‖u x‖ :=
  ⟨by unfold ct; fun_prop, n, fun x => by unfold ct; rw [abs_of_nonneg (by positivity)]; /-> ⊢ min (1 / ‖u x‖) ↑n ≤ ↑n -/ exact min_le_right _ _⟩
def cou (n : ℕ) (p : Space) : BF Space := .mk _ (bd_ct n (u := fun x => x - p) (by fun_prop))
@[simp] theorem cou_ap (n p x) : cou n p x = ct n ‖x - p‖ := rfl
theorem int3 (f : Space → ℝ) : ∫ x, f x = ∫ x : Fin 3 → ℝ, f (WithLp.toLp 2 x) :=
  ((PiLp.volume_preserving_toLp (Fin 3)).integral_comp (MeasurableEquiv.toLp 2 _).measurableEmbedding f).symm

end Numerics
end
noncomputable section namespace Numerics set_option autoImplicit false set_option maxHeartbeats 800000 set_option maxRecDepth 10000 open MeasureTheory Finset Filter Topology open Real (exp) open scoped Real 
section
variable {α : Type} [MeasureSpace α] [SFinite (volume : Measure α)]
theorem bd_conv {β} [MeasureSpace β] {K : β × α → ℝ} (h : Bd K) (g : Fn α) : Bd fun x => ∫ y, K (x, y) * g y := by
  obtain ⟨C, c⟩ := h.b
  --> C : ℝ;  c : ∀ (x : β × α), |K x| ≤ C
  refine ⟨(StronglyMeasurable.integral_prod_right' (f := fun p : β × α => K p * g p.2) (h.m.mul (g.meas.comp measurable_snd)).stronglyMeasurable).measurable, ∫ y, C * |g y|, fun x => ?_⟩
  --> x : β  ⊢ |∫ (y : α), K (x, y) * g y| ≤ ∫ (y : α), C * |g y|
  exact norm_integral_le_of_norm_le (f := fun y => K (x, y) * g y) (g.p.i.abs.const_mul C) (ae_of_all _ fun y => by simp; gcongr; /-> y : α  ⊢ |K (x, y)| ≤ C -/ exact c _)
def conv (K : BF (α × α)) : Fn α →ₗ[ℝ] BF α where
  toFun g := .mk _ (bd_conv K.p g)
  map_add' f g := by ext x; simp [mul_add]; /-> x : α  ⊢ ∫ (y : α), K (x, y) * f y + K (x, y) * g y = (∫ (y : α), K (x, y) * f y) + ∫ (y : α), K (x, y) * g y -/ exact integral_add ((K.p.comp measurable_prodMk_left).imul f.p.i) ((K.p.comp measurable_prodMk_left).imul g.p.i)
  map_smul' c f := by ext x; /-> x : α  ⊢ (BF.mk (fun x => ∫ (y : α), K (x, y) * (c • f) y) ⋯) x = ((RingHom.id ℝ) c • BF.mk (fun x => ∫ (y : α), K (x, y) * f y) ⋯) x -/ simp [mul_left_comm _ c, integral_const_mul]
theorem conv_ap (K : BF (α × α)) (g x) : conv K g x = ∫ y, K (x, y) * g y := rfl
def KF (K : BF (α × α)) : Fn α →ₗ[ℝ] Fn α →ₗ[ℝ] ℝ := (ml ∘ₗ conv K).flip.compr₂ In
theorem KF_ap (K : BF (α × α)) (f g) : KF K f g = ∫ x, (∫ y, K (x, y) * g y) * f x := rfl
def tp (f g : Fn α) : Fn (α × α) := .mk (fun p => f p.1 * g p.2) ⟨(f.p.bd.comp measurable_fst).mul (g.p.bd.comp measurable_snd), f.p.i.mul_prod g.p.i⟩
@[simp] theorem tp_ap (f g : Fn α) (p) : tp f g p = f p.1 * g p.2 := rfl
theorem KF_In (K : BF (α × α)) (f g) : KF K f g = In (ml K (tp f g)) := by
  rw [In_def, Measure.volume_eq_prod, integral_prod _ (ml K (tp f g)).p.i, KF_ap]
  --> ⊢ ∫ (x : α), (∫ (y : α), K (x, y) * g y) * f x = ∫ (x : α) (y : α), ((ml K) (tp f g)) (x, y)
  refine icongr fun x => ?_; rw [← integral_mul_const]; /-> x : α  ⊢ ∫ (a : α), K (x, a) * g a * f x = ∫ (y : α), ((ml K) (tp f g)) (x, y) -/ exact icongr fun y => by simp; /-> y : α  ⊢ K (x, y) * g y * f x = K (x, y) * (f x * g y) -/ ring
theorem KF_comm (K : BF (α × α)) (h : ∀ x y, K (x, y) = K (y, x)) (f g) : KF K f g = KF K g f := by
  simp only [KF_In, In_def, Measure.volume_eq_prod]; rw [← integral_prod_swap]; congr 1; ext ⟨x, y⟩; /-> x y : α  ⊢ ((ml K) (tp f g)) (x, y).swap = ((ml K) (tp g f)) (x, y) -/ simp [h x y, mul_comm]
end
theorem bd_xe {b : ℝ} (h : 0 < b) : Bd fun x : ℝ => x * exp (-b * x ^ 2) := by
  refine ⟨by fun_prop, 1 + 1 / b, fun x => ?_⟩
  --> x : ℝ  ⊢ |x * rexp (-b * x ^ 2)| ≤ 1 + 1 / b
  rw [abs_mul, Real.abs_exp, neg_mul, Real.exp_neg, mul_inv_le_iff₀ (by positivity)]
  --> ⊢ |x| ≤ (1 + 1 / b) * rexp (b * x ^ 2)
  refine le_trans ?_ (mul_le_mul_of_nonneg_left (Real.add_one_le_exp _) (by positivity))
  --> ⊢ |x| ≤ (1 + 1 / b) * (b * x ^ 2 + 1)
  have : (1 + 1 / b) * (b * x ^ 2 + 1) = x ^ 2 + 1 + (b * x ^ 2 + 1 / b) := by field_simp; /-> ⊢ (b + 1) * (b * x ^ 2 + 1) = b * (x ^ 2 + 1) + (b ^ 2 * x ^ 2 + 1) -/ ring
  have k : 0 ≤ b * x ^ 2 + 1 / b := by positivity
  nlinarith [sq_abs x, sq_nonneg (|x| - 1), abs_nonneg x]
theorem nice_xe (k : ℕ) {b : ℝ} (h : 0 < b) : Nice fun x : ℝ => x ^ k * exp (-b * x ^ 2) := by
  induction k generalizing b with
  --> ⊢ Nice fun x => x ^ 0 * rexp (-b * x ^ 2)
  | zero => exact Nice.congr ⟨bd_exp h.le measurable_id, integrable_exp_neg_mul_sq h⟩ (by simp)
  | succ k ih =>
    --> ih : ∀ {b : ℝ}, 0 < b → Nice fun x => x ^ k * rexp (-b * x ^ 2)
    --> ⊢ Nice fun x => x ^ (k + 1) * rexp (-b * x ^ 2)
    refine ((bd_xe (half_pos h)).nmul (ih (half_pos h))).congr fun x => ?_
    --> x : ℝ
    --> ⊢ x ^ (k + 1) * rexp (-b * x ^ 2) = x * rexp (-(b / 2) * x ^ 2) * (x ^ k * rexp (-(b / 2) * x ^ 2))
    rw [mul_mul_mul_comm, ← Real.exp_add]; /-> ⊢ x ^ (k + 1) * rexp (-b * x ^ 2) = x * x ^ k * rexp (-(b / 2) * x ^ 2 + -(b / 2) * x ^ 2) -/ ring_nf
section
variable {v u a : ℝ}
theorem nice_mon (h : 0 < v) (k : ℕ) (z : ℝ) : Nice fun x : ℝ => (x - z) ^ k * NN v (x - z) := by
  have := (nice_xe k (inv_pos.2 h)).cmul (√(π * v))⁻¹
  --> this : Nice fun x => (√(π * v))⁻¹ * (x ^ k * rexp (-v⁻¹ * x ^ 2))
  refine Nice.congr ⟨this.bd.comp (measurable_sub_const z), this.i.comp_sub_right z⟩ fun x => ?_
  --> x : ℝ  ⊢ (x - z) ^ k * NN v (x - z) = (√(π * v))⁻¹ * ((x - z) ^ k * rexp (-v⁻¹ * (x - z) ^ 2))
  simp only [NN]; generalize x - z = t; /-> t : ℝ  ⊢ t ^ k * (rexp (-(t * t) / v) / √(π * v)) = (√(π * v))⁻¹ * (t ^ k * rexp (-v⁻¹ * t ^ 2)) -/ ring_nf
def mon (k : ℕ) (v z : ℝ) : Fn ℝ := .of fun x => (x - z) ^ k * NN v (x - z)
theorem mon_ap (h : 0 < v) (k z x) : mon k v z x = (x - z) ^ k * NN v (x - z) := Fn.of_ap (nice_mon h k z) x
theorem NN_d (v z x : ℝ) : HasDerivAt (fun x => NN v (x - z)) (-2 * (x - z) / v * NN v (x - z)) x := by
  have := (hasDerivAt_id' x).sub_const z
  --> this : HasDerivAt (fun x => x - z) 1 x
  refine ((((this.fun_mul this).fun_neg.div_const v).exp).div_const (√(π * v))).congr_deriv ?_
  --> ⊢ rexp (-((x - z) * (x - z)) / v) * (-(1 * (x - z) + (x - z) * 1) / v) / √(π * v) = -2 * (x - z) / v * NN v (x - z)
  simp only [NN]; /-> ⊢ … = -2 * (x - z) / v * (rexp (-((x - z) * (x - z)) / v) / √(π * v)) -/ ring
theorem NN_int (h : 0 < v) (z) : ∫ x, NN v (x - z) = 1 := by
  rw [integral_sub_right_eq_self (NN v)]; simp only [NN, integral_div]
  --> ⊢ (∫ (a : ℝ), rexp (-(a * a) / v) ∂volume) / √(π * v) = 1
  rw [icongr (g := fun x => exp (-v⁻¹ * x ^ 2)) fun x => by ring_nf, integral_gaussian, div_inv_eq_mul, div_self (by positivity)]
theorem mon_rec (h : 0 < v) (z k) : In (mon (k + 1) v z) = v / 2 * k * In (mon (k - 1) v z) := by
  have : In ((k : ℝ) • mon (k - 1) v z - (2 / v) • mon (k + 1) v z) = 0 :=
    integral_eq_zero_of_hasDerivAt_of_integrable (fun x => ((((hasDerivAt_id' x).sub_const z).fun_pow k).fun_mul (NN_d v z x)).congr_deriv (by simp [mon_ap h]; ring)) (Fn.p _).i (nice_mon h k z).i
  simp at this; field_simp at this; /-> this : ↑k * In (mon (k - 1) v z) * v - 2 * In (mon (k + 1) v z) = v * 0 -/ linarith
theorem NN_poly (h : 0 < v) (z a b c d e : ℝ) {f : ℝ → ℝ} (k : ∀ x, f x = (a + b * (x - z) + c * (x - z) ^ 2 + d * (x - z) ^ 3 + e * (x - z) ^ 4) * NN v (x - z)) :
    ∫ x, f x = a + c * v / 2 + 3 * e * v ^ 2 / 4 := by
  have h0 : In (mon 0 v z) = 1 := by simp [In_def, mon_ap h, NN_int h]
  trans In (a • mon 0 v z + b • mon 1 v z + c • mon 2 v z + d • mon 3 v z + e • mon 4 v z)
  --> ⊢ ∫ (x : ℝ), f x = In (a • mon 0 v z + b • mon 1 v z + c • mon 2 v z + d • mon 3 v z + e • mon 4 v z)
  · exact icongr fun x => by simp [k, mon_ap h]; /-> x : ℝ  ⊢ (a + b * (x - z) + c * (x - z) ^ 2 + d * (x - z) ^ 3 + e * (x - z) ^ 4) * NN v (x - z) = a * NN v (x - z) + b * ((x - z) * NN v (x - z)) + c * ((x - z) ^ 2 * NN v (x - z)) + d * ((x - z) ^ 3 * NN v (x - z)) + e * ((x - z) ^ 4 * NN v (x - z)) -/ ring
  --> ⊢ In (a • mon 0 v z + b • mon 1 v z + c • mon 2 v z + d • mon 3 v z + e • mon 4 v z) = a + c * v / 2 + 3 * e * v ^ 2 / 4
  · simp [mon_rec h, h0]; /-> ⊢ a + c * (v / 2) + e * (v / 2 * 3 * (v / 2)) = a + c * v / 2 + 3 * e * v ^ 2 / 4 -/ ring
theorem NN_mul (h : 0 < v) (k : 0 < u) (x z y) : NN v (x - z) * NN u (x - y) = NN (v + u) (z - y) * NN (pv v u) (x - pz v z u y) := by
  simp only [NN, div_mul_div_comm, ← Real.exp_add]
  --> ⊢ rexp (-((x - z) * (x - z)) / v + -((x - y) * (x - y)) / u) / (√(π * v) * √(π * u)) = rexp (-((z - y) * (z - y)) / (v + u) + -((x - pz v z u y) * (x - pz v z u y)) / pv v u) / (√(π * (v + u)) * √(π * pv v u))
  rw [← Real.sqrt_mul (by positivity), ← Real.sqrt_mul (by positivity)]
  --> ⊢ … / √(π * v * (π * u)) = … / √(π * (v + u) * (π * pv v u))
  congr 2 <;> simp only [pv, pz] <;> field_simp <;> ring
theorem NN_tm (h : 0 < v) (k : 0 ≤ a) (x z c) : exp (-a * (x - c) ^ 2) * NN v (x - z) = tm v z a c * NN (tv v a) (x - tz v z a c) := by
  simp only [NN, tm]; rw [div_mul_div_comm, ← mul_div_assoc, ← Real.exp_add, ← Real.exp_add, ← Real.sqrt_mul (by positivity)]
  --> ⊢ rexp (-a * (x - c) ^ 2 + -((x - z) * (x - z)) / v) / √(π * v) = rexp (-a * (z - c) ^ 2 / (1 + a * v) + -((x - tz v z a c) * (x - tz v z a c)) / tv v a) / √((1 + a * v) * (π * tv v a))
  congr 2 <;> simp only [tv, tz] <;> field_simp <;> ring
theorem pv_pos (h : 0 < v) (k : 0 < u) : 0 < pv v u := by unfold pv; positivity
theorem tv_pos (h : 0 < v) (k : 0 ≤ a) : 0 < tv v a := by unfold tv; /-> ⊢ 0 < v / (1 + a * v) -/ positivity
@[simp] theorem LV_pos (f) : 0 < LV f := Real.exp_pos _
def nd (o : ℕ) (v z : ℝ) : Fn ℝ := if o = 0 then mon 0 v z else (4 / v ^ 2) • mon 2 v z - (2 * v / v ^ 2) • mon 0 v z
theorem nd_ap (h : 0 < v) {o} (k : o ≤ 1) (z x) : nd o v z x = ND o v (x - z) := by
  interval_cases o <;> simp [nd, ND, mon_ap h]; /-> k : 1 ≤ 1  ⊢ 4 / v ^ 2 * ((x - z) ^ 2 * NN v (x - z)) - 2 * v / v ^ 2 * NN v (x - z) = (4 * (x - z) * (x - z) - 2 * v) / v ^ 2 * NN v (x - z) -/ ring
theorem nd0 (h : 0 < v) (z x) : nd 0 v z x = NN v (x - z) := by simp [nd, mon_ap h]
theorem NN_2 (h : 0 < v) (k : 0 < u) (z y A B C D : ℝ) : ∫ x, ((A * (x - z) ^ 2 + B) * NN v (x - z)) * ((C * (x - y) ^ 2 + D) * NN u (x - y)) =
    NN (v + u) (z - y) * (let p := pz v z u y - z; let q := pz v z u y - y; (A * p ^ 2 + B) * (C * q ^ 2 + D) + (A * (C * q ^ 2 + D) + C * (A * p ^ 2 + B) + 4 * A * C * p * q) * pv v u / 2 + 3 * (A * C) * pv v u ^ 2 / 4) := by
  extract_lets p q
  --> p q : ℝ  ⊢ … = NN (v + u) (z - y) * (… + 3 * (A * C) * pv v u ^ 2 / 4)
  rw [← NN_poly (pv_pos h k) (pz v z u y) _ (2 * A * p * (C * q ^ 2 + D) + 2 * C * q * (A * p ^ 2 + B)) _ (2 * A * C * (p + q)) _ fun _ => rfl, ← integral_const_mul]
  --> ⊢ … = ∫ (a : ℝ), NN (v + u) (z - y) * (((A * p ^ 2 + B) * (C * q ^ 2 + D) + (2 * A * p * (C * q ^ 2 + D) + 2 * C * q * (A * p ^ 2 + B)) * (a - pz v z u y) + … * (a - pz v z u y) ^ 2 + 2 * A * C * (p + q) * (a - pz v z u y) ^ 3 + A * C * (a - pz v z u y) ^ 4) * NN (pv v u) (a - pz v z u y))
  refine icongr fun x => ?_; rw [mul_mul_mul_comm, NN_mul h k]; simp only [p, q]; /-> x : ℝ  ⊢ (long) -/ ring
theorem ip_nd (h : 0 < v) (k : 0 < u) {o p} (ho : o ≤ 1) (hp : p ≤ 1) (z y) : ip (nd o v z) (nd p u y) = ND (o + p) (v + u) (z - y) := by
  have e : ∀ o ≤ 1, ∀ v x, ND o v x = ((if o = 0 then 0 else 4 / v ^ 2) * x ^ 2 + if o = 0 then 1 else -2 * v / v ^ 2) * NN v x := fun o _ v x => by
    --> h : 0 < v✝;  ho : o✝ ≤ 1;  x : ℝ
    --> ⊢ ND o v x = ((if o = 0 then 0 else 4 / v ^ 2) * x ^ 2 + if o = 0 then 1 else -2 * v / v ^ 2) * NN v x
    unfold ND; congr 1; interval_cases o <;> simp; /-> x✝ : 1 ≤ 1  ⊢ (4 * x * x - 2 * v) / v ^ 2 = 4 / v ^ 2 * x ^ 2 + -(2 * v) / v ^ 2 -/ ring
  simp only [ip_def, nd_ap h ho, nd_ap k hp, e o ho, e p hp]; rw [NN_2 h k, ND, mul_comm]; congr 1
  interval_cases o <;> interval_cases p <;> simp [pz, pv] <;> field_simp <;> ring
def g1 (a c : ℝ) : BF ℝ := .of fun x => exp (-a * (x - c) ^ 2)
theorem g1_ap (h : 0 ≤ a) (c x) : g1 a c x = exp (-a * (x - c) ^ 2) := BF.of_ap (bd_exp h (by fun_prop)) x
theorem g1_nd (h : 0 < v) (k : 0 ≤ a) (z c) : ml (g1 a c) (nd 0 v z) = tm v z a c • nd 0 (tv v a) (tz v z a c) := by
  ext x; /-> x : ℝ  ⊢ ((ml (g1 a c)) (nd 0 v z)) x = (tm v z a c • nd 0 (tv v a) (tz v z a c)) x -/ simp only [ml_ap, Fn.smul_ap, g1_ap k, nd0 h, nd0 (tv_pos h k), NN_tm h k]
theorem pm_nd (h : 0 < v) (k : 0 < u) (z y) : pm (nd 0 v z) (nd 0 u y) = NN (v + u) (z - y) • nd 0 (pv v u) (pz v z u y) := by
  ext x; /-> x : ℝ  ⊢ (pm (nd 0 v z) (nd 0 u y)) x = (NN (v + u) (z - y) • nd 0 (pv v u) (pz v z u y)) x -/ simp only [pm_ap, Fn.smul_ap, nd0 h, nd0 k, nd0 (pv_pos h k), NN_mul h k]
def nw (o : ℕ) (v z : ℝ) : Fn ℝ := if o = 0 then mon 0 v z else (-2 / v) • mon 1 v z
theorem ip_nw (h : 0 < v) (k : 0 < u) (l : 0 ≤ a) (o z y c) : ip (ml (g1 a c) (nw o v z)) (nw o u y) = wl2 o v z u y a c (pv v u) (pz v z u y) := by
  have e := fun x => congrArg (exp (-a * (x - c) ^ 2) * ·) (NN_mul h k x z y)
  --> e : ∀ (x : ℝ), rexp (-a * (x - c) ^ 2) * (NN v (x - z) * NN u (x - y)) = rexp (-a * (x - c) ^ 2) * (NN (v + u) (z - y) * NN (pv v u) (x - pz v z u y))
  have e2 := fun x => NN_tm (pv_pos h k) l x (pz v z u y) c
  --> e2 : ∀ (x : ℝ), rexp (-a * (x - c) ^ 2) * NN (pv v u) (x - pz v z u y) = tm (pv v u) (pz v z u y) a c * NN (tv (pv v u) a) (x - tz (pv v u) (pz v z u y) a c)
  have w := tv_pos (pv_pos h k) l
  --> w : 0 < tv (pv v u) a
  unfold wl2 nw; generalize tz (pv v u) (pz v z u y) a c = m at *
  --> m : ℝ;  e2 : ∀ (x : ℝ), … = tm (pv v u) (pz v z u y) a c * NN (tv (pv v u) a) (x - m)
  --> ⊢ (ip ((ml (g1 a c)) (if o = 0 then mon 0 v z else (-2 / v) • mon 1 v z))) (if o = 0 then mon 0 u y else (-2 / u) • mon 1 u y) = NN (v + u) (z - y) * tm (pv v u) (pz v z u y) a c * if o = 0 then 1 else 4 / (v * u) * (tv (pv v u) a / 2 + (m - z) * (m - y))
  set N := NN (v + u) (z - y) * tm (pv v u) (pz v z u y) a c with hN
  --> ⊢ (ip ((ml (g1 a c)) (if o = 0 then mon 0 v z else (-2 / v) • mon 1 v z))) (if o = 0 then mon 0 u y else (-2 / u) • mon 1 u y) = N * if o = 0 then 1 else 4 / (v * u) * (tv (pv v u) a / 2 + (m - z) * (m - y))
  have e3 : ∀ x, exp (-a * (x - c) ^ 2) * (NN v (x - z) * NN u (x - y)) = N * NN (tv (pv v u) a) (x - m) := fun x => by
    --> x : ℝ  ⊢ rexp (-a * (x - c) ^ 2) * (NN v (x - z) * NN u (x - y)) = N * NN (tv (pv v u) a) (x - m)
    rw [NN_mul h k, mul_left_comm, e2, hN]; /-> ⊢ NN (v + u) (z - y) * (tm (pv v u) (pz v z u y) a c * NN (tv (pv v u) a) (x - m)) = NN (v + u) (z - y) * tm (pv v u) (pz v z u y) a c * NN (tv (pv v u) a) (x - m) -/ ring
  split_ifs <;> simp only [ip_def, ml_ap, g1_ap l, Fn.smul_ap, mon_ap h, mon_ap k]
  --> h✝ : o = 0
  --> ⊢ ∫ (x : ℝ), rexp (-a * (x - c) ^ 2) * ((x - z) ^ 0 * NN v (x - z)) * ((x - y) ^ 0 * NN u (x - y)) = N * 1
  · rw [NN_poly w m N 0 0 0 0 fun x => by linear_combination e3 x]; /-> ⊢ N + 0 * tv (pv v u) a / 2 + 3 * 0 * tv (pv v u) a ^ 2 / 4 = N * 1 -/ ring
  --> h✝ : ¬o = 0
  --> ⊢ ∫ (x : ℝ), rexp (-a * (x - c) ^ 2) * (-2 / v * ((x - z) ^ 1 * NN v (x - z))) * (-2 / u * ((x - y) ^ 1 * NN u (x - y))) = N * (4 / (v * u) * …)
  · rw [NN_poly w m (N * 4 / v / u * (m - z) * (m - y)) (N * 4 / v / u * (2 * m - z - y)) (N * 4 / v / u) 0 0 fun x => by linear_combination 4 / v / u * (x - z) * (x - y) * e3 x]; /-> ⊢ N * 4 / v / u * (m - z) * (m - y) + N * 4 / v / u * tv (pv v u) a / 2 + 3 * 0 * tv (pv v u) a ^ 2 / 4 = … -/ ring
def gk (α : Type) [NormedAddCommGroup α] [MeasureSpace α] (a : ℝ) : BF (α × α) := .of fun p => exp (-a * ‖p.1 - p.2‖ ^ 2)
theorem gk1_ap (h : 0 ≤ a) (p) : gk ℝ a p = exp (-a * (p.2 - p.1) ^ 2) := (BF.of_ap (bd_exp h (by fun_prop)) p).trans (by rw [norm_sub_rev]; /-> ⊢ rexp (-a * ‖p.2 - p.1‖ ^ 2) = rexp (-a * (p.2 - p.1) ^ 2) -/ simp)
theorem gk_ap (h : 0 ≤ a) (p) : gk Space a p = exp (-a * ‖p.1 - p.2‖ ^ 2) := BF.of_ap (bd_exp h (by fun_prop)) p
theorem KF_nd (h : 0 < v) (k : 0 < u) (l : 0 ≤ a) (z y) : KF (gk ℝ a) (nd 0 v z) (nd 0 u y) = exp (-a / (1 + a * (v + u)) * (z - y) ^ 2) / √(1 + a * (v + u)) := by
  have m : 0 ≤ a / (1 + a * u) := by positivity
  simp only [KF_ap, gk1_ap l, nd0 h, nd0 k, NN_tm k l, integral_const_mul, NN_int (tv_pos k l)]
  --> ⊢ ∫ (x : ℝ), tm u y a x * 1 * NN v (x - z) = rexp (-a / (1 + a * (v + u)) * (z - y) ^ 2) / √(1 + a * (v + u))
  rw [icongr (g := fun x => exp (-(a / (1 + a * u)) * (x - y) ^ 2) * NN v (x - z) / √(1 + a * u)) fun x => by
    --> x : ℝ
    --> ⊢ tm u y a x * 1 * NN v (x - z) = rexp (-(a / (1 + a * u)) * (x - y) ^ 2) * NN v (x - z) / √(1 + a * u)
    rw [tm, show -a * (y - x) ^ 2 / (1 + a * u) = -(a / (1 + a * u)) * (x - y) ^ 2 by ring]; /-> ⊢ … / √(1 + a * u) * 1 * NN v (x - z) = rexp (-(a / (1 + a * u)) * (x - y) ^ 2) * NN v (x - z) / √(1 + a * u) -/ ring]
  --> ⊢ ∫ (x : ℝ), rexp (-(a / (1 + a * u)) * (x - y) ^ 2) * NN v (x - z) / √(1 + a * u) = …
  simp only [NN_tm h m, integral_div, integral_const_mul, NN_int (tv_pos h m), mul_one]
  --> ⊢ tm v z (a / (1 + a * u)) y / √(1 + a * u) = rexp (-a / (1 + a * (v + u)) * (z - y) ^ 2) / √(1 + a * (v + u))
  rw [tm, div_div, ← Real.sqrt_mul (by positivity)]; /-> ⊢ rexp (-(a / (1 + a * u)) * (z - y) ^ 2 / (1 + a / (1 + a * u) * v)) / √((1 + a / (1 + a * u) * v) * (1 + a * u)) = … -/ congr 2 <;> field_simp <;> ring
def h1 (s : ℝ) : Fn ℝ →ₗ[ℝ] Fn ℝ →ₗ[ℝ] ℝ := if s = 0 then ip else (√(π * s))⁻¹ • KF (gk ℝ s⁻¹)
def hp (s : ℝ) : Fn Space →ₗ[ℝ] Fn Space →ₗ[ℝ] ℝ := if s = 0 then ip else (√(π * s))⁻¹ ^ 3 • KF (gk Space s⁻¹)
@[simp] theorem hp_0 : hp 0 = ip := by simp [hp]
theorem hp_comm (h : 0 ≤ a) (f g) : hp a f g = hp a g f := by
  unfold hp; split_ifs; /-> h✝ : a = 0  ⊢ (ip f) g = (ip g) f -/ exact ip_comm _ _
  --> h✝ : ¬a = 0
  --> ⊢ (((√(π * a))⁻¹ ^ 3 • KF (gk Space a⁻¹)) f) g = (((√(π * a))⁻¹ ^ 3 • KF (gk Space a⁻¹)) g) f
  simp only [LinearMap.smul_apply]; /-> ⊢ (√(π * a))⁻¹ ^ 3 • ((KF (gk Space a⁻¹)) f) g = (√(π * a))⁻¹ ^ 3 • ((KF (gk Space a⁻¹)) g) f -/ rw [KF_comm _ fun x y => by simp only [gk_ap (inv_nonneg.2 h), norm_sub_rev]]
theorem h1_ap (h : 0 < a) (f g) : h1 a f g = ∫ x, f x * ip (nd 0 a x) g := by
  simp only [h1, h.ne', if_false, LinearMap.smul_apply, KF_ap, smul_eq_mul, ip_def, ← integral_mul_const, ← integral_const_mul]
  --> ⊢ ∫ (a_1 : ℝ) (a_2 : ℝ), (√(π * a))⁻¹ * ((gk ℝ a⁻¹) (a_1, a_2) * g a_2 * f a_1) = ∫ (x : ℝ) (a_1 : ℝ), f x * ((nd 0 a x) a_1 * g a_1)
  refine icongr fun x => icongr fun y => ?_
  --> x y : ℝ  ⊢ (√(π * a))⁻¹ * ((gk ℝ a⁻¹) (x, y) * g y * f x) = f x * ((nd 0 a x) y * g y)
  simp only [gk1_ap (inv_pos.2 h).le, nd0 h, NN]; generalize y - x = t; /-> t : ℝ  ⊢ (√(π * a))⁻¹ * (rexp (-a⁻¹ * t ^ 2) * g y * f x) = f x * (rexp (-(t * t) / a) / √(π * a) * g y) -/ ring_nf
theorem h1_r (l : 0 ≤ a) (k : 0 < u) {p} (hp : p ≤ 1) (f y) : h1 a f (nd p u y) = ip f (nd p (u + a) y) := by
  rcases l.eq_or_lt with rfl | l; /-> l : 0 ≤ 0  ⊢ ((h1 0) f) (nd p u y) = (ip f) (nd p (u + 0) y) -/ simp [h1]
  --> l : 0 < a
  rw [h1_ap l]; /-> ⊢ ∫ (x : ℝ), f x * (ip (nd 0 a x)) (nd p u y) = (ip f) (nd p (u + a) y) -/ exact icongr fun x => by rw [ip_nd l k zero_le_one hp]; /-> x : ℝ  ⊢ f x * ND (0 + p) (a + u) (x - y) = (((LinearMap.mk₂ ℝ pm ⋯ ⋯ ⋯ ⋯) f) (nd p (u + a) y)) x -/ simp [nd_ap (add_pos k l) hp, add_comm a]
theorem h1_nd (l : 0 ≤ a) (h : 0 < v) (k : 0 < u) {o p} (ho : o ≤ 1) (hp : p ≤ 1) (z y) : h1 a (nd o v z) (nd p u y) = ND (o + p) (v + u + a) (z - y) := by
  rw [h1_r l k hp, ip_nd h (by positivity) ho hp, add_assoc]
def lob (o f : ℕ) (s : ℝ) : Fn ℝ := lc (nl f) (LM f) fun l => nd o (LV f) (LZ f l + s)
def low (o f : ℕ) (s : ℝ) : Fn ℝ := lc (nl f) (LM f) fun l => nw o (LV f) (LZ f l + s)
theorem h1_lob (l : 0 ≤ a) {o p} (ho : o ≤ 1) (hp : p ≤ 1) (f g s t) : h1 a (lob o f s) (lob p g t) = H1 (o + p) f g s t a := by
  rw [lob, lc_l]; /-> ⊢ ∑ i ∈ range (nl f), LM f i * ((h1 a) (nd o (LV f) (LZ f i + s))) (lob p g t) = H1 (o + p) f g s t a -/ simp only [lob, lc_r, H1, mul_sum, h1_nd l (LV_pos _) (LV_pos _) ho hp, mul_assoc]
theorem ip_low (l : 0 ≤ a) (o f g s t c) : ip (ml (g1 a c) (low o f s)) (low o g t) = W1 o f g s t a c := by
  rw [low, lc_map (ml _), lc_l]; /-> ⊢ ∑ i ∈ range (nl f), LM f i * (ip ((ml (g1 a c)) (nw o (LV f) (LZ f i + s)))) (low o g t) = W1 o f g s t a c -/ simp only [low, lc_r, W1, mul_sum, ip_nw (LV_pos _) (LV_pos _) l, mul_assoc]
theorem ip_lob (l : 0 ≤ a) (f g s t c) : ip (ml (g1 a c) (lob 0 f s)) (lob 0 g t) = W1 0 f g s t a c := ip_low l 0 ..
theorem lc_d {n c} {e g : ℕ → Fn ℝ} {x} (h : ∀ l, HasDerivAt (fun x => e l x) (g l x) x) : HasDerivAt (fun x => lc n c e x) (lc n c g x) x := by
  simp only [lc, Fn.sum_ap, Fn.smul_ap]; /-> ⊢ HasDerivAt (fun x => ∑ i ∈ range n, c i * (e i) x) (∑ i ∈ range n, c i * (g i) x) x -/ exact HasDerivAt.fun_sum fun l _ => (h l).const_mul _
theorem lob_d (f s x) : HasDerivAt (lob 0 f s) (low 1 f s x) x := lc_d fun l => by
  --> ⊢ HasDerivAt (fun x => (nd 0 (LV f) (LZ f l + s)) x) ((nw 1 (LV f) (LZ f l + s)) x) x
  simp only [nd0 (LV_pos f)]; /-> ⊢ HasDerivAt (fun x => NN (LV f) (x - (LZ f l + s))) ((nw 1 (LV f) (LZ f l + s)) x) x -/ exact (NN_d ..).congr_deriv (by simp [nw, mon_ap]; /-> ⊢ -(2 * (x - (LZ f l + s))) / LV f * NN (LV f) (x - (LZ f l + s)) = -2 / LV f * ((x - (LZ f l + s)) * NN (LV f) (x - (LZ f l + s))) -/ ring)
theorem low_d (f s x) : HasDerivAt (low 1 f s) (lob 1 f s x) x := lc_d fun l => by
  --> ⊢ HasDerivAt (fun x => (nw 1 (LV f) (LZ f l + s)) x) ((nd 1 (LV f) (LZ f l + s)) x) x
  have := LV_pos f
  --> this : 0 < LV f
  simp [nw, nd, mon_ap]; /-> ⊢ HasDerivAt (fun x => -2 / LV f * ((x - (LZ f l + s)) * NN (LV f) (x - (LZ f l + s)))) (4 / LV f ^ 2 * ((x - (LZ f l + s)) ^ 2 * NN (LV f) (x - (LZ f l + s))) - 2 * LV f / LV f ^ 2 * NN (LV f) (x - (LZ f l + s))) x -/ exact ((((hasDerivAt_id' x).sub_const _).fun_mul (NN_d ..)).const_mul _).congr_deriv (by field_simp; /-> ⊢ -(2 * NN (LV f) (x - (LZ f l + s)) * (LV f + -(2 * (x - (LZ f l + s)) ^ 2))) = NN (LV f) (x - (LZ f l + s)) * ((x - (LZ f l + s)) ^ 2 * 4 - 2 * LV f) -/ ring)
theorem int_t3 (a b c : ℝ → ℝ) : ∫ x : Space, a (x 0) * b (x 1) * c (x 2) = (∫ x, a x) * (∫ x, b x) * ∫ x, c x := by
  rw [int3]; simpa [Fin.prod_univ_three] using integral_fintype_prod_volume_eq_prod ![a, b, c]
def t3 (a b c : Fn ℝ) : Fn Space := .mk (fun x => a (x 0) * b (x 1) * c (x 2))
  ⟨((a.p.bd.comp (by fun_prop)).mul (b.p.bd.comp (by fun_prop))).mul (c.p.bd.comp (by fun_prop)), by
    --> ⊢ Integrable (fun x => a (x.ofLp 0) * b (x.ofLp 1) * c (x.ofLp 2)) volume
    simpa [Fin.prod_univ_three, Function.comp_def] using (PiLp.volume_preserving_ofLp (Fin 3)).integrable_comp_of_integrable (Integrable.fintype_prod (f := fun i x => ![a, b, c] i x) fun i => (Fn.p _).i)⟩
@[simp] theorem t3_ap (a b c x) : t3 a b c x = a (x 0) * b (x 1) * c (x 2) := rfl
theorem ip_t3 (a b c d e f) : ip (t3 a b c) (t3 d e f) = ip a d * ip b e * ip c f := by
  simp only [ip_def, ← int_t3, t3_ap]; /-> ⊢ ∫ (x : Space), a (x.ofLp 0) * b (x.ofLp 1) * c (x.ofLp 2) * (d (x.ofLp 0) * e (x.ofLp 1) * f (x.ofLp 2)) = ∫ (x : Space), a (x.ofLp 0) * d (x.ofLp 0) * (b (x.ofLp 1) * e (x.ofLp 1)) * (c (x.ofLp 2) * f (x.ofLp 2)) -/ exact icongr fun x => by ring
theorem KF_t3 (l : 0 ≤ u) (a b c d e f) : KF (gk Space u) (t3 a b c) (t3 d e f) = KF (gk ℝ u) a d * KF (gk ℝ u) b e * KF (gk ℝ u) c f := by
  simp only [KF_ap]; rw [← int_t3]; refine icongr fun x => ?_
  --> x : Space
  --> ⊢ (∫ (y : Space), (gk Space u) (x, y) * (t3 d e f) y) * (t3 a b c) x = (∫ (y : ℝ), (gk ℝ u) (x.ofLp 0, y) * d y) * a (x.ofLp 0) * ((∫ (y : ℝ), (gk ℝ u) (x.ofLp 1, y) * e y) * b (x.ofLp 1)) * ((∫ (y : ℝ), (gk ℝ u) (x.ofLp 2, y) * f y) * c (x.ofLp 2))
  have : ∫ y, gk Space u (x, y) * t3 d e f y = (∫ y, gk ℝ u (x 0, y) * d y) * (∫ y, gk ℝ u (x 1, y) * e y) * ∫ y, gk ℝ u (x 2, y) * f y := by
    rw [← int_t3]; refine icongr fun y => ?_
    --> y : Space
    --> ⊢ (gk Space u) (x, y) * (t3 d e f) y = (gk ℝ u) (x.ofLp 0, y.ofLp 0) * d (y.ofLp 0) * ((gk ℝ u) (x.ofLp 1, y.ofLp 1) * e (y.ofLp 1)) * ((gk ℝ u) (x.ofLp 2, y.ofLp 2) * f (y.ofLp 2))
    simp only [gk_ap l, gk1_ap l, norm_sub_rev x, nsq, mul_add, Real.exp_add, t3_ap, PiLp.sub_apply]; /-> ⊢ rexp (-u * (y.ofLp 0 - x.ofLp 0) ^ 2) * rexp (-u * (y.ofLp 1 - x.ofLp 1) ^ 2) * rexp (-u * (y.ofLp 2 - x.ofLp 2) ^ 2) * (d (y.ofLp 0) * e (y.ofLp 1) * f (y.ofLp 2)) = rexp (-u * (y.ofLp 0 - x.ofLp 0) ^ 2) * d (y.ofLp 0) * (rexp (-u * (y.ofLp 1 - x.ofLp 1) ^ 2) * e (y.ofLp 1)) * (rexp (-u * (y.ofLp 2 - x.ofLp 2) ^ 2) * f (y.ofLp 2)) -/ ring
  rw [this, t3_ap]; /-> ⊢ ((… * ∫ (y : ℝ), (gk ℝ u) (x.ofLp 1, y) * e y) * ∫ (y : ℝ), (gk ℝ u) (x.ofLp 2, y) * f y) * (a (x.ofLp 0) * b (x.ofLp 1) * c (x.ofLp 2)) = (∫ (y : ℝ), (gk ℝ u) (x.ofLp 0, y) * d y) * a (x.ofLp 0) * … * … -/ ring
theorem hp_t3 (l : 0 ≤ u) (a b c d e f) : hp u (t3 a b c) (t3 d e f) = h1 u a d * h1 u b e * h1 u c f := by
  unfold hp h1; split_ifs; /-> h✝ : u = 0  ⊢ (ip (t3 a b c)) (t3 d e f) = (ip a) d * (ip b) e * (ip c) f -/ apply ip_t3
  --> h✝ : ¬u = 0
  --> ⊢ (((√(π * u))⁻¹ ^ 3 • KF (gk Space u⁻¹)) (t3 a b c)) (t3 d e f) = (((√(π * u))⁻¹ • KF (gk ℝ u⁻¹)) a) d * (((√(π * u))⁻¹ • KF (gk ℝ u⁻¹)) b) e * (((√(π * u))⁻¹ • KF (gk ℝ u⁻¹)) c) f
  simp only [LinearMap.smul_apply, smul_eq_mul, KF_t3 (inv_nonneg.2 l)]; /-> ⊢ (√(π * u))⁻¹ ^ 3 * (((KF (gk ℝ u⁻¹)) a) d * ((KF (gk ℝ u⁻¹)) b) e * ((KF (gk ℝ u⁻¹)) c) f) = (√(π * u))⁻¹ * ((KF (gk ℝ u⁻¹)) a) d * ((√(π * u))⁻¹ * ((KF (gk ℝ u⁻¹)) b) e) * ((√(π * u))⁻¹ * ((KF (gk ℝ u⁻¹)) c) f) -/ ring
theorem gau_t3 (l : 0 ≤ u) (p a b c) : ml (gau u p) (t3 a b c) = t3 (ml (g1 u (p 0)) a) (ml (g1 u (p 1)) b) (ml (g1 u (p 2)) c) := by
  ext x; simp only [ml_ap, gau_ap l, g1_ap l, nsq, mul_add, Real.exp_add, t3_ap, PiLp.sub_apply]; /-> x : Space  ⊢ rexp (-u * (x.ofLp 0 - p.ofLp 0) ^ 2) * rexp (-u * (x.ofLp 1 - p.ofLp 1) ^ 2) * rexp (-u * (x.ofLp 2 - p.ofLp 2) ^ 2) * (a (x.ofLp 0) * b (x.ofLp 1) * c (x.ofLp 2)) = rexp (-u * (x.ofLp 0 - p.ofLp 0) ^ 2) * a (x.ofLp 0) * (rexp (-u * (x.ofLp 1 - p.ofLp 1) ^ 2) * b (x.ofLp 1)) * (rexp (-u * (x.ofLp 2 - p.ofLp 2) ^ 2) * c (x.ofLp 2)) -/ ring
theorem pd_t3 {a a' : Fn ℝ} (h : ∀ x, HasDerivAt a (a' x) x) (b c) : HasPD 0 (t3 a b c) (t3 a' b c) ∧ HasPD 1 (t3 b a c) (t3 b a' c) ∧ HasPD 2 (t3 b c a) (t3 b c a') := by
  have k : ∀ x, HasDerivAt (fun t => a (x + t)) (a' x) 0 := fun x => HasDerivAt.comp_const_add x 0 (by simpa using h x)
  refine ⟨fun x => ?_, fun x => ?_, fun x => ?_⟩ <;> simp [ee]
  --> x : Space
  --> ⊢ HasDerivAt (fun t => a (x.ofLp 0 + t) * b (x.ofLp 1) * c (x.ofLp 2)) (a' (x.ofLp 0) * b (x.ofLp 1) * c (x.ofLp 2)) 0
  exacts [((k _).mul_const _).mul_const _, ((k _).const_mul _).mul_const _, (k _).const_mul _]
def d3 (u : ℕ → ℝ → Fn ℝ) (i : ℕ) (p : Space) : Fin 3 → Fn Space :=
  ![t3 (u (F i 0) (p 0)) (lob 0 (F i 1) (p 1)) (lob 0 (F i 2) (p 2)), t3 (lob 0 (F i 0) (p 0)) (u (F i 1) (p 1)) (lob 0 (F i 2) (p 2)), t3 (lob 0 (F i 0) (p 0)) (lob 0 (F i 1) (p 1)) (u (F i 2) (p 2))]
def bv (i : ℕ) (p : Space) : Fn Space := t3 (lob 0 (F i 0) (p 0)) (lob 0 (F i 1) (p 1)) (lob 0 (F i 2) (p 2))
theorem d3_pd {u w : ℕ → ℝ → Fn ℝ} (h : ∀ f s x, HasDerivAt (u f s) (w f s x) x) (i p d) : HasPD d (d3 u i p d) (d3 w i p d) := by
  fin_cases d; /-> ⊢ HasPD ((fun i => i) ⟨0, ⋯⟩) ⇑(d3 u i p ((fun i => i) ⟨0, ⋯⟩)) ⇑(d3 w i p ((fun i => i) ⟨0, ⋯⟩)) -/ exacts [(pd_t3 (h _ _) _ _).1, (pd_t3 (h _ _) _ _).2.1, (pd_t3 (h _ _) _ _).2.2]
def bs (i : ℕ) (p : Space) : V := .mk (bv i p) (d3 (low 1) i p) fun d => by
  --> ⊢ HasPD d ⇑(bv i p) ⇑(d3 (low 1) i p d)
  have := d3_pd lob_d i p d; /-> this : HasPD d ⇑(d3 (lob 0) i p d) ⇑(d3 (low 1) i p d) -/ fin_cases d <;> exact this
@[simp] theorem val_bs (i p) : val (bs i p) = bv i p := rfl
def bb (i : ℕ) (p : Space) : Fn Space := kB • bv i p - (1 / 2 : ℝ) • ∑ d, d3 (lob 1) i p d
theorem bb_ip (i p f) : ip (bb i p) (val f) = Bk kB (bs i p) f := by
  have : ∀ d, ip (der d (bs i p)) (der d f) = - ip (d3 (lob 1) i p d) (val f) := fun d =>
    ibp (d3_pd low_d i p d) (f.pd d) (Fn.p _).bd (Fn.p _).bd (Fn.p _) (Fn.p _)
  simp [bb, Bk_ap, Mf_ap, Wf_ap, this]; /-> ⊢ kB * (ip (bv i p)) (val f) - 2⁻¹ * ∑ c, (ip (d3 (lob 1) i p c)) (val f) = (-∑ c, (ip (d3 (lob 1) i p c)) (val f)) / 2 + kB * (ip (bv i p)) (val f) -/ ring
theorem Wf_bs (l : 0 ≤ a) (c i j p q) : Wf (gau a c) (bs i p) (bs j q) = W1 0 (F i 0) (F j 0) (p 0) (q 0) a (c 0) * W1 0 (F i 1) (F j 1) (p 1) (q 1) a (c 1) * W1 0 (F i 2) (F j 2) (p 2) (q 2) a (c 2) := by
  simp only [Wf_ap, val_bs, bv, gau_t3 l, ip_t3, ip_lob l]
theorem Mf_bs (l : 0 ≤ a) (c i j p q) : Mf (gau a c) (bs i p) (bs j q) = ms (W1 0 (F i 0) (F j 0) (p 0) (q 0) a (c 0)) (W1 0 (F i 1) (F j 1) (p 1) (q 1) a (c 1)) (W1 0 (F i 2) (F j 2) (p 2) (q 2) a (c 2))
    (W1 1 (F i 0) (F j 0) (p 0) (q 0) a (c 0)) (W1 1 (F i 1) (F j 1) (p 1) (q 1) a (c 1)) (W1 1 (F i 2) (F j 2) (p 2) (q 2) a (c 2)) := by
  simp [Mf_ap, bs, d3, Fin.sum_univ_three, gau_t3 l, ip_t3, ip_lob l, ip_low l, ms]; ring
theorem hp_tb (l : 0 ≤ u) (a b c j q) : hp u (t3 a b c) (bb j q) = cb1 (h1 u a (lob 0 (F j 0) (q 0))) (h1 u b (lob 0 (F j 1) (q 1))) (h1 u c (lob 0 (F j 2) (q 2)))
    (h1 u a (lob 1 (F j 0) (q 0))) (h1 u b (lob 1 (F j 1) (q 1))) (h1 u c (lob 1 (F j 2) (q 2))) := by
  simp [bb, bv, d3, Fin.sum_univ_three, hp_t3 l, cb1]; ring
theorem hp_bb (l : 0 ≤ u) (i j p q) : hp u (bb i p) (bb j q) = (let H := fun o (d : ℕ) (e : Fin 3) => H1 o (F i d) (F j d) (p e) (q e) u
    cb2 (H 0 0 0) (H 0 1 1) (H 0 2 2) (H 1 0 0) (H 1 1 1) (H 1 2 2) (H 2 0 0) (H 2 1 1) (H 2 2 2)) := by
  rw [bb.eq_1 i p]; simp [bv, d3, Fin.sum_univ_three, hp_tb l, h1_lob l, cb1, cb2]; ring
end
def box1 (a b : ℝ) : Fn ℝ := .mk ((Set.Ioc a b).indicator fun _ => 1) ⟨⟨measurable_const.indicator measurableSet_Ioc, 1, fun x => by unfold Set.indicator; /-> ⊢ |if x ∈ Set.Ioc a b then (fun x => 1) x else 0| ≤ 1 -/ split_ifs <;> simp⟩,
  (integrable_indicator_iff measurableSet_Ioc).2 (by simp)⟩
theorem box1_ap (a b x) : box1 a b x = if a < x ∧ x ≤ b then 1 else 0 := by simp [box1, Set.indicator]
theorem box_int {a b} (h : a ≤ b) {f g : ℝ → ℝ} (d : ∀ x, HasDerivAt f (g x) x) (c : Continuous g) : ∫ x, box1 a b x * g x = f b - f a := by
  rw [← intervalIntegral.integral_eq_sub_of_hasDerivAt (fun x _ => d x) (c.intervalIntegrable _ _), intervalIntegral.integral_of_le h, ← integral_indicator measurableSet_Ioc]
  --> ⊢ ∫ (x : ℝ), (box1 a b) x * g x = ∫ (x : ℝ), (Set.Ioc a b).indicator g x ∂volume
  exact icongr fun x => by simp [box1_ap, Set.indicator]
theorem FE_d {v} (h : 0 < v) {o} (k : o ≤ 1) (z x) : HasDerivAt (fun x => FE o v (x - z)) (ND o v (x - z)) x := by
  have i := (hasDerivAt_id' x).sub_const z
  --> i : HasDerivAt (fun x => x - z) 1 x
  interval_cases o <;> simp only [FE, ND, if_true, one_ne_zero, if_false]
  --> k : 0 ≤ 1  ⊢ HasDerivAt (fun x => erf ((x - z) / √v) / 2) (1 * NN v (x - z)) x
  · have := ((Continuous.integral_hasStrictDerivAt (f := fun t : ℝ => exp (-t ^ 2)) (by fun_prop) 0 _).hasDerivAt.comp x (i.div_const √v))
    --> this : HasDerivAt ((fun u => ∫ (x : ℝ) in 0..u, rexp (-x ^ 2)) ∘ fun x => (x - z) / √v) (rexp (-((x - z) / √v) ^ 2) * (1 / √v)) x
    refine ((this.const_mul (2 / √π)).div_const 2).congr_deriv ?_
    --> ⊢ 2 / √π * (rexp (-((x - z) / √v) ^ 2) * (1 / √v)) / 2 = 1 * NN v (x - z)
    rw [NN, Real.sqrt_mul' _ h.le, div_pow, Real.sq_sqrt h.le, sq, neg_div]; /-> ⊢ 2 / √π * (rexp (-((x - z) * (x - z) / v)) * (1 / √v)) / 2 = 1 * (rexp (-((x - z) * (x - z) / v)) / (√π * √v)) -/ ring
  --> k : 1 ≤ 1
  --> ⊢ HasDerivAt (fun x => -2 * (x - z) / v * NN v (x - z)) ((4 * (x - z) * (x - z) - 2 * v) / v ^ 2 * NN v (x - z)) x
  · exact (((i.const_mul _).div_const v).fun_mul (NN_d v z x)).congr_deriv (by field_simp; /-> ⊢ 2 * NN v (x - z) * (-v + 2 * (x - z) ^ 2) = NN v (x - z) * ((x - z) ^ 2 * 4 - 2 * v) -/ ring)
theorem box_nd {a b v} (l : a ≤ b) (h : 0 < v) {o} (k : o ≤ 1) (z) : ip (box1 a b) (nd o v z) = FE o v (b - z) - FE o v (a - z) := by
  simp only [ip_def, nd_ap h k]; /-> ⊢ ∫ (x : ℝ), (box1 a b) x * ND o v (x - z) = FE o v (b - z) - FE o v (a - z) -/ exact box_int l (FE_d h k z) (by unfold ND NN; /-> ⊢ Continuous fun x => (if o = 0 then 1 else if o = 1 then (4 * (x - z) * (x - z) - 2 * v) / v ^ 2 else (16 * (x - z) ^ 4 - 48 * (x - z) * (x - z) * v + 12 * v * v) / v ^ 4) * (rexp (-((x - z) * (x - z)) / v) / √(π * v)) -/ split_ifs <;> fun_prop)
theorem h1_box {a b c d s} (l : a ≤ b) (m : c ≤ d) (h : 0 ≤ s) : h1 s (box1 a b) (box1 c d) = FF s (b - c) - FF s (a - c) - FF s (b - d) + FF s (a - d) := by
  rcases h.eq_or_lt with rfl | h
  --> h : 0 ≤ 0
  --> ⊢ ((h1 0) (box1 a b)) (box1 c d) = FF 0 (b - c) - FF 0 (a - c) - FF 0 (b - d) + FF 0 (a - d)
  · simp only [h1, FF, if_true, ip_def]
    --> ⊢ ∫ (x : ℝ), (box1 a b) x * (box1 c d) x = |b - c| / 2 - |a - c| / 2 - |b - d| / 2 + |a - d| / 2
    rw [icongr (g := (Set.Ioc (max a c) (min b d)).indicator fun _ => 1) fun x => by simp only [box1_ap, Set.indicator, Set.mem_Ioc]; grind, integral_indicator measurableSet_Ioc]
    --> ⊢ ∫ (x : ℝ) in Set.Ioc (max a c) (min b d), 1 = |b - c| / 2 - |a - c| / 2 - |b - d| / 2 + |a - d| / 2
    simp; /-> ⊢ max (min b d - max a c) 0 = |b - c| / 2 - |a - c| / 2 - |b - d| / 2 + |a - d| / 2 -/ grind
  --> h : 0 < s
  have D : ∀ z x, HasDerivAt (fun x => FF s (x - z)) (FE 0 s (x - z)) x := fun z x => by
    --> z x : ℝ  ⊢ HasDerivAt (fun x => FF s (x - z)) (FE 0 s (x - z)) x
    convert! (((hasDerivAt_id' x).sub_const z).fun_mul (FE_d h zero_le_one z x)).fun_add ((NN_d s z x).const_mul (s / 2)) using 1
    --> ⊢ (fun x => FF s (x - z)) = fun i => (i - z) * FE 0 s (i - z) + s / 2 * NN s (i - z)
    · simp [FF, FE, h.ne', mul_div_assoc]
    --> ⊢ FE 0 s (x - z) = 1 * FE 0 s (x - z) + (x - z) * ND 0 s (x - z) + s / 2 * (-2 * (x - z) / s * NN s (x - z))
    · simp only [ND, if_true]; field_simp; /-> ⊢ FE 0 s (x - z) = FE 0 s (x - z) + (x - z) * NN s (x - z) + -((x - z) * NN s (x - z)) -/ ring
  have O : ∀ x y, FE 0 s (x - y) = - FE 0 s (y - x) := fun x y => by
    --> x y : ℝ  ⊢ FE 0 s (x - y) = -FE 0 s (y - x)
    have := intervalIntegral.integral_comp_neg (a := 0) (b := (x - y) / √s) fun t => exp (-t ^ 2)
    --> this : ∫ (x : ℝ) in 0..(x - y) / √s, rexp (-(-x) ^ 2) = ∫ (x : ℝ) in -((x - y) / √s)..-0, rexp (-x ^ 2)
    simp only [neg_sq, neg_zero, ← neg_div, neg_sub] at this
    --> this : ∫ (x : ℝ) in 0..(x - y) / √s, rexp (-x ^ 2) = ∫ (x : ℝ) in (y - x) / √s..0, rexp (-x ^ 2)
    simp only [FE, if_true, erf, this]; rw [intervalIntegral.integral_symm]; ring
  have C := fun z => continuous_iff_continuousAt.2 fun x => (FE_d h zero_le_one z x).continuousAt
  --> C : ∀ (z : ℝ), Continuous fun x => FE 0 s (x - z)
  rw [h1_ap h, icongr (g := fun x => box1 a b x * (FE 0 s (x - c) - FE 0 s (x - d))) fun x => by rw [ip_comm, box_nd m h zero_le_one, O d, O c]; /-> x : ℝ  ⊢ (box1 a b) x * (-FE 0 s (x - d) - -FE 0 s (x - c)) = (box1 a b) x * (FE 0 s (x - c) - FE 0 s (x - d)) -/ ring,
    box_int l (fun x => (D c x).fun_sub (D d x)) ((C c).sub (C d))]; /-> ⊢ FF s (b - c) - FF s (b - d) - (FF s (a - c) - FF s (a - d)) = … -/ ring

-- Left out here: 26 repetitive declarations (FF0, f_rad1, f_rad2, …, f_PS).
theorem f_vn [h : FF0] : (Numerics.«vn» ≤ Numerics.«gn») := h.h.2.2.2.2.2.2.2.2.2.2.2.2.2.2.2.2.2.2.2.2.2.2.2.2.2.1
theorem f_Q [h : FF0] : (((0 : ℝ) < Numerics.«gt») ∧ (((0 : ℝ) ≤ Numerics.«thp») ∧ (((((Numerics.«thp» + Numerics.«gt») + Numerics.«thU») + Numerics.«gth») ≤ ((1 : ℝ) - Numerics.«eN»)) ∧ (Numerics.psd Numerics.«gn» fun «i» «j» : ℕ => ((Numerics.«gQ» «i» «j») - (Numerics.«BQB» «i» «j»)))))) := h.h.2.2.2.2.2.2.2.2.2.2.2.2.2.2.2.2.2.2.2.2.2.2.2.2.2.2.1
theorem f_vq [h : FF0] : (∀ «i» : ℕ, «i» < (Numerics.«vn» + Numerics.«ln») → (∀ «j» : ℕ, «j» < (Numerics.«vn» + Numerics.«ln») → (∀ «d» : ℕ, «d» < (3 : ℕ) → (((Numerics.«vqa» (Numerics.«vqi» «d» «i» «j»)) = (Numerics.«F» (Numerics.«vF» «i») «d»)) ∧ (((Numerics.«vqb» (Numerics.«vqi» «d» «i» «j»)) = (Numerics.«F» (Numerics.«vF» «j») «d»)) ∧ (((Numerics.«vqd» (Numerics.«vqi» «d» «i» «j»)) = «d») ∧ (((Numerics.«vma» (Numerics.«vqi» «d» «i» «j»)) = (if («i» < Numerics.«vn») then (0 : ℕ) else (1 : ℕ))) ∧ ((Numerics.«vmb» (Numerics.«vqi» «d» «i» «j»)) = (if («j» < Numerics.«vn») then (0 : ℕ) else (1 : ℕ)))))))))) := h.h.2.2.2.2.2.2.2.2.2.2.2.2.2.2.2.2.2.2.2.2.2.2.2.2.2.2.2.1
theorem f_far [h : FF0] : (((0 : ℝ) < Numerics.«na») ∧ (((0 : ℝ) < Numerics.«fs») ∧ (((((1 : ℝ) + Numerics.«fs») * (Numerics.«re» (4 : ℕ))) ≤ Numerics.«thp») ∧ (((((1 : ℝ) + Numerics.«fs») * (Numerics.«r0» (4 : ℕ))) ≤ (Numerics.«thp» * Numerics.«kB»)) ∧ (((Numerics.«rn» (4 : ℕ)) = (0 : ℕ)) ∧ … (the rest restates the numerics in Lean)
theorem f_c1 [h : FF0] : ((Numerics.«rc» (3 : ℕ)) = (Numerics.«rc» (3 : ℕ))) := h.h.2.2.2.2.2.2.2.2.2.2.2.2.2.2.2.2.2.2.2.2.2.2.2.2.2.2.2.2.2.1
theorem f_L1 [h : FF0] : (((0 : ℝ) < Numerics.«l1t») ∧ (((0 : ℝ) < Numerics.«l1s») ∧ (((0 : ℝ) < Numerics.«l1sg») ∧ ((((((1 : ℝ) + ((1 : ℝ) / Numerics.«l1s»)) * (Numerics.«l1th» + Numerics.«l1t»)) + (((1 : ℝ) + ((1 : ℝ) / Numerics.«l1sg»)) * Numerics.«eJ1»)) ≤ Numerics.«thp») ∧ (Numerics.psd Numerics.«ln» fun «r» «s» : ℕ => ((Nat.cast (if («r» = «s») then (1 : ℕ) else (0 : ℕ)) : ℝ) - (((((2 : ℝ) + Numerics.«l1s») + ((1 : ℝ) / Numerics.«l1s»)) * (∑ «i» ∈ Finset.range Numerics.«ln», ((Numerics.«DL1» «r» «i») * (∑ «j» ∈ Finset.range Numerics.«ln», ((Numerics.«DL1» «s» «j») * (Numerics.«l1W» «i» «j»)))))) + ((((1 : ℝ) + ((1 : ℝ) / Numerics.«l1s»)) / Numerics.«l1t») * (∑ «a» ∈ Finset.range (3 : ℕ), (∑ «i» ∈ Finset.range Numerics.«ln», ((Numerics.«l1A» «r» «a» «i») * (Numerics.«l1GA» «s» «a» «i»)))))))))))) := h.h.2.2.2.2.2.2.2.2.2.2.2.2.2.2.2.2.2.2.2.2.2.2.2.2.2.2.2.2.2.2.1
theorem f_c2 [h : FF0] : ((Numerics.«rc» (7 : ℕ)) = (Numerics.«rc» (3 : ℕ))) := h.h.2.2.2.2.2.2.2.2.2.2.2.2.2.2.2.2.2.2.2.2.2.2.2.2.2.2.2.2.2.2.2.1
theorem f_L2 [h : FF0] : (((0 : ℝ) < Numerics.«l2t») ∧ (((0 : ℝ) < Numerics.«l2s») ∧ (((0 : ℝ) < Numerics.«l2sg») ∧ ((((((1 : ℝ) + ((1 : ℝ) / Numerics.«l2s»)) * (Numerics.«l2th» + Numerics.«l2t»)) + (((1 : ℝ) + ((1 : ℝ) / Numerics.«l2sg»)) * Numerics.«eJ2»)) ≤ Numerics.«thp») ∧ (Numerics.psd Numerics.«ln» fun «r» «s» : ℕ => ((Nat.cast (if («r» = «s») then (1 : ℕ) else (0 : ℕ)) : ℝ) - (((((2 : ℝ) + Numerics.«l2s») + ((1 : ℝ) / Numerics.«l2s»)) * (∑ «i» ∈ Finset.range Numerics.«ln», ((Numerics.«DL2» «r» «i») * (∑ «j» ∈ Finset.range Numerics.«ln», ((Numerics.«DL2» «s» «j») * (Numerics.«l2W» «i» «j»)))))) + ((((1 : ℝ) + ((1 : ℝ) / Numerics.«l2s»)) / Numerics.«l2t») * (∑ «a» ∈ Finset.range (3 : ℕ), (∑ «i» ∈ Finset.range Numerics.«ln», ((Numerics.«l2A» «r» «a» «i») * (Numerics.«l2GA» «s» «a» «i»)))))))))))) := h.h.2.2.2.2.2.2.2.2.2.2.2.2.2.2.2.2.2.2.2.2.2.2.2.2.2.2.2.2.2.2.2.2.1
theorem f_c3 [h : FF0] : ((Numerics.«rc» (8 : ℕ)) = (Numerics.«rc» (3 : ℕ))) := h.h.2.2.2.2.2.2.2.2.2.2.2.2.2.2.2.2.2.2.2.2.2.2.2.2.2.2.2.2.2.2.2.2.2.1
theorem f_L3 [h : FF0] : (((0 : ℝ) < Numerics.«l3t») ∧ (((0 : ℝ) < Numerics.«l3s») ∧ (((0 : ℝ) < Numerics.«l3sg») ∧ ((((((1 : ℝ) + ((1 : ℝ) / Numerics.«l3s»)) * (Numerics.«l3th» + Numerics.«l3t»)) + (((1 : ℝ) + ((1 : ℝ) / Numerics.«l3sg»)) * Numerics.«eJ3»)) ≤ Numerics.«thp») ∧ (Numerics.psd Numerics.«ln» fun «r» «s» : ℕ => ((Nat.cast (if («r» = «s») then (1 : ℕ) else (0 : ℕ)) : ℝ) - (((((2 : ℝ) + Numerics.«l3s») + ((1 : ℝ) / Numerics.«l3s»)) * (∑ «i» ∈ Finset.range Numerics.«ln», ((Numerics.«DL3» «r» «i») * (∑ «j» ∈ Finset.range Numerics.«ln», ((Numerics.«DL3» «s» «j») * (Numerics.«l3W» «i» «j»)))))) + ((((1 : ℝ) + ((1 : ℝ) / Numerics.«l3s»)) / Numerics.«l3t») * (∑ «a» ∈ Finset.range (3 : ℕ), (∑ «i» ∈ Finset.range Numerics.«ln», ((Numerics.«l3A» «r» «a» «i») * (Numerics.«l3GA» «s» «a» «i»)))))))))))) := h.h.2.2.2.2.2.2.2.2.2.2.2.2.2.2.2.2.2.2.2.2.2.2.2.2.2.2.2.2.2.2.2.2.2.2.1
theorem f_c4 [h : FF0] : ((Numerics.«rc» (9 : ℕ)) = (Numerics.«rc» (3 : ℕ))) := h.h.2.2.2.2.2.2.2.2.2.2.2.2.2.2.2.2.2.2.2.2.2.2.2.2.2.2.2.2.2.2.2.2.2.2.2.1

-- Left out here: 19 repetitive declarations (f_L4, f_n1ok, f_n2ok, …, f_up).
open scoped FourierTransform
def cpx (f : Fn Space) (x : Space) : ℂ := f x
theorem cx_i (f) : Integrable (cpx f) := f.p.i.ofReal
theorem cx_2 (f) : MemLp (cpx f) 2 := ((memLp_two_iff_integrable_sq f.p.i.1).2 (by simpa [sq] using (f.p.mul f.p).i)).ofReal
theorem ft_c {f : Space → ℂ} (h : Integrable f) : Continuous (𝓕 f) := VectorFourier.fourierIntegral_continuous Real.continuous_fourierChar continuous_inner h
theorem ft_ae (f) : (𝓕 (cx_2 f).toLp : Lp ℂ 2 (volume : Measure Space)) =ᵐ[volume] 𝓕 (cpx f) := by
  refine ae_eq_of_integral_contDiff_smul_eq ((Lp.memLp _).locallyIntegrable (by simp)) (ft_c (cx_i f)).locallyIntegrable fun g a b => ?_
  --> g : Space → ℝ;  a : ContDiff ℝ (↑⊤) g;  b : HasCompactSupport g
  --> ⊢ ∫ (x : Space), g x • ↑↑(𝓕 (MemLp.toLp (cpx f) ⋯)) x = ∫ (x : Space), g x • 𝓕 (cpx f) x
  let G : SchwartzMap Space ℂ := (b.comp_left (g := Complex.ofRealCLM) rfl).toSchwartzMap (by fun_prop)
  have h := congrArg (· G) (Lp.fourier_toTemperedDistribution_eq (cx_2 f).toLp)
  --> h : (𝓕 (Lp.toTemperedDistribution (MemLp.toLp (cpx f) ⋯))) G = (Lp.toTemperedDistribution (𝓕 (MemLp.toLp (cpx f) ⋯))) G
  simp only [TemperedDistribution.fourier_apply, Lp.toTemperedDistribution_apply] at h
  --> h : ∫ (x : Space), (𝓕 G) x • ↑↑(MemLp.toLp (cpx f) ⋯) x = ∫ (x : Space), G x • ↑↑(𝓕 (MemLp.toLp (cpx f) ⋯)) x
  have k := VectorFourier.integral_fourierIntegral_smul_eq_flip (L := innerₗ Space) (μ := volume) Real.continuous_fourierChar continuous_inner G.integrable (cx_i f)
  --> k : ∫ (ξ : Space), VectorFourier.fourierIntegral 𝐞 volume (innerₗ Space) (⇑G) ξ • cpx f ξ ∂volume = ∫ (x : Space), G x • VectorFourier.fourierIntegral 𝐞 volume (innerₗ Space).flip (cpx f) x
  rw [flip_innerₗ] at k
  --> k : … = ∫ (x : Space), G x • VectorFourier.fourierIntegral 𝐞 volume (innerₗ Space) (cpx f) x
  exact h.symm.trans ((integral_congr_ae ((cx_2 f).coeFn_toLp.mono fun x e => by rw [e]; rfl)).trans k)
def FP (f g : Fn Space) (k : Space) : ℝ := (inner ℂ (𝓕 (cpx f) k) (𝓕 (cpx g) k)).re
theorem planch (f g) : Integrable (FP f g) ∧ ∫ k, FP f g k = ip f g := by
  have e := (ft_ae f).comp₂ (inner ℂ) (ft_ae g)
  --> e : (fun x => inner ℂ (↑↑(𝓕 (MemLp.toLp (cpx f) ⋯)) x) (↑↑(𝓕 (MemLp.toLp (cpx g) ⋯)) x)) =ᵐ[volume] fun x => inner ℂ (𝓕 (cpx f) x) (𝓕 (cpx g) x)
  have i := (L2.integrable_inner _ _).congr e
  --> i : Integrable (fun x => inner ℂ (𝓕 (cpx f) x) (𝓕 (cpx g) x)) volume
  refine ⟨i.re, (integral_re i).trans ?_⟩
  --> ⊢ RCLike.re (∫ (x : Space), inner ℂ (𝓕 (cpx f) x) (𝓕 (cpx g) x)) = (ip f) g
  rw [← integral_congr_ae e, ← L2.inner_def, Lp.inner_fourier_eq, L2.inner_def, integral_congr_ae ((cx_2 f).coeFn_toLp.comp₂ (inner ℂ) (cx_2 g).coeFn_toLp)]
  --> ⊢ RCLike.re (∫ (a : Space), inner ℂ (cpx f a) (cpx g a)) = (ip f) g
  simp [cpx, ← Complex.ofReal_mul, integral_complex_ofReal, ip_def, mul_comm]
def cs (k : Space) : BF Space := .mk (fun x => Real.cos (-2 * π * inner ℝ x k)) ⟨by fun_prop, 1, fun _ => Real.abs_cos_le_one _⟩
def sn (k : Space) : BF Space := .mk (fun x => Real.sin (-2 * π * inner ℝ x k)) ⟨by fun_prop, 1, fun _ => Real.abs_sin_le_one _⟩
theorem ft_eq (f k) : 𝓕 (cpx f) k = In (ml (cs k) f) + In (ml (sn k) f) * Complex.I := by
  rw [Real.fourier_eq', In_def, In_def, ← integral_complex_ofReal, ← integral_complex_ofReal, ← integral_mul_const]
  --> ⊢ ∫ (v : Space), Complex.exp (↑(-2 * π * inner ℝ v k) * Complex.I) • cpx f v = (∫ (x : Space), ↑(((ml (cs k)) f) x)) + ∫ (a : Space), ↑(((ml (sn k)) f) a) * Complex.I
  refine Eq.trans ?_ (integral_add (cx_i _) ((cx_i _).mul_const _))
  --> ⊢ … = ∫ (a : Space), ↑(((ml (cs k)) f) a) + ↑(((ml (sn k)) f) a) * Complex.I
  congr 1; ext x; rw [Complex.exp_mul_I]; simp [cs, sn, cpx]; /-> x : Space  ⊢ (Complex.cos (2 * ↑π * ↑(inner ℝ x k)) + -(Complex.sin (2 * ↑π * ↑(inner ℝ x k)) * Complex.I)) * ↑(f x) = Complex.cos (2 * ↑π * ↑(inner ℝ x k)) * ↑(f x) + -(Complex.sin (2 * ↑π * ↑(inner ℝ x k)) * ↑(f x) * Complex.I) -/ ring
theorem FP_eq (f g k) : FP f g k = In (ml (cs k) f) * In (ml (cs k) g) + In (ml (sn k) f) * In (ml (sn k) g) := by
  simp [FP, ft_eq]; /-> ⊢ In ((ml (cs k)) g) * In ((ml (cs k)) f) + In ((ml (sn k)) g) * In ((ml (sn k)) f) = … -/ ring
theorem FP_der (f : V) (d k) : FP (der d f) (der d f) k = 4 * π ^ 2 * k d ^ 2 * FP (val f) (val f) k := by
  have l : ∀ x : Space, HasDerivAt (fun t : ℝ => -2 * π * inner ℝ (x + t • ee d) k) (-2 * π * k d) 0 := fun x =>
    HasDerivAt.const_mul _ (by simpa [inner_add_left, inner_smul_left, ee, EuclideanSpace.inner_single_left] using ((hasDerivAt_id' (0 : ℝ)).mul_const (k d)))
  have a : In (ml (cs k) (der d f)) = - In (ml ((2 * π * k d) • sn k) (val f)) :=
    ibp (f := cs k) (fun x => (l x).cos.congr_deriv (by simp [sn]; ring)) (f.pd d) (BF.p _) (BF.p ((2 * π * k d) • sn k)) (Fn.p _) (Fn.p _)
  have b : In (ml (sn k) (der d f)) = - In (ml ((-2 * π * k d) • cs k) (val f)) :=
    ibp (f := sn k) (fun x => (l x).sin.congr_deriv (by simp [cs]; ring)) (f.pd d) (BF.p _) (BF.p ((-2 * π * k d) • cs k)) (Fn.p _) (Fn.p _)
  simp [FP_eq, a, b]; /-> ⊢ 2 * π * k.ofLp d * In ((ml (sn k)) (val f)) * (2 * π * k.ofLp d * In ((ml (sn k)) (val f))) + 2 * π * k.ofLp d * In ((ml (cs k)) (val f)) * (2 * π * k.ofLp d * In ((ml (cs k)) (val f))) = 4 * π ^ 2 * k.ofLp d ^ 2 * (In ((ml (cs k)) (val f)) * In ((ml (cs k)) (val f)) + In ((ml (sn k)) (val f)) * In ((ml (sn k)) (val f))) -/ ring
theorem FP_heat {s} (h : 0 ≤ s) (f) : Integrable (fun k => exp (-(s * π ^ 2) * ‖k‖ ^ 2) * FP f f k) ∧ ∫ k, exp (-(s * π ^ 2) * ‖k‖ ^ 2) * FP f f k = hp s f f := by
  refine ⟨(bd_exp (by positivity) (by fun_prop)).imul (planch f f).1, ?_⟩
  --> ⊢ ∫ (k : Space), rexp (-(s * π ^ 2) * ‖k‖ ^ 2) * FP f f k = ((hp s) f) f
  rcases h.eq_or_lt with rfl | h; /-> h : 0 ≤ 0  ⊢ ∫ (k : Space), rexp (-(0 * π ^ 2) * ‖k‖ ^ 2) * FP f f k = ((hp 0) f) f -/ simp [(planch f f).2]
  --> h : 0 < s
  have b0 : 0 < s * π ^ 2 := by positivity
  let g0 : Fn ℝ := .mk _ (nice_xe 0 b0); let g := t3 g0 g0 g0
  have eg : ∀ k, g k = exp (-(s * π ^ 2) * ‖k‖ ^ 2) := fun k => by simp only [g, g0, t3_ap, Fn.mk_ap, nsq, mul_add, Real.exp_add]; /-> k : Space  ⊢ k.ofLp 0 ^ 0 * rexp (-(s * π ^ 2) * k.ofLp 0 ^ 2) * (k.ofLp 1 ^ 0 * rexp (-(s * π ^ 2) * k.ofLp 1 ^ 2)) * (k.ofLp 2 ^ 0 * rexp (-(s * π ^ 2) * k.ofLp 2 ^ 2)) = rexp (-(s * π ^ 2) * k.ofLp 0 ^ 2) * rexp (-(s * π ^ 2) * k.ofLp 1 ^ 2) * rexp (-(s * π ^ 2) * k.ofLp 2 ^ 2) -/ ring
  have G : ∀ x, In (ml (cs x) g) = (√(π * s))⁻¹ ^ 3 * exp (-s⁻¹ * ‖x‖ ^ 2) := fun x => by
    --> x : Space  ⊢ In ((ml (cs x)) g) = (√(π * s))⁻¹ ^ 3 * rexp (-s⁻¹ * ‖x‖ ^ 2)
    have e : cpx g = fun k => Complex.exp (-((s * π ^ 2 : ℝ) : ℂ) * ‖k‖ ^ 2) := by ext k; /-> k : Space  ⊢ cpx g k = Complex.exp (-↑(s * π ^ 2) * ↑‖k‖ ^ 2) -/ simp [cpx, eg]
    have := ft_eq g x; rw [e, fourier_gaussian_innerProductSpace (by exact b0)] at this
    --> this : (↑π / ↑(s * π ^ 2)) ^ (↑(Module.finrank ℝ Space) / 2) * Complex.exp (-↑π ^ 2 * ↑‖x‖ ^ 2 / ↑(s * π ^ 2)) = ↑(In ((ml (cs x)) g)) + ↑(In ((ml (sn x)) g)) * Complex.I
    have r : (√(π * s))⁻¹ ^ 3 = (π / (s * π ^ 2)) ^ (3 / 2 : ℝ) := by
      rw [← Real.sqrt_inv, Real.sqrt_eq_rpow, ← Real.rpow_natCast, ← Real.rpow_mul (by positivity)]; congr 1; field_simp; /-> ⊢ 1 / 2 * ↑3 = 3 / 2 -/ norm_num
    have t : -s⁻¹ * ‖x‖ ^ 2 = -π ^ 2 * ‖x‖ ^ 2 / (s * π ^ 2) := by field_simp
    have q : (((√(π * s))⁻¹ ^ 3 * exp (-s⁻¹ * ‖x‖ ^ 2) : ℝ) : ℂ) = _ := Eq.trans (by rw [r, t, Complex.ofReal_mul, Complex.ofReal_cpow (by positivity)]; simp) this
    --> q : ↑((√(π * s))⁻¹ ^ 3 * rexp (-s⁻¹ * ‖x‖ ^ 2)) = ↑(In ((ml (cs x)) g)) + ↑(In ((ml (sn x)) g)) * Complex.I
    have q := congrArg Complex.re q; rw [Complex.ofReal_re] at q; rw [q]; /-> q : (√(π * s))⁻¹ ^ 3 * rexp (-s⁻¹ * ‖x‖ ^ 2) = (↑(In ((ml (cs x)) g)) + ↑(In ((ml (sn x)) g)) * Complex.I).re  ⊢ In ((ml (cs x)) g) = (↑(In ((ml (cs x)) g)) + ↑(In ((ml (sn x)) g)) * Complex.I).re -/ simp
  have P : ∀ k, FP f f k = ∫ p : Space × Space, cs (p.1 - p.2) k * tp f f p := fun k => by
    --> k : Space  ⊢ FP f f k = ∫ (p : Space × Space), (cs (p.1 - p.2)) k * (tp f f) p
    have m : ∀ a b : Fn Space, In a * In b = In (tp a b) := fun a b => (integral_prod_mul _ _).symm
    rw [FP_eq, m, m, ← map_add]; /-> ⊢ In (tp ((ml (cs k)) f) ((ml (cs k)) f) + tp ((ml (sn k)) f) ((ml (sn k)) f)) = … -/ exact icongr fun p => by simp [cs, sn, inner_sub_right, mul_sub, Real.cos_add, Real.cos_sub, real_inner_comm k]; /-> p : Space × Space  ⊢ Real.cos (2 * π * inner ℝ k p.1) * f p.1 * (Real.cos (2 * π * inner ℝ k p.2) * f p.2) + Real.sin (2 * π * inner ℝ k p.1) * f p.1 * (Real.sin (2 * π * inner ℝ k p.2) * f p.2) = (Real.cos (2 * π * inner ℝ k p.1) * Real.cos (2 * π * inner ℝ k p.2) + Real.sin (2 * π * inner ℝ k p.1) * Real.sin (2 * π * inner ℝ k p.2)) * (f p.1 * f p.2) -/ ring
  simp only [← eg, P, ← integral_const_mul]
  --> ⊢ ∫ (k : Space) (a : Space × Space), g k * ((cs (a.1 - a.2)) k * (tp f f) a) = ((hp s) f) f
  rw [integral_integral_swap]
  --> ⊢ ∫ (y : Space × Space) (x : Space), g x * ((cs (y.1 - y.2)) x * (tp f f) y) = ((hp s) f) f
  · simp only [hp, h.ne', if_false, LinearMap.smul_apply, KF_In, In_def, smul_eq_mul, ← integral_const_mul]
    --> ⊢ … = ∫ (a : Space × Space), (√(π * s))⁻¹ ^ 3 * ((ml (gk Space s⁻¹)) (tp f f)) a
    refine icongr fun p => ?_
    --> p : Space × Space
    --> ⊢ ∫ (x : Space), g x * ((cs (p.1 - p.2)) x * (tp f f) p) = (√(π * s))⁻¹ ^ 3 * ((ml (gk Space s⁻¹)) (tp f f)) p
    rw [ml_ap, gk_ap (inv_pos.2 h).le, ← mul_assoc, ← G, In_def, ← integral_mul_const]; /-> ⊢ … = ∫ (a : Space), ((ml (cs (p.1 - p.2))) g) a * (tp f f) p -/ exact icongr fun k => by simp only [ml_ap]; /-> k : Space  ⊢ g k * ((cs (p.1 - p.2)) k * (tp f f) p) = (cs (p.1 - p.2)) k * g k * (tp f f) p -/ ring
  --> ⊢ Integrable (Function.uncurry fun k a => g k * ((cs (a.1 - a.2)) k * (tp f f) a)) (volume.prod volume)
  · have : Bd fun q : Space × Space × Space => cs (q.2.1 - q.2.2) q.1 := ⟨by simp only [cs, BF.mk_ap]; fun_prop, 1, fun _ => Real.abs_cos_le_one _⟩
    exact (this.imul (g.p.i.mul_prod (tp f f).p.i)).congr (ae_of_all _ fun q => mul_left_comm _ _ _)
def Gam (q : ℕ) : Fn Space →ₗ[ℝ] Fn Space →ₗ[ℝ] ℝ := ∑ h ∈ range (hn q), hw q h • hp (hs q h)
theorem Gam_ap (q f g) : Gam q f g = ∑ h ∈ range (hn q), hw q h * hp (hs q h) f g := by simp [Gam]
@[simp] theorem hs_nn (q h) : 0 ≤ hs q h := abs_nonneg _
theorem Gam_comm (q f g) : Gam q f g = Gam q g f := by simp only [Gam_ap, hp_comm (hs_nn _ _) f]
variable [FF0]
theorem hG_ge {q} (h : q < 2) {t} (t0 : 0 ≤ t) : 1 ≤ hG q t * (t / 2 + hk q) := by
  obtain ⟨k0, n0, s0, A, B⟩ := f_gam.2.2 q h
  --> k0 : 0 < hk q;  n0 : 0 < hn q;  s0 : hs q 0 = 0;  A : 1 ≤ hw q 0 * ((rexp (20000 / 1000) - 1) / 200)
  --> B : ∀ i < 20000, 1 ≤ hG q ((rexp (↑(i + 1) / 1000) - 1) / 100) * ((rexp (↑i / 1000) - 1) / 200 + hk q)
  have w : ∀ j, 0 ≤ hw q j := fun j => abs_nonneg _
  have g0 : hw q 0 ≤ hG q t := le_trans (by simp [s0]) (single_le_sum (f := fun j => hw q j * exp (-hs q j * t / 4)) (fun j _ => mul_nonneg (w j) (by positivity)) (mem_range.2 n0))
  have g1 := (w 0).trans g0
  --> g1 : 0 ≤ hG q t
  by_contra c
  --> c : ¬1 ≤ hG q t * (t / 2 + hk q)  ⊢ False
  have : ∀ i : ℕ, i ≤ 20000 → (exp (i / 1000) - 1) / 100 ≤ t := by
    intro i; induction i with
    --> ⊢ 0 ≤ 20000 → (rexp (↑0 / 1000) - 1) / 100 ≤ t
    | zero => simpa
    | succ i ih =>
      --> i : ℕ;  ih : i ≤ 20000 → (rexp (↑i / 1000) - 1) / 100 ≤ t
      --> ⊢ i + 1 ≤ 20000 → (rexp (↑(i + 1) / 1000) - 1) / 100 ≤ t
      intro l; have := ih (by omega); by_contra! m
      --> l : i + 1 ≤ 20000;  this : (rexp (↑i / 1000) - 1) / 100 ≤ t
      --> m : t < (rexp (↑(i + 1) / 1000) - 1) / 100  ⊢ False
      have e := Real.one_le_exp (x := i / 1000) (by positivity)
      --> e : 1 ≤ rexp (↑i / 1000)
      refine c ((B i l).trans (mul_le_mul (sum_le_sum fun j _ => ?_) (by linarith) (by linarith) g1))
      --> j : ℕ;  x✝ : j ∈ range (hn q)
      --> ⊢ hw q j * rexp (-hs q j * ((rexp (↑(i + 1) / 1000) - 1) / 100) / 4) ≤ hw q j * rexp (-hs q j * t / 4)
      have := w j; have := hs_nn q j; simp only [neg_mul]; /-> this✝ : 0 ≤ hw q j;  this : 0 ≤ hs q j  ⊢ hw q j * rexp (-(hs q j * ((rexp (↑(i + 1) / 1000) - 1) / 100)) / 4) ≤ hw q j * rexp (-(hs q j * t) / 4) -/ gcongr
  have := this _ le_rfl; push_cast at this A
  --> this : (rexp (20000 / 1000) - 1) / 100 ≤ t
  exact c (A.trans (mul_le_mul_of_nonneg g0 (by linarith) (w 0) (by positivity)))
theorem master {q} (h : q < 2) (z f) : 2 * ip z (val f) ≤ Gam q z z + Bk (hk q) f f := by
  let S : Submodule ℝ ((Space → ℝ) × ℝ) := ⟨⟨⟨{p | Integrable p.1 ∧ ∫ x, p.1 x = p.2}, fun a b => ⟨a.1.add b.1, (integral_add a.1 b.1).trans (congrArg₂ _ a.2 b.2)⟩⟩, by simp⟩,
    fun c _ a => ⟨by exact a.1.const_mul c, (integral_const_mul c _).trans (congrArg _ a.2)⟩⟩
  have P : ∀ f g, (FP f g, ip f g) ∈ S := planch
  have H : ∀ j, (fun k => exp (-(hs q j * π ^ 2) * ‖k‖ ^ 2) * FP z z k, hp (hs q j) z z) ∈ S := fun j => FP_heat (hs_nn q j) z
  have := (S.add_mem (S.add_mem (S.sum_mem (t := range (hn q)) fun j _ => S.smul_mem (hw q j) (H j)) (S.smul_mem (-2) (P z (val f))))
    (S.add_mem (S.smul_mem (hk q) (P (val f) (val f))) (S.smul_mem (1 / 2) (S.sum_mem (t := univ) fun d _ => P (der d f) (der d f))))).2
  have := (integral_nonneg fun k => ?_).trans_eq this
  --> this : 0 ≤ (∑ i ∈ range (hn q), hw q i • (fun k => rexp (-(hs q i * π ^ 2) * ‖k‖ ^ 2) * FP z z k, ((hp (hs q i)) z) z) + -2 • (FP z (val f), (ip z) (val f)) + (hk q • (FP (val f) (val f), (ip (val f)) (val f)) + (1 / 2) • ∑ i, (FP ((der i) f) ((der i) f), (ip ((der i) f)) ((der i) f)))).2
  · simp [Prod.snd_sum] at this; simp only [Gam_ap, Bk_ap, Mf_ap, Wf_ap, ml_one]; /-> this : 0 ≤ ∑ x ∈ range (hn q), hw q x * ((hp (hs q x)) z) z + -(2 * (ip z) (val f)) + (hk q * (ip (val f)) (val f) + 2⁻¹ * ∑ x, (ip ((der x) f)) ((der x) f))  ⊢ 2 * (ip z) (val f) ≤ ∑ h ∈ range (hn q), hw q h * ((hp (hs q h)) z) z + ((∑ x, (ip ((der x) f)) ((der x) f)) / 2 + hk q * (ip (val f)) (val f)) -/ linarith
  --> k : Space
  --> ⊢ 0 k ≤ (∑ i ∈ range (hn q), hw q i • (fun k => rexp (-(hs q i * π ^ 2) * ‖k‖ ^ 2) * FP z z k, ((hp (hs q i)) z) z) + -2 • (FP z (val f), (ip z) (val f)) + (hk q • (FP (val f) (val f), (ip (val f)) (val f)) + (1 / 2) • ∑ i, (FP ((der i) f) ((der i) f), (ip ((der i) f)) ((der i) f)))).1 k
  clear this
  have G := hG_ge h (t := 4 * π ^ 2 * ‖k‖ ^ 2) (by positivity)
  --> G : 1 ≤ hG q (4 * π ^ 2 * ‖k‖ ^ 2) * (4 * π ^ 2 * ‖k‖ ^ 2 / 2 + hk q)
  have k0 := (f_gam.2.2 q h).1
  --> k0 : 0 < hk q
  have Y : ∀ g m : ℝ, 1 ≤ g * m → 0 < m → ∀ a b : ℝ, 2 * a * b ≤ g * a ^ 2 + m * b ^ 2 := fun g m h m0 a b =>
    le_of_mul_le_mul_left (by linear_combination a ^ 2 * h + sq_nonneg (a - m * b)) m0
  have Y := Y _ _ G (by positivity)
  --> Y : ∀ (a b : ℝ), 2 * a * b ≤ hG q (4 * π ^ 2 * ‖k‖ ^ 2) * a ^ 2 + (4 * π ^ 2 * ‖k‖ ^ 2 / 2 + hk q) * b ^ 2
  simp only [Prod.fst_add, Prod.fst_sum, Prod.smul_fst, Pi.add_apply, Finset.sum_apply, Pi.smul_apply, smul_eq_mul, Pi.zero_apply, FP_der]
  --> ⊢ 0 ≤ ∑ x ∈ range (hn q), hw q x * (rexp (-(hs q x * π ^ 2) * ‖k‖ ^ 2) * FP z z k) + -2 * FP z (val f) k + (hk q * FP (val f) (val f) k + 1 / 2 * ∑ x, 4 * π ^ 2 * k.ofLp x ^ 2 * FP (val f) (val f) k)
  rw [rcongr (g := fun j => hw q j * exp (-hs q j * (4 * π ^ 2 * ‖k‖ ^ 2) / 4) * FP z z k) fun j _ => by ring_nf, ← sum_mul, ← hG]
  --> ⊢ 0 ≤ hG q (4 * π ^ 2 * ‖k‖ ^ 2) * FP z z k + -2 * FP z (val f) k + …
  simp only [FP_eq, Fin.sum_univ_three, nsq] at Y ⊢
  --> Y : ∀ (a b : ℝ), 2 * a * b ≤ hG q (4 * π ^ 2 * (k.ofLp 0 ^ 2 + k.ofLp 1 ^ 2 + k.ofLp 2 ^ 2)) * a ^ 2 + (4 * π ^ 2 * (k.ofLp 0 ^ 2 + k.ofLp 1 ^ 2 + k.ofLp 2 ^ 2) / 2 + hk q) * b ^ 2
  --> ⊢ (long)
  linarith [Y (In (ml (cs k) z)) (In (ml (cs k) (val f))), Y (In (ml (sn k) z)) (In (ml (sn k) (val f)))]
theorem master_t {q} (h : q < 2) {t : ℝ} (t0 : 0 < t) (z f) : 2 * ip z (val f) ≤ Gam q z z / t + t * Bk (hk q) f f := by
  have := master h z (t • f); simp at this; field_simp; /-> this : 2 * (t * (ip z) (val f)) ≤ ((Gam q) z) z + t * (t * ((Bk (hk q)) f) f)  ⊢ 2 * (ip z) (val f) * t ≤ ((Gam q) z) z + t ^ 2 * ((Bk (hk q)) f) f -/ linarith

end Numerics
end
noncomputable section namespace Numerics set_option autoImplicit false set_option maxHeartbeats 800000 set_option maxRecDepth 10000 open MeasureTheory Finset Filter Topology open Real (exp) open scoped Real 
section
variable {α β : Type} [MeasureSpace α] [MeasureSpace β] {μ : Measure α} {ν : Measure β} [IsProbabilityMeasure μ] [IsProbabilityMeasure ν]
theorem Bd.fi {f : α → ℝ} (h : Bd f) : Integrable f μ := let ⟨C, c⟩ := h.b; .of_bound h.m.aestronglyMeasurable C (ae_of_all _ c)
theorem Bd.sq {f : α → ℝ} (h : Bd f) : Bd fun x => f x ^ 2 := (h.mul h).congr fun _ => pow_two _
theorem Bd.av {f : α × β → ℝ} (h : Bd f) : Bd fun x => ∫ y, f (x, y) ∂ν :=
  ⟨h.m.stronglyMeasurable.integral_prod_right'.measurable, h.b.imp fun C c x => by simpa using norm_integral_le_of_norm_le_const (μ := ν) (f := fun y => f (x, y)) (ae_of_all _ fun y => c (x, y))⟩
theorem var_eq {f : α → ℝ} (h : Bd f) : ∫ x, (f x - ∫ y, f y ∂μ) ^ 2 ∂μ = ∫ x, f x ^ 2 ∂μ - (∫ x, f x ∂μ) ^ 2 := by
  rw [← ProbabilityTheory.variance_eq_integral h.m.aemeasurable, ProbabilityTheory.variance_eq_sub ((memLp_two_iff_integrable_sq h.m.aestronglyMeasurable).2 h.sq.fi)]; /-> ⊢ ∫ (x : α), (f ^ 2) x ∂μ - (∫ (x : α), f x ∂μ) ^ 2 = ∫ (x : α), f x ^ 2 ∂μ - (∫ (x : α), f x ∂μ) ^ 2 -/ rfl
def PIq (μ : Measure α) (f g : α → ℝ) : Prop := ∫ x, f x ^ 2 ∂μ - (∫ x, f x ∂μ) ^ 2 ≤ ∫ x, g x ∂μ
theorem PIq.prod {f g h : α × β → ℝ} (a : Bd f) (b : Bd g) (c : Bd h) (A : ∀ y, PIq μ (fun x => f (x, y)) fun x => g (x, y)) (B : ∀ x, PIq ν (fun y => f (x, y)) fun y => h (x, y)) :
    PIq (μ.prod ν) f fun p => g p + h p := by
  unfold PIq at *
  --> A : ∀ (y : β), ∫ (x : α), (fun x => f (x, y)) x ^ 2 ∂μ - (∫ (x : α), (fun x => f (x, y)) x ∂μ) ^ 2 ≤ ∫ (x : α), (fun x => g (x, y)) x ∂μ
  --> B : ∀ (x : α), ∫ (x_1 : β), (fun y => f (x, y)) x_1 ^ 2 ∂ν - (∫ (x_1 : β), (fun y => f (x, y)) x_1 ∂ν) ^ 2 ≤ ∫ (x_1 : β), (fun y => h (x, y)) x_1 ∂ν
  --> ⊢ ∫ (x : α × β), f x ^ 2 ∂μ.prod ν - (∫ (x : α × β), f x ∂μ.prod ν) ^ 2 ≤ ∫ (x : α × β), (fun p => g p + h p) x ∂μ.prod ν
  have m : Bd fun y => ∫ x, f (x, y) ∂μ := (a.comp measurable_swap).av
  have d := a.sub (m.comp measurable_snd)
  --> d : Bd fun x => f x - ∫ (x_1 : α), f (x_1, x.2) ∂μ
  have e1 := integral_mono (μ := μ) (a.sq.av.sub a.av.sq).fi c.av.fi B
  --> e1 : ∫ (x : α), ∫ (y : β), f (x, y) ^ 2 ∂ν - (∫ (y : β), f (x, y) ∂ν) ^ 2 ∂μ ≤ ∫ (x : α), ∫ (y : β), h (x, y) ∂ν ∂μ
  rw [integral_sub a.sq.av.fi a.av.sq.fi] at e1
  --> e1 : ∫ (a : α), ∫ (y : β), f (a, y) ^ 2 ∂ν ∂μ - ∫ (a : α), (∫ (y : β), f (a, y) ∂ν) ^ 2 ∂μ ≤ …
  have e2 : ∫ p, (f p - ∫ x, f (x, p.2) ∂μ) ^ 2 ∂μ.prod ν ≤ ∫ p, g p ∂μ.prod ν := by
    rw [integral_prod_symm _ d.sq.fi, integral_prod_symm _ b.fi]
    --> ⊢ ∫ (y : β), ∫ (x : α), (f (x, y) - ∫ (x_1 : α), f (x_1, (x, y).2) ∂μ) ^ 2 ∂μ ∂ν ≤ ∫ (y : β), ∫ (x : α), g (x, y) ∂μ ∂ν
    exact integral_mono (d.sq.comp measurable_swap).av.fi (b.comp measurable_swap).av.fi fun y => (var_eq (a.comp measurable_prodMk_right)).trans_le (A y)
  have e3 : ∫ x, (∫ y, f (x, y) ∂ν - ∫ x, ∫ y, f (x, y) ∂ν ∂μ) ^ 2 ∂μ ≤ ∫ p, (f p - ∫ x, f (x, p.2) ∂μ) ^ 2 ∂μ.prod ν := by
    rw [integral_prod _ d.sq.fi]; refine integral_mono (a.av.sub (.const _)).sq.fi d.sq.av.fi fun x => ?_
    --> x : α  ⊢ … ≤ ∫ (y : β), (f (x, y) - ∫ (x_1 : α), f (x_1, (x, y).2) ∂μ) ^ 2 ∂ν
    have := (integral_nonneg fun _ => sq_nonneg _).trans_eq (var_eq (μ := ν) (d.comp (measurable_prodMk_left (x := x))))
    --> this : 0 ≤ ∫ (x_1 : β), (f (x, x_1) - ∫ (x_2 : α), f (x_2, (x, x_1).2) ∂μ) ^ 2 ∂ν - (∫ (x_1 : β), f (x, x_1) - ∫ (x_2 : α), f (x_2, (x, x_1).2) ∂μ ∂ν) ^ 2
    dsimp only at this ⊢
    --> this : 0 ≤ ∫ (x_1 : β), (f (x, x_1) - ∫ (x : α), f (x, x_1) ∂μ) ^ 2 ∂ν - (∫ (x_1 : β), f (x, x_1) - ∫ (x : α), f (x, x_1) ∂μ ∂ν) ^ 2
    --> ⊢ … ≤ ∫ (y : β), (f (x, y) - ∫ (x : α), f (x, y) ∂μ) ^ 2 ∂ν
    rw [integral_sub (a.comp measurable_prodMk_left).fi m.fi, ← integral_prod_symm _ a.fi, integral_prod _ a.fi] at this; /-> this : 0 ≤ … - (∫ (a : β), f (x, a) ∂ν - ∫ (x : α), ∫ (y : β), f (x, y) ∂ν ∂μ) ^ 2 -/ linarith
  rw [var_eq a.av] at e3
  --> e3 : ∫ (x : α), (∫ (y : β), f (x, y) ∂ν) ^ 2 ∂μ - (∫ (x : α), ∫ (y : β), f (x, y) ∂ν ∂μ) ^ 2 ≤ …
  rw [integral_add b.fi c.fi, integral_prod _ a.fi, integral_prod _ a.sq.fi, integral_prod _ c.fi]; /-> ⊢ ∫ (x : α), ∫ (y : β), f (x, y) ^ 2 ∂ν ∂μ - (∫ (x : α), ∫ (y : β), f (x, y) ∂ν ∂μ) ^ 2 ≤ ∫ (a : α × β), g a ∂μ.prod ν + ∫ (x : α), ∫ (y : β), h (x, y) ∂ν ∂μ -/ linarith
end
def uf (a b : ℝ) : Measure ℝ := ENNReal.ofReal (b - a)⁻¹ • volume.restrict (Set.Ioc a b)
theorem uf_p {a b} (h : a < b) : IsProbabilityMeasure (uf a b) := ⟨by
  have := sub_pos.2 h; rw [uf, Measure.smul_apply, Measure.restrict_apply_univ, Real.volume_Ioc, smul_eq_mul, ← ENNReal.ofReal_mul (by positivity), inv_mul_cancel₀ this.ne']; simp⟩
theorem poin1 {a b} (h : a < b) {f g : ℝ → ℝ} (d : ∀ x, HasDerivAt f (g x) x) (bf : Bd f) (bg : Bd g) : PIq (uf a b) f fun x => ((b - a) / 3.14) ^ 2 * g x ^ 2 := by
  have := uf_p h; have L := sub_pos.2 h
  --> this : IsProbabilityMeasure (uf a b);  L : 0 < b - a
  have I : ∀ f : ℝ → ℝ, ∫ x, f x ∂uf a b = (b - a)⁻¹ * ∫ x in a..b, f x := fun f => by
    --> d : ∀ (x : ℝ), HasDerivAt f✝ (g x) x;  bf : Bd f✝
    --> ⊢ ∫ (x : ℝ), f x ∂uf a b = (b - a)⁻¹ * ∫ (x : ℝ) in a..b, f x
    rw [uf, integral_smul_measure, ENNReal.toReal_ofReal (by positivity), intervalIntegral.integral_of_le h.le]; /-> ⊢ (b - a)⁻¹ • ∫ (x : ℝ) in Set.Ioc a b, f x ∂volume = (b - a)⁻¹ * ∫ (x : ℝ) in Set.Ioc a b, f x ∂volume -/ rfl
  rw [PIq, ← var_eq bf, ← sub_nonpos, ← integral_sub (bf.sub (.const _)).sq.fi ((Bd.const _).mul bg.sq).fi]
  --> ⊢ ∫ (a_1 : ℝ), (f a_1 - ∫ (y : ℝ), f y ∂uf a b) ^ 2 - ((b - a) / 3.14) ^ 2 * g a_1 ^ 2 ∂uf a b ≤ 0
  have z : ∫ x, (f x - ∫ y, f y ∂uf a b) ∂uf a b = 0 := by rw [integral_sub bf.fi (Bd.const _).fi]; /-> ⊢ ∫ (a : ℝ), f a ∂uf a b - ∫ (a_1 : ℝ), ∫ (y : ℝ), f y ∂uf a b ∂uf a b = 0 -/ simp
  generalize ∫ y, f y ∂uf a b = m at *
  --> m : ℝ;  z : ∫ (x : ℝ), f x - m ∂uf a b = 0
  --> ⊢ ∫ (a_1 : ℝ), (f a_1 - m) ^ 2 - ((b - a) / 3.14) ^ 2 * g a_1 ^ 2 ∂uf a b ≤ 0
  rw [I] at z ⊢; replace z := (mul_eq_zero.1 z).resolve_left (by positivity)
  --> z : ∫ (x : ℝ) in a..b, f x - m = 0
  --> ⊢ (b - a)⁻¹ * ∫ (x : ℝ) in a..b, (f x - m) ^ 2 - ((b - a) / 3.14) ^ 2 * g x ^ 2 ≤ 0
  refine mul_nonpos_of_nonneg_of_nonpos (by positivity) ?_
  --> ⊢ ∫ (x : ℝ) in a..b, (f x - m) ^ 2 - ((b - a) / 3.14) ^ 2 * g x ^ 2 ≤ 0
  have c : Continuous fun x => f x - m := (continuous_iff_continuousAt.2 fun x => (d x).continuousAt).sub continuous_const
  obtain ⟨k, k0, hk⟩ : ∃ k : ℝ, 0 < k ∧ k * (b - a) = 3.14 := ⟨3.14 / (b - a), by positivity, by field_simp⟩
  rw [show (b - a) / 3.14 = k⁻¹ by rw [← hk]; /-> ⊢ (b - a) / (k * (b - a)) = k⁻¹ -/ field_simp]
  --> ⊢ ∫ (x : ℝ) in a..b, (f x - m) ^ 2 - k⁻¹ ^ 2 * g x ^ 2 ≤ 0
  have C : ∀ x ∈ Set.Icc a b, Real.cos (k * (x - (a + b) / 2)) ≠ 0 := fun x hx =>
    (Real.cos_pos_of_mem_Ioo ⟨by nlinarith [Real.pi_gt_d2, hx.1], by nlinarith [Real.pi_gt_d2, hx.2]⟩).ne'
  have D := fun x (hx : x ∈ Set.Icc a b) =>
    let u := (c.integral_hasStrictDerivAt a x).hasDerivAt
    ((u.fun_pow 2).fun_mul (((Real.hasDerivAt_tan (x := k * (x - (a + b) / 2)) (C x hx)).congr_deriv (g' := 1 + Real.tan (k * (x - (a + b) / 2)) ^ 2) (by rw [← Real.inv_one_add_tan_sq (C x hx)]; simp) |>.comp x (((hasDerivAt_id' x).sub_const _).const_mul k)).const_mul k)).fun_add ((u.fun_mul ((d x).sub_const m)).const_mul 2)
  refine (intervalIntegral.integral_le_sub_of_hasDeriv_right_of_le h.le (fun x hx => (D x hx).continuousAt.continuousWithinAt) (fun x hx => (D x (Set.Ioo_subset_Icc_self hx)).hasDerivWithinAt) ?_ fun x _ => ?_).trans (by simp only [z]; /-> ⊢ 0 ^ 2 * (k * (Real.tan ∘ fun y => k * (y - (a + b) / 2)) b) + 2 * (0 * (f b - m)) - ((∫ (x : ℝ) in a..a, f x - m) ^ 2 * (k * (Real.tan ∘ fun y => k * (y - (a + b) / 2)) a) + 2 * ((∫ (x : ℝ) in a..a, f x - m) * (f a - m))) ≤ 0 -/ simp)
  --> ⊢ IntegrableOn (fun x => (f x - m) ^ 2 - k⁻¹ ^ 2 * g x ^ 2) (Set.Icc a b) volume
  · have B := (bf.sub (.const m)).sq.sub ((Bd.const (k⁻¹ ^ 2)).mul bg.sq); obtain ⟨C, c⟩ := B.b
    --> B : Bd fun x => (f x - m) ^ 2 - k⁻¹ ^ 2 * g x ^ 2;  C : ℝ
    --> c : ∀ (x : ℝ), |(f x - m) ^ 2 - k⁻¹ ^ 2 * g x ^ 2| ≤ C
    exact Integrable.of_bound B.m.aestronglyMeasurable C (ae_of_all _ c)
  --> x : ℝ;  x✝ : x ∈ Set.Ioo a b
  --> ⊢ (f x - m) ^ 2 - k⁻¹ ^ 2 * g x ^ 2 ≤ ↑2 * (∫ (x : ℝ) in a..x, f x - m) ^ (2 - 1) * (f x - m) * (k * (Real.tan ∘ fun y => k * (y - (a + b) / 2)) x) + (∫ (x : ℝ) in a..x, f x - m) ^ 2 * (k * ((1 + Real.tan (k * (x - (a + b) / 2)) ^ 2) * (k * 1))) + 2 * ((f x - m) * (f x - m) + (∫ (x : ℝ) in a..x, f x - m) * g x)
  · simp only [Function.comp_apply]; generalize ∫ x in a..x, f x - m = u; generalize Real.tan _ = t
    --> u t : ℝ
    --> ⊢ (f x - m) ^ 2 - k⁻¹ ^ 2 * g x ^ 2 ≤ ↑2 * u ^ (2 - 1) * (f x - m) * (k * t) + u ^ 2 * (k * ((1 + t ^ 2) * (k * 1))) + 2 * ((f x - m) * (f x - m) + u * g x)
    linear_combination (norm := skip) sq_nonneg (f x - m + u * k * t) + sq_nonneg (k * u + g x / k)
    --> ⊢ (f x - m) ^ 2 - k⁻¹ ^ 2 * g x ^ 2 + ((f x - m + u * k * t) ^ 2 + (k * u + g x / k) ^ 2) - (… + (0 + 0)) ≤ 0
    apply le_of_eq; norm_num; field_simp; /-> ⊢ (f x - m) ^ 2 * k ^ 2 - g x ^ 2 + (k ^ 2 * (f x - m + k * u * t) ^ 2 + (k ^ 2 * u + g x) ^ 2) - k ^ 2 * (k * u * ((f x - m) * t * 2 + k * u * (1 + t ^ 2)) + 2 * ((f x - m) ^ 2 + g x * u)) = k ^ 2 * 0 -/ ring
def v3 (p : ℝ × ℝ × ℝ) : Space := !₂[p.1, p.2.1, p.2.2]
theorem v3_mp : ∃ e : (ℝ × ℝ × ℝ) ≃ᵐ Space, ⇑e = v3 ∧ MeasurePreserving e :=
  ⟨(((MeasurableEquiv.refl ℝ).prodCongr MeasurableEquiv.finTwoArrow.symm).trans (MeasurableEquiv.piFinSuccAbove (fun _ : Fin 3 => ℝ) 0).symm).trans (MeasurableEquiv.toLp 2 _),
    by ext p i; fin_cases i <;> rfl, (PiLp.volume_preserving_toLp _).comp ((volume_preserving_piFinSuccAbove (fun _ : Fin 3 => ℝ) 0).symm.comp ((MeasurePreserving.id volume).prod (volume_preserving_finTwoArrow ℝ).symm))⟩
def box (l h : ℕ → ℝ) : Fn Space := t3 (box1 (l 0) (h 0)) (box1 (l 1) (h 1)) (box1 (l 2) (h 2))
theorem box_01 (l h x) : box l h x = 0 ∧ ¬(∀ d : Fin 3, l d < x d ∧ x d ≤ h d) ∨ box l h x = 1 ∧ ∀ d : Fin 3, l d < x d ∧ x d ≤ h d := by
  simp only [box, t3_ap, box1_ap, Fin.forall_fin_succ]; simp; grind
theorem box_nn (l h x) : 0 ≤ box l h x := by rcases box_01 l h x with a | a <;> simp [a.1]
theorem poin {l h : ℕ → ℝ} (o : ∀ d < 3, l d < h d) {W t : ℝ} (W0 : 0 < W) (ht : ∀ d < 3, W * ((h d - l d) / 3.14) ^ 2 ≤ t / 2) (f : V) :
    W * Wf (box l h).b f f ≤ W * ip (box l h) (val f) ^ 2 / (∏ d ∈ range 3, (h d - l d)) + t * Mf (box l h).b f f := by
  have o0 := o 0 (by omega); have o1 := o 1 (by omega); have o2 := o 2 (by omega)
  --> o0 : l 0 < h 0;  o1 : l 1 < h 1;  o2 : l 2 < h 2
  have := uf_p o0; have := uf_p o1; have := uf_p o2; have := sub_pos.2 o0; have := sub_pos.2 o1; have := sub_pos.2 o2
  --> this✝⁴ : IsProbabilityMeasure (uf (l 0) (h 0));  this✝³ : IsProbabilityMeasure (uf (l 1) (h 1))
  --> this✝² : IsProbabilityMeasure (uf (l 2) (h 2));  this✝¹ : 0 < h 0 - l 0;  this✝ : 0 < h 1 - l 1
  --> this : 0 < h 2 - l 2
  obtain ⟨e, he, mp⟩ := v3_mp
  --> e : ℝ × ℝ × ℝ ≃ᵐ Space;  he : ⇑e = v3;  mp : MeasurePreserving (⇑e) volume volume
  have B : ∀ g : Fn Space, Bd fun p => g (v3 p) := fun g => g.p.bd.comp (he ▸ e.measurable)
  have G := fun (d : Fin 3) (i : ℕ) => (Bd.const (((h i - l i) / 3.14) ^ 2)).mul (B (der d f)).sq
  --> G : ∀ (d : Fin 3) (i : ℕ), Bd fun x => ((h i - l i) / 3.14) ^ 2 * ((der d) f) (v3 x) ^ 2
  have D : ∀ d (γ : ℝ → Space), (∀ s t, γ t = γ s + (t - s) • ee d) → ∀ s, HasDerivAt (fun t => val f (γ t)) (der d f (γ s)) s := fun d γ k s => by
    --> d : Fin 3;  γ : ℝ → Space;  k : ∀ (s t : ℝ), γ t = γ s + (t - s) • ee d;  s : ℝ
    --> ⊢ HasDerivAt (fun t => (val f) (γ t)) (((der d) f) (γ s)) s
    have := HasDerivAt.comp_sub_const s s (f := fun t : ℝ => val f (γ s + t • ee d)) (by rw [sub_self]; /-> ⊢ HasDerivAt (fun t => (val f) (γ s + t • ee d)) ?m.345 0 -/ exact f.pd d (γ s))
    --> this : HasDerivAt (fun x => (val f) (γ s + (x - s) • ee d)) (((der d) f) (γ s)) s
    simpa only [← k] using this
  have P : PIq ((uf (l 0) (h 0)).prod ((uf (l 1) (h 1)).prod (uf (l 2) (h 2)))) _ _ := PIq.prod (B (val f)) (G 0 0) ((G 1 1).add (G 2 2))
    (fun y => poin1 o0 (D 0 (fun x => v3 (x, y)) fun s t => by ext i; fin_cases i <;> simp [v3, ee]) ((B _).comp (by fun_prop)) ((B _).comp (by fun_prop))) fun x =>
    PIq.prod ((B _).comp measurable_prodMk_left) ((G 1 1).comp measurable_prodMk_left) ((G 2 2).comp measurable_prodMk_left)
      (fun z => poin1 o1 (D 1 (fun y => v3 (x, y, z)) fun s t => by ext i; fin_cases i <;> simp [v3, ee]) ((B _).comp (by fun_prop)) ((B _).comp (by fun_prop)))
      (fun y => poin1 o2 (D 2 (fun z => v3 (x, y, z)) fun s t => by ext i; fin_cases i <;> simp [v3, ee]) ((B _).comp (by fun_prop)) ((B _).comp (by fun_prop)))
  --> P : PIq ((uf (l 0) (h 0)).prod ((uf (l 1) (h 1)).prod (uf (l 2) (h 2)))) (fun p => (val f) (v3 p)) fun p => ((h 0 - l 0) / 3.14) ^ 2 * ((der 0) f) (v3 p) ^ 2 + (((h 1 - l 1) / 3.14) ^ 2 * ((der 1) f) (v3 p) ^ 2 + ((h 2 - l 2) / 3.14) ^ 2 * ((der 2) f) (v3 p) ^ 2)
  have I : ∀ g : Fn Space, ∫ p, g (v3 p) ∂(uf (l 0) (h 0)).prod ((uf (l 1) (h 1)).prod (uf (l 2) (h 2))) = ip (box l h) g / ∏ d ∈ range 3, (h d - l d) := fun g => by
    --> g : Fn Space
    --> ⊢ ∫ (p : ℝ × ℝ × ℝ), g (v3 p) ∂(uf (l 0) (h 0)).prod ((uf (l 1) (h 1)).prod (uf (l 2) (h 2))) = (ip (box l h)) g / ∏ d ∈ range 3, (h d - l d)
    simp only [uf, Measure.prod_smul_left, Measure.prod_smul_right, integral_smul_measure, Measure.prod_restrict]
    --> ⊢ (ENNReal.ofReal (h 2 - l 2)⁻¹).toReal • (ENNReal.ofReal (h 1 - l 1)⁻¹).toReal • (ENNReal.ofReal (h 0 - l 0)⁻¹).toReal • ∫ (p : ℝ × ℝ × ℝ) in Set.Ioc (l 0) (h 0) ×ˢ Set.Ioc (l 1) (h 1) ×ˢ Set.Ioc (l 2) (h 2), g (v3 p) ∂volume.prod (volume.prod volume) = …
    rw [← integral_indicator (measurableSet_Ioc.prod (measurableSet_Ioc.prod measurableSet_Ioc)), ip_def, ← mp.integral_comp', he,
      show (Set.Ioc (l 0) (h 0) ×ˢ Set.Ioc (l 1) (h 1) ×ˢ Set.Ioc (l 2) (h 2)).indicator (fun p => g (v3 p)) = fun p => box l h (v3 p) * g (v3 p) by
        ext p; change _ = box1 _ _ p.1 * box1 _ _ p.2.1 * box1 _ _ p.2.2 * _; simp only [box1_ap, Set.indicator, Set.mem_prod, Set.mem_Ioc]; clear * -; /-> this : IsProbabilityMeasure (uf (l 2) (h 2));  p : ℝ × ℝ × ℝ  ⊢ (if (l 0 < p.1 ∧ p.1 ≤ h 0) ∧ (l 1 < p.2.1 ∧ p.2.1 ≤ h 1) ∧ l 2 < p.2.2 ∧ p.2.2 ≤ h 2 then g (v3 p) else 0) = (((if l 0 < p.1 ∧ p.1 ≤ h 0 then 1 else 0) * if l 1 < p.2.1 ∧ p.2.1 ≤ h 1 then 1 else 0) * if l 2 < p.2.2 ∧ p.2.2 ≤ h 2 then 1 else 0) * g (v3 p) -/ grind]
    --> ⊢ … • … • … • ∫ (x : ℝ × ℝ × ℝ), (fun p => (box l h) (v3 p) * g (v3 p)) x ∂volume.prod (volume.prod volume) = (∫ (x : ℝ × ℝ × ℝ), (box l h) (v3 x) * g (v3 x) ∂volume) / ∏ d ∈ range 3, (h d - l d)
    repeat rw [ENNReal.toReal_ofReal (by positivity)]
    --> ⊢ (h 2 - l 2)⁻¹ • (h 1 - l 1)⁻¹ • (h 0 - l 0)⁻¹ • … = …
    simp only [Measure.volume_eq_prod, prod_range_succ, prod_range_zero, smul_eq_mul]; /-> ⊢ (h 2 - l 2)⁻¹ * ((h 1 - l 1)⁻¹ * ((h 0 - l 0)⁻¹ * ∫ (x : ℝ × ℝ × ℝ), (box l h) (v3 x) * g (v3 x) ∂volume.prod (volume.prod volume))) = (∫ (x : ℝ × ℝ × ℝ), (box l h) (v3 x) * g (v3 x) ∂volume.prod (volume.prod volume)) / (1 * (h 0 - l 0) * (h 1 - l 1) * (h 2 - l 2)) -/ field_simp
  have v : 0 < ∏ d ∈ range 3, (h d - l d) := prod_pos fun d m => sub_pos.2 (o d (mem_range.1 m))
  have a := I (pm (val f) (val f)); have b := I (∑ d : Fin 3, ((h d - l d) / 3.14) ^ 2 • pm (der d f) (der d f))
  --> a : ∫ (p : ℝ × ℝ × ℝ), (pm (val f) (val f)) (v3 p) ∂(uf (l 0) (h 0)).prod ((uf (l 1) (h 1)).prod (uf (l 2) (h 2))) = (ip (box l h)) (pm (val f) (val f)) / ∏ d ∈ range 3, (h d - l d)
  --> b : ∫ (p : ℝ × ℝ × ℝ), (∑ d, ((h ↑d - l ↑d) / 3.14) ^ 2 • pm ((der d) f) ((der d) f)) (v3 p) ∂(uf (l 0) (h 0)).prod ((uf (l 1) (h 1)).prod (uf (l 2) (h 2))) = (ip (box l h)) (∑ d, ((h ↑d - l ↑d) / 3.14) ^ 2 • pm ((der d) f) ((der d) f)) / ∏ d ∈ range 3, (h d - l d)
  have w : ∀ g, ip (box l h) (pm g g) = ip (ml (box l h).b g) g := fun g => icongr fun x => (mul_assoc _ _ _).symm
  simp only [Fin.sum_univ_three, pm_ap, Fn.add_ap, Fn.smul_ap, ← sq, add_assoc, map_add, map_smul, w, Fin.val_zero, Fin.val_one, Fin.val_two, smul_eq_mul] at a b
  --> a : ∫ (p : ℝ × ℝ × ℝ), (val f) (v3 p) ^ 2 ∂… = (ip ((ml (box l h).b) (val f))) (val f) / ∏ d ∈ range 3, (h d - l d)
  rw [PIq, a, b, I] at P; generalize ∏ d ∈ range 3, (h d - l d) = u at v P ⊢
  --> u : ℝ;  v : 0 < u
  --> P : (ip ((ml (box l h).b) (val f))) (val f) / u - ((ip (box l h)) (val f) / u) ^ 2 ≤ (((h 0 - l 0) / 3.14) ^ 2 * (ip ((ml (box l h).b) ((der 0) f))) ((der 0) f) + (((h 1 - l 1) / 3.14) ^ 2 * (ip ((ml (box l h).b) ((der 1) f))) ((der 1) f) + ((h 2 - l 2) / 3.14) ^ 2 * (ip ((ml (box l h).b) ((der 2) f))) ((der 2) f))) / u
  --> ⊢ W * ((Wf (box l h).b) f) f ≤ W * (ip (box l h)) (val f) ^ 2 / u + t * ((Mf (box l h).b) f) f
  have N := fun d : Fin 3 => mul_le_mul_of_nonneg_right (ht d d.2) (show 0 ≤ ip (ml (box l h).b (der d f)) (der d f) by simpa using ip_mono 0 (box l h).b (box_nn l h) (der d f))
  --> N : ∀ (d : Fin 3), W * ((h ↑d - l ↑d) / 3.14) ^ 2 * (ip ((ml (box l h).b) ((der d) f))) ((der d) f) ≤ t / 2 * (ip ((ml (box l h).b) ((der d) f))) ((der d) f)
  have N := sum_le_sum (s := univ) fun d _ => N d
  --> N : ∑ i, W * ((h ↑i - l ↑i) / 3.14) ^ 2 * (ip ((ml (box l h).b) ((der i) f))) ((der i) f) ≤ ∑ i, t / 2 * (ip ((ml (box l h).b) ((der i) f))) ((der i) f)
  simp only [Wf_ap, Mf_ap, Fin.sum_univ_three, Fin.val_zero, Fin.val_one, Fin.val_two] at N ⊢
  --> N : W * ((h 0 - l 0) / 3.14) ^ 2 * (ip ((ml (box l h).b) ((der 0) f))) ((der 0) f) + W * ((h 1 - l 1) / 3.14) ^ 2 * (ip ((ml (box l h).b) ((der 1) f))) ((der 1) f) + W * ((h 2 - l 2) / 3.14) ^ 2 * (ip ((ml (box l h).b) ((der 2) f))) ((der 2) f) ≤ t / 2 * (ip ((ml (box l h).b) ((der 0) f))) ((der 0) f) + t / 2 * (ip ((ml (box l h).b) ((der 1) f))) ((der 1) f) + t / 2 * (ip ((ml (box l h).b) ((der 2) f))) ((der 2) f)
  --> ⊢ W * (ip ((ml (box l h).b) (val f))) (val f) ≤ W * (ip (box l h)) (val f) ^ 2 / u + t * (((ip ((ml (box l h).b) ((der 0) f))) ((der 0) f) + (ip ((ml (box l h).b) ((der 1) f))) ((der 1) f) + (ip ((ml (box l h).b) ((der 2) f))) ((der 2) f)) / 2)
  linear_combination (norm := skip) N + (W * u) * P
  apply le_of_eq; field_simp; ring
theorem box_split {co : ℕ → ℕ → ℝ} {lp hp la ha lb hb : ℕ → ℕ} {s} (A : ∀ d < 3, co d (la d) < co d (ha d)) (B : ∀ d < 3, co d (lb d) < co d (hb d))
    (H : s < 3 ∧ ∀ d < 3, la d = lp d ∧ hb d = hp d ∧ (d = s ∧ ha d = lb d ∨ d ≠ s ∧ ha d = hp d ∧ lb d = lp d)) (x) :
    box (fun d => co d (lp d)) (fun d => co d (hp d)) x = box (fun d => co d (la d)) (fun d => co d (ha d)) x + box (fun d => co d (lb d)) (fun d => co d (hb d)) x := by
  obtain ⟨s3, H⟩ := H
  --> s3 : s < 3
  --> H : ∀ d < 3, la d = lp d ∧ hb d = hp d ∧ (d = s ∧ ha d = lb d ∨ d ≠ s ∧ ha d = hp d ∧ lb d = lp d)
  have a : ∀ y, box1 (co s (lp s)) (co s (hp s)) y = box1 (co s (la s)) (co s (ha s)) y + box1 (co s (lb s)) (co s (hb s)) y := fun y => by
    --> y : ℝ
    --> ⊢ (box1 (co s (lp s)) (co s (hp s))) y = (box1 (co s (la s)) (co s (ha s))) y + (box1 (co s (lb s)) (co s (hb s))) y
    have := H s s3; have := A s s3; have := B s s3; simp only [box1_ap]; clear A B H; /-> this✝¹ : la s = lp s ∧ hb s = hp s ∧ (s = s ∧ ha s = lb s ∨ s ≠ s ∧ ha s = hp s ∧ lb s = lp s);  this✝ : co s (la s) < co s (ha s);  this : co s (lb s) < co s (hb s)  ⊢ (if co s (lp s) < y ∧ y ≤ co s (hp s) then 1 else 0) = (if co s (la s) < y ∧ y ≤ co s (ha s) then 1 else 0) + if co s (lb s) < y ∧ y ≤ co s (hb s) then 1 else 0 -/ grind
  have b : ∀ d < 3, d ≠ s → la d = lp d ∧ hb d = hp d ∧ ha d = hp d ∧ lb d = lp d := fun d l n => by have := H d l; /-> d : ℕ;  l : d < 3;  n : d ≠ s;  this : la d = lp d ∧ hb d = hp d ∧ (d = s ∧ ha d = lb d ∨ d ≠ s ∧ ha d = hp d ∧ lb d = lp d)  ⊢ la d = lp d ∧ hb d = hp d ∧ ha d = hp d ∧ lb d = lp d -/ tauto
  have b0 := b 0; have b1 := b 1; have b2 := b 2
  --> b0 : 0 < 3 → 0 ≠ s → la 0 = lp 0 ∧ hb 0 = hp 0 ∧ ha 0 = hp 0 ∧ lb 0 = lp 0
  --> b1 : 1 < 3 → 1 ≠ s → la 1 = lp 1 ∧ hb 1 = hp 1 ∧ ha 1 = hp 1 ∧ lb 1 = lp 1
  --> b2 : 2 < 3 → 2 ≠ s → la 2 = lp 2 ∧ hb 2 = hp 2 ∧ ha 2 = hp 2 ∧ lb 2 = lp 2
  simp only [box, t3_ap]; interval_cases s <;> rw [a] <;> simp [b0, b1, b2] <;> ring
theorem tree_sum {nt} {p q : ℕ → ℕ} (f : ℕ → ℝ) (A : ∀ b < 2 * nt + 1, p b < 2 * nt + 1 ∧ q (p b) = b) (B : ∀ k < nt, f (nt + 1 + k) = f (p (2 * k + 1)) + f (p (2 * k + 2))) :
    ∑ b ∈ range (nt + 1), f b = f (p 0) := by
  have inj : Set.InjOn p (range (2 * nt + 1)) := fun a x b y e => by rw [← (A a (mem_range.1 x)).2, e, (A b (mem_range.1 y)).2]
  have e := sum_image (f := f) inj
  --> e : ∑ x ∈ image p (range (2 * nt + 1)), f x = ∑ x ∈ range (2 * nt + 1), f (p x)
  rw [eq_of_subset_of_card_le (s := image p _) (t := range (2 * nt + 1)) (image_subset_iff.2 fun a x => mem_range.2 (A a (mem_range.1 x)).1) (card_image_of_injOn inj).ge] at e
  --> e : ∑ x ∈ range (2 * nt + 1), f x = ∑ x ∈ range (2 * nt + 1), f (p x)
  have : ∀ n, ∑ b ∈ range (2 * n + 1), f (p b) = f (p 0) + ∑ k ∈ range n, (f (p (2 * k + 1)) + f (p (2 * k + 2))) := fun n => by
    --> n : ℕ
    --> ⊢ ∑ b ∈ range (2 * n + 1), f (p b) = f (p 0) + ∑ k ∈ range n, (f (p (2 * k + 1)) + f (p (2 * k + 2)))
    induction n with
    --> ⊢ ∑ b ∈ range (2 * 0 + 1), f (p b) = f (p 0) + ∑ k ∈ range 0, (f (p (2 * k + 1)) + f (p (2 * k + 2)))
    | zero => simp
    --> ih : ∑ b ∈ range (2 * n + 1), f (p b) = f (p 0) + ∑ k ∈ range n, (f (p (2 * k + 1)) + f (p (2 * k + 2)))
    --> ⊢ ∑ b ∈ range (2 * (n + 1) + 1), f (p b) = f (p 0) + ∑ k ∈ range (n + 1), …
    | succ n ih => rw [show 2 * (n + 1) + 1 = 2 * n + 1 + 1 + 1 by ring, sum_range_succ, sum_range_succ, ih, sum_range_succ]; /-> ⊢ f (p 0) + ∑ k ∈ range n, … + f (p (2 * n + 1)) + f (p (2 * n + 2)) = f (p 0) + (∑ x ∈ range n, (f (p (2 * x + 1)) + f (p (2 * x + 2))) + (f (p (2 * n + 1)) + f (p (2 * n + 2)))) -/ ring
  rw [this, ← rcongr B, show 2 * nt + 1 = nt + 1 + nt by ring, sum_range_add] at e; /-> e : ∑ x ∈ range (nt + 1), f x + ∑ x ∈ range nt, f (nt + 1 + x) = f (p 0) + ∑ i ∈ range nt, f (nt + 1 + i) -/ linarith
theorem ub_le {w a t : ℝ} {p x} (h : 0 ≤ a) (l : t ≤ ‖x - p‖ ^ 2) : w * gau a p x ≤ ub w a t := by
  unfold ub; split_ifs with e; /-> e : a = 0  ⊢ w * (gau a p) x ≤ w -/ simp [e]
  --> e : ¬a = 0  ⊢ w * (gau a p) x ≤ max (w * rexp (-a * t)) 0
  rw [gau_ap h]; rcases le_total 0 w with k | k
  --> k : 0 ≤ w  ⊢ w * rexp (-a * ‖x - p‖ ^ 2) ≤ max (w * rexp (-a * t)) 0
  · refine le_max_of_le_left ?_; simp only [neg_mul]; /-> ⊢ w * rexp (-(a * ‖x - p‖ ^ 2)) ≤ w * rexp (-(a * t)) -/ gcongr
  --> k : w ≤ 0  ⊢ w * rexp (-a * ‖x - p‖ ^ 2) ≤ max (w * rexp (-a * t)) 0
  · exact le_max_of_le_right (mul_nonpos_of_nonpos_of_nonneg k (by positivity))
theorem sum_cut {m n} (h : m ≤ n) (f : ℕ → ℝ) : ∑ b ∈ range m, f b = ∑ b ∈ range n, if b < m then f b else 0 := by
  rw [← sum_filter]; congr 1; ext; simp; omega

end Numerics
end
noncomputable section namespace Numerics set_option autoImplicit false set_option maxHeartbeats 800000 set_option maxRecDepth 10000 open MeasureTheory Finset Filter Topology open Real (exp) open scoped Real 
theorem xe_le (t : ℝ) : t * exp (-t) ≤ 1 := by
  rw [Real.exp_neg, mul_inv_le_iff₀ (by positivity)]; linarith [Real.add_one_le_exp t]
theorem barta_field {b δ : ℝ} (hb : 0 ≤ b) (hd : 0 < δ) (p : Space) : ∃ f g : Fin 3 → BF Space, (∀ d, HasPD d (f d) (g d)) ∧ ∀ x,
    ∑ d, f d x ^ 2 ≤ exp (-b * ‖x - p‖ ^ 2) ^ 2 ∧ 2 * (exp (-b * ‖x - p‖ ^ 2) / √(‖x - p‖ ^ 2 + δ) - b * ‖x - p‖ * exp (-b * ‖x - p‖ ^ 2)) ≤ ∑ d, g d x := by
  let ρ := fun x : Space => √(‖x - p‖ ^ 2 + δ); let e := fun x : Space => exp (-b * ‖x - p‖ ^ 2)
  have r0 : ∀ x, 0 < ρ x := fun x => by positivity
  have r1 : ∀ x, ‖x - p‖ ≤ ρ x := fun x => Real.le_sqrt_of_sq_le (by linarith)
  have r2 : ∀ (x : Space) d, |x d - p d| ≤ ‖x - p‖ := fun x d => PiLp.norm_apply_le (x - p) d
  have b1 : Bd e := bd_exp hb (by fun_prop)
  have b2 : ∀ d, Bd fun x : Space => (x d - p d) / ρ x := fun d => ⟨by fun_prop, 1, fun x => by rw [abs_div, abs_of_pos (r0 x), div_le_one (r0 x)]; /-> d : Fin 3;  x : Space  ⊢ |x.ofLp d - p.ofLp d| ≤ ρ x -/ exact (r2 x d).trans (r1 x)⟩
  have b3 : Bd fun x => 1 / ρ x := ⟨by fun_prop, 1 / √δ, fun x => by rw [abs_of_pos (by positivity)]; simp only [ρ]; gcongr; /-> x : Space  ⊢ δ ≤ ‖x - p‖ ^ 2 + δ -/ simp⟩
  have b4 : ∀ d, Bd fun x : Space => b * (x d - p d) ^ 2 * e x := fun d => ⟨by fun_prop, 1, fun x => by
    --> d : Fin 3;  x : Space  ⊢ |b * (x.ofLp d - p.ofLp d) ^ 2 * e x| ≤ 1
    rw [abs_of_nonneg (by positivity), ← sq_abs]; refine le_trans ?_ (xe_le (b * ‖x - p‖ ^ 2)); simp only [e, neg_mul]; gcongr; /-> ⊢ |x.ofLp d - p.ofLp d| ≤ ‖x - p‖ -/ exact r2 x d⟩
  refine ⟨fun d => .mk _ ((b2 d).mul b1), fun d => .mk _ (b3.mul ((b1.sub (((b2 d).mul (b2 d)).mul b1)).sub ((b4 d).add (b4 d)))), fun d x => ?_, fun x => ?_⟩
  --> d : Fin 3;  x : Space
  --> ⊢ HasDerivAt (fun t => ((fun d => BF.mk (fun x => (x.ofLp d - p.ofLp d) / ρ x * e x) ⋯) d) (x + t • ee d)) (((fun d => BF.mk (fun x => 1 / ρ x * (e x - (x.ofLp d - p.ofLp d) / ρ x * ((x.ofLp d - p.ofLp d) / ρ x) * e x - (b * (x.ofLp d - p.ofLp d) ^ 2 * e x + b * (x.ofLp d - p.ofLp d) ^ 2 * e x))) ⋯) d) x) 0
  · have i := hasDerivAt_id' (0 : ℝ)
    --> i : HasDerivAt (fun x => x) 1 0
    have d1 : HasDerivAt (fun t : ℝ => (x + t • ee d) d - p d) 1 0 := by simpa [ee] using (i.const_add (x d)).sub_const (p d)
    have d2 : HasDerivAt (fun t : ℝ => ‖x + t • ee d - p‖ ^ 2) (2 * (x d - p d)) 0 :=
      (((i.smul_const (ee d)).const_add x).sub_const p).norm_sq.congr_deriv (by simp [ee, EuclideanSpace.inner_single_right])
    refine ((d1.fun_div ((d2.add_const δ).sqrt (by positivity)) (by positivity)).fun_mul (d2.const_mul (-b)).exp).congr_deriv ?_
    --> ⊢ (1 * √(‖x + 0 • ee d - p‖ ^ 2 + δ) - ((x + 0 • ee d).ofLp d - p.ofLp d) * (2 * (x.ofLp d - p.ofLp d) / (2 * √(‖x + 0 • ee d - p‖ ^ 2 + δ)))) / √(‖x + 0 • ee d - p‖ ^ 2 + δ) ^ 2 * rexp (-b * ‖x + 0 • ee d - p‖ ^ 2) + ((x + 0 • ee d).ofLp d - p.ofLp d) / √(‖x + 0 • ee d - p‖ ^ 2 + δ) * (rexp (-b * ‖x + 0 • ee d - p‖ ^ 2) * (-b * (2 * (x.ofLp d - p.ofLp d)))) = … x
    have := r0 x; simp only [zero_smul, add_zero, BF.mk_ap, e, ρ] at this ⊢; generalize √(‖x - p‖ ^ 2 + δ) = R at *; field_simp; /-> R : ℝ;  this : 0 < R  ⊢ R ^ 2 - (x.ofLp d - p.ofLp d) ^ 2 + -(R ^ 2 * (x.ofLp d - p.ofLp d) ^ 2 * 2 * b) = R ^ 2 - (x.ofLp d - p.ofLp d) ^ 2 - R ^ 2 * (x.ofLp d - p.ofLp d) ^ 2 * b * (1 + 1) -/ ring
  --> x : Space
  --> ⊢ ∑ d, ((fun d => BF.mk (fun x => (x.ofLp d - p.ofLp d) / ρ x * e x) ⋯) d) x ^ 2 ≤ rexp (-b * ‖x - p‖ ^ 2) ^ 2 ∧ … ≤ ∑ d, ((fun d => BF.mk (fun x => 1 / ρ x * (e x - (x.ofLp d - p.ofLp d) / ρ x * ((x.ofLp d - p.ofLp d) / ρ x) * e x - (b * (x.ofLp d - p.ofLp d) ^ 2 * e x + b * (x.ofLp d - p.ofLp d) ^ 2 * e x))) ⋯) d) x
  · have n := nsq (x - p); simp only [PiLp.sub_apply] at n
    --> n : ‖x - p‖ ^ 2 = (x.ofLp 0 - p.ofLp 0) ^ 2 + (x.ofLp 1 - p.ofLp 1) ^ 2 + (x.ofLp 2 - p.ofLp 2) ^ 2
    have q1 : ‖x - p‖ / ρ x ≤ 1 := (div_le_one (r0 x)).2 (r1 x)
    have q2 : (‖x - p‖ / ρ x) ^ 2 ≤ 1 := pow_le_one₀ (by positivity) q1
    simp only [Fin.sum_univ_three, BF.mk_ap]; change _ ≤ e x ^ 2 ∧ 2 * (e x / ρ x - b * ‖x - p‖ * e x) ≤ _
    have a1 := mul_le_mul_of_nonneg_left q2 (sq_nonneg (e x))
    --> a1 : e x ^ 2 * (‖x - p‖ / ρ x) ^ 2 ≤ e x ^ 2 * 1  ⊢ (long)
    have a2 := mul_le_mul_of_nonneg_left q2 (show 0 ≤ e x / ρ x by positivity)
    --> a2 : e x / ρ x * (‖x - p‖ / ρ x) ^ 2 ≤ e x / ρ x * 1  ⊢ (long)
    have a3 := mul_le_mul_of_nonneg_left q1 (show 0 ≤ b * ‖x - p‖ * e x by positivity)
    --> a3 : b * ‖x - p‖ * e x * (‖x - p‖ / ρ x) ≤ b * ‖x - p‖ * e x * 1  ⊢ (long)
    constructor
    --> ⊢ ((x.ofLp 0 - p.ofLp 0) / ρ x * e x) ^ 2 + ((x.ofLp 1 - p.ofLp 1) / ρ x * e x) ^ 2 + ((x.ofLp 2 - p.ofLp 2) / ρ x * e x) ^ 2 ≤ e x ^ 2
    · linear_combination a1 - e x ^ 2 / ρ x ^ 2 * n
    · linear_combination a2 + 2 * a3 - (e x / ρ x ^ 3 + 2 * b * e x / ρ x) * n
theorem barta {b c ε : ℝ} (hc : 0 ≤ c) (hb : c ≤ 2 * b) (he : 0 < ε) (p : Space) (w : BF Space)
    (h : ∀ x, x ≠ p → w x + b * ‖x - p‖ * exp (-b * ‖x - p‖ ^ 2) + exp (-(2 * b - c) * ‖x - p‖ ^ 2) / (2 * ε) ≤ exp (-b * ‖x - p‖ ^ 2) / ‖x - p‖) (f) :
    Wf w f f ≤ ε * Mf (gau c p) f f := by
  have b0 : 0 ≤ b := by linarith
  have b1 : Bd fun x : Space => b * ‖x - p‖ * exp (-b * ‖x - p‖ ^ 2) := ⟨by fun_prop, b + 1, fun x => by
    --> x : Space  ⊢ |b * ‖x - p‖ * rexp (-b * ‖x - p‖ ^ 2)| ≤ b + 1
    rw [abs_of_nonneg (by positivity), neg_mul]; generalize ‖x - p‖ = r
    --> r : ℝ  ⊢ b * r * rexp (-(b * r ^ 2)) ≤ b + 1
    have : exp (-(b * r ^ 2)) ≤ 1 := by simp; /-> ⊢ 0 ≤ b * r ^ 2 -/ positivity
    nlinarith [xe_le (b * r ^ 2), mul_nonneg (mul_nonneg b0 (Real.exp_pos (-(b * r ^ 2))).le) (show 0 ≤ 1 + r ^ 2 - r by nlinarith [sq_nonneg (r - 1), sq_nonneg r])]⟩
  obtain ⟨u, hu⟩ : ∃ u : BF Space, ∀ x, u x = b * ‖x - p‖ * exp (-b * ‖x - p‖ ^ 2) + exp (-(2 * b - c) * ‖x - p‖ ^ 2) / (2 * ε) :=
    ⟨.mk _ b1 + (2 * ε)⁻¹ • gau (2 * b - c) p, fun x => by simp only [BF.add_ap, BF.smul_ap, BF.mk_ap, gau_ap (sub_nonneg.2 hb)]; /-> x : Space  ⊢ b * ‖x - p‖ * rexp (-b * ‖x - p‖ ^ 2) + (2 * ε)⁻¹ * rexp (-(2 * b - c) * ‖x - p‖ ^ 2) = b * ‖x - p‖ * rexp (-b * ‖x - p‖ ^ 2) + rexp (-(2 * b - c) * ‖x - p‖ ^ 2) / (2 * ε) -/ ring⟩
  let v := fun (δ : ℝ) (x : Space) => min ((w + u) x) (exp (-b * ‖x - p‖ ^ 2) / √(‖x - p‖ ^ 2 + δ))
  have vb : ∀ δ x, |v δ x| ≤ |(w + u) x| := fun δ x => by
    --> δ : ℝ;  x : Space  ⊢ |v δ x| ≤ |(w + u) x|
    have : ∀ s t : ℝ, 0 ≤ t → |min s t| ≤ |s| := by intros; /-> a✝ : 0 ≤ t✝  ⊢ |min s✝ t✝| ≤ |s✝| -/ grind
    exact this _ _ (by positivity)
  have vB : ∀ δ, Bd (v δ) := fun δ => ⟨(BF.meas _).min (by fun_prop), (w + u).p.b.imp fun _ h x => (vb δ x).trans (h x)⟩
  suffices Wf (w + u) f f ≤ Wf u f f + ε * Mf (gau c p) f f by rw [Wf_add] at this; /-> this : ((Wf w) f) f + ((Wf u) f) f ≤ ((Wf u) f) f + ε * ((Mf (gau c p)) f) f -/ linarith
  refine le_of_tendsto (x := 𝓝[>] 0) (f := fun δ => ∫ x, v δ x * val f x * val f x) ?_ (eventually_nhdsWithin_of_forall fun δ hd => ?_)
  --> ⊢ Tendsto (fun δ => ∫ (x : Space), v δ x * (val f) x * (val f) x) (𝓝[>] 0) (𝓝 (((Wf (w + u)) f) f))
  · refine tendsto_integral_filter_of_dominated_convergence (f := fun x => (w + u) x * val f x * val f x) _ (.of_forall fun δ => (((vB δ).nmul (Fn.p _)).mul (Fn.p _)).i.1)
      (.of_forall fun δ => ae_of_all _ fun x => ?_) (((w + u).p.nmul (val f).p).mul (val f).p).i.norm ?_
    --> δ : ℝ;  x : Space  ⊢ ‖v δ x * (val f) x * (val f) x‖ ≤ ‖(w + u) x * (val f) x * (val f) x‖
    · simp only [norm_mul]; gcongr; /-> ⊢ ‖v δ x‖ ≤ ‖(w + u) x‖ -/ exact vb δ x
    --> ⊢ ∀ᵐ (a : Space), Tendsto (fun n => v n a * (val f) a * (val f) a) (𝓝[>] 0) (𝓝 ((w + u) a * (val f) a * (val f) a))
    filter_upwards [Measure.ae_ne volume p] with x hx
    --> x : Space;  hx : x ≠ p
    --> ⊢ Tendsto (fun n => v n x * (val f) x * (val f) x) (𝓝[>] 0) (𝓝 ((w + u) x * (val f) x * (val f) x))
    have : ContinuousAt (fun δ => v δ x) 0 := continuousAt_const.min (continuousAt_const.div (by fun_prop) (by simpa [sub_eq_zero]))
    have e : v 0 x = (w + u) x := min_eq_left (by rw [add_zero, Real.sqrt_sq (norm_nonneg _), BF.add_ap, hu]; /-> ⊢ w x + (b * ‖x - p‖ * rexp (-b * ‖x - p‖ ^ 2) + rexp (-(2 * b - c) * ‖x - p‖ ^ 2) / (2 * ε)) ≤ rexp (-b * ‖x - p‖ ^ 2) / ‖x - p‖ -/ linarith [h x hx])
    rw [← e]; /-> ⊢ Tendsto (fun n => v n x * (val f) x * (val f) x) (𝓝[>] 0) (𝓝 (v 0 x * (val f) x * (val f) x)) -/ exact ((this.tendsto.mono_left nhdsWithin_le_nhds).mul_const _).mul_const _
  --> δ : ℝ;  hd : δ ∈ Set.Ioi 0
  --> ⊢ ∫ (x : Space), v δ x * (val f) x * (val f) x ≤ ((Wf u) f) f + ε * ((Mf (gau c p)) f) f
  obtain ⟨F, G, D, H⟩ := barta_field b0 hd p
  --> F G : Fin 3 → BF Space;  D : ∀ (d : Fin 3), HasPD d ⇑(F d) ⇑(G d)
  --> H : ∀ (x : Space), ∑ d, (F d) x ^ 2 ≤ rexp (-b * ‖x - p‖ ^ 2) ^ 2 ∧ 2 * (rexp (-b * ‖x - p‖ ^ 2) / √(‖x - p‖ ^ 2 + δ) - b * ‖x - p‖ * rexp (-b * ‖x - p‖ ^ 2)) ≤ ∑ d, (G d) x
  have I : ∀ d, In (ml (F d) (pm (der d f) (val f) + pm (val f) (der d f))) = - In (ml (G d) (pm (val f) (val f))) := fun d =>
    ibp (D d) ((f.pd d).mul (f.pd d)) (BF.p _) (BF.p _) (pm (val f) (val f)).p (pm (der d f) (val f) + pm (val f) (der d f)).p
  refine (In_mono (pm (ml (.mk _ (vB δ)) (val f)) (val f)) (pm (ml u (val f)) (val f) + ∑ d, ((ε / 2) • pm (ml (gau c p) (der d f)) (der d f) +
    (1 / 2 : ℝ) • (ml (F d) (pm (der d f) (val f) + pm (val f) (der d f)) + ml (G d) (pm (val f) (val f))))) fun x => ?_).trans_eq ?_
  --> x : Space
  --> ⊢ (pm ((ml (BF.mk (v δ) ⋯)) (val f)) (val f)) x ≤ (pm ((ml u) (val f)) (val f) + ∑ d, ((ε / 2) • pm ((ml (gau c p)) ((der d) f)) ((der d) f) + (1 / 2) • ((ml (F d)) (pm ((der d) f) (val f) + pm (val f) ((der d) f)) + (ml (G d)) (pm (val f) (val f))))) x
  · obtain ⟨H1, H2⟩ := H x
    --> H1 : ∑ d, (F d) x ^ 2 ≤ rexp (-b * ‖x - p‖ ^ 2) ^ 2
    --> H2 : 2 * (rexp (-b * ‖x - p‖ ^ 2) / √(‖x - p‖ ^ 2 + δ) - b * ‖x - p‖ * rexp (-b * ‖x - p‖ ^ 2)) ≤ ∑ d, (G d) x
    have H3 : v δ x ≤ _ := min_le_right _ _
    --> H3 : v δ x ≤ rexp (-b * ‖x - p‖ ^ 2) / √(‖x - p‖ ^ 2 + δ)
    have E : exp (-(2 * b - c) * ‖x - p‖ ^ 2) = exp (-b * ‖x - p‖ ^ 2) ^ 2 / gau c p x := by rw [gau_ap hc, sq (exp _), ← Real.exp_add, ← Real.exp_sub]; /-> ⊢ rexp (-(2 * b - c) * ‖x - p‖ ^ 2) = rexp (-b * ‖x - p‖ ^ 2 + -b * ‖x - p‖ ^ 2 - -c * ‖x - p‖ ^ 2) -/ ring_nf
    have m : 0 < gau c p x := by rw [gau_ap hc]; /-> ⊢ 0 < rexp (-c * ‖x - p‖ ^ 2) -/ positivity
    simp only [Fin.sum_univ_three, Fn.add_ap, Fn.smul_ap, pm_ap, ml_ap, BF.mk_ap, hu, E] at H1 H2 ⊢
    --> H1 : (F 0) x ^ 2 + (F 1) x ^ 2 + (F 2) x ^ 2 ≤ rexp (-b * ‖x - p‖ ^ 2) ^ 2
    --> H2 : … ≤ (G 0) x + (G 1) x + (G 2) x  ⊢ (long)
    have Y : ∀ s t : ℝ, 0 ≤ ε / 2 * gau c p x * s ^ 2 + 2 * s * t + t ^ 2 / gau c p x / ε * 2 := fun s t =>
      le_of_le_of_eq (show 0 ≤ (ε * gau c p x * s + 2 * t) ^ 2 / (2 * ε * gau c p x) by positivity) (by field_simp; /-> s t : ℝ  ⊢ (ε * (gau c p) x * s + 2 * t) ^ 2 = ε * (gau c p) x * s * (ε * (gau c p) x * s + 2 ^ 2 * t) + 2 ^ 2 * t ^ 2 -/ ring)
    linear_combination val f x ^ 2 * (H3 + H2 / 2 + H1 / gau c p x / ε / 2) + Y (der 0 f x) (F 0 x * val f x / 2) + Y (der 1 f x) (F 1 x * val f x / 2) + Y (der 2 f x) (F 2 x * val f x / 2)
  --> ⊢ In (pm ((ml u) (val f)) (val f) + ∑ d, ((ε / 2) • pm ((ml (gau c p)) ((der d) f)) ((der d) f) + (1 / 2) • ((ml (F d)) (pm ((der d) f) (val f) + pm (val f) ((der d) f)) + (ml (G d)) (pm (val f) (val f))))) = …
  · rw [map_add, map_sum]; simp only [In.map_add, In.map_smul, I]; simp [Wf_ap, Mf_ap, ← mul_sum]; /-> ⊢ ε / 2 * ∑ i, (ip ((ml (gau c p)) ((der i) f))) ((der i) f) = ε * ((∑ i, (ip ((ml (gau c p)) ((der i) f))) ((der i) f)) / 2) -/ ring
theorem cover (g : ℕ → ℝ) (N : ℕ) (x : ℝ) : x ≤ g 0 ∨ g N ≤ x ∨ ∃ i < N, g i ≤ x ∧ x ≤ g (i + 1) := by
  induction N with
  | zero => have := le_total x (g 0); tauto
  | succ n ih =>
    rcases ih with h | h | ⟨i, l, h⟩; exact .inl h
    · exact .inr ((le_total _ x).imp id fun k => ⟨n, by omega, h, k⟩)
    · exact .inr (.inr ⟨i, by omega, h⟩)
theorem ex_an {a r s : ℝ} (h : 0 ≤ a) (r0 : 0 ≤ r) (l : r ≤ s) : exp (-a * s ^ 2) ≤ exp (-a * r ^ 2) := by simp only [neg_mul]; gcongr
theorem gs_an {n} {w a : ℕ → ℝ} {r s : ℝ} (k : ∀ i, 0 ≤ w i) (h : ∀ i, 0 ≤ a i) (r0 : 0 ≤ r) (l : r ≤ s) : ∑ i ∈ range n, w i * exp (-a i * s ^ 2) ≤ ∑ i ∈ range n, w i * exp (-a i * r ^ 2) :=
  sum_le_sum fun i _ => mul_le_mul_of_nonneg_left (ex_an (h i) r0 l) (k i)
@[simp] theorem kw_nn (k) : 0 ≤ kw k := abs_nonneg _
@[simp] theorem ka_nn (k) : 0 ≤ ka k := abs_nonneg _
@[simp] theorem kq_nn (k) : 0 ≤ kq k := abs_nonneg _
@[simp] theorem wa_nn (k) : 0 ≤ wa k := abs_nonneg _
@[simp] theorem uw_nn (k) : 0 ≤ uw k := abs_nonneg _
@[simp] theorem ua_nn (k) : 0 ≤ ua k := abs_nonneg _
@[simp] theorem rho_nn (q k) : 0 ≤ «rho» q k := abs_nonneg _
@[simp] theorem rw_nn (q k) : 0 ≤ «rw» q k := abs_nonneg _
@[simp] theorem ra_nn (q k) : 0 ≤ «ra» q k := abs_nonneg _
theorem ZN_pos (A) : 0 < ZN A := by unfold ZN; /-> ⊢ 0 < ↑(if A = 0 then 7 else if A = 1 then 4 else 1) -/ split_ifs <;> norm_num
theorem rK_nn (q k) : 0 ≤ rK q k := by have := ZN_pos q; unfold rK kw rho kq; /-> this : 0 < ZN q  ⊢ 0 ≤ if q < 3 then |kw0 k| * |rho0 q k| / ZN q else if q = 6 then 0 else |kw0 k| * |kq0 k| -/ positivity
theorem grid_pos (n i) : 0 < grid n i := Real.exp_pos _
def rGf (q : ℕ) (p : Space) : BF Space := r0 q • one + ∑ k ∈ range (rn q), «rw» q k • gau (ra q k) p
def rKf (q : ℕ) (p : Space) : BF Space := rc q • one + ∑ k ∈ range 8, rK q k • gau (ka k) p
theorem rGf_ap (q p x) : rGf q p x = rG q ‖x - p‖ := by simp [rGf, rG, gau_ap]
theorem rKf_ap (q p x) : rKf q p x = rKK q ‖x - p‖ := by simp [rKf, rKK, gau_ap]
def vp (n q : ℕ) (p : Space) : BF Space := .mk _ (cou n p - rKf q p).p.pos
theorem vp_ap (n q p x) : vp n q p x = max (ct n ‖x - p‖ - rKK q ‖x - p‖) 0 := by simp [vp, rKf_ap]
def wf (r : ℝ) : ℝ := wc + ∑ k ∈ range wn, ww k * exp (-wa k * r ^ 2)
theorem wlo_le {r x s : ℝ} (h : 0 ≤ r) (l : r ≤ x) (m : x ≤ s) : wlo (r ^ 2) (s ^ 2 - r ^ 2) ≤ wf x := by
  obtain ⟨u, u0, ud, e⟩ : ∃ u, 0 ≤ u ∧ u ≤ s ^ 2 - r ^ 2 ∧ x ^ 2 = u + r ^ 2 := ⟨x ^ 2 - r ^ 2, by nlinarith, by nlinarith, by ring⟩
  rw [wf, e, wlo]; generalize s ^ 2 - r ^ 2 = d at *; generalize r ^ 2 = t
  --> d : ℝ;  ud : u ≤ d;  t : ℝ
  --> ⊢ wc + ∑ k ∈ range wn, (ww k - |ww k| * (wa k * d) ^ 2) * rexp (-wa k * t) - d * |∑ k ∈ range wn, ww k * wa k * rexp (-wa k * t)| ≤ wc + ∑ k ∈ range wn, ww k * rexp (-wa k * (u + t))
  have a : ∀ S : ℝ, u * S ≤ d * |S| := fun S => by nlinarith [le_abs_self S, abs_nonneg S]
  refine (sub_le_sub_left (a _) _).trans ?_
  --> ⊢ wc + ∑ k ∈ range wn, (ww k - |ww k| * (wa k * d) ^ 2) * rexp (-wa k * t) - u * ∑ k ∈ range wn, ww k * wa k * rexp (-wa k * t) ≤ wc + ∑ k ∈ range wn, ww k * rexp (-wa k * (u + t))
  rw [add_sub_assoc, add_le_add_iff_left, mul_sum, ← sum_sub_distrib]; refine sum_le_sum fun k _ => ?_
  --> k : ℕ;  x✝ : k ∈ range wn  ⊢ … - u * (ww k * wa k * rexp (-wa k * t)) ≤ ww k * rexp (-wa k * (u + t))
  have k0 := wa_nn k; have y0 := mul_nonneg k0 u0
  --> k0 : 0 ≤ wa k;  y0 : 0 ≤ wa k * u
  have : |exp (-wa k * u) - 1 + wa k * u| ≤ (wa k * d) ^ 2 := by
    rw [abs_of_nonneg (by linarith [Real.add_one_le_exp (-wa k * u)])]
    --> ⊢ rexp (-wa k * u) - 1 + wa k * u ≤ (wa k * d) ^ 2
    have : (wa k * u) ^ 2 ≤ (wa k * d) ^ 2 := by gcongr
    rw [neg_mul]; generalize wa k * u = y at *
    --> y : ℝ;  y0 : 0 ≤ y;  this : y ^ 2 ≤ (wa k * d) ^ 2  ⊢ rexp (-y) - 1 + y ≤ (wa k * d) ^ 2
    have : exp (-y) ≤ 1 - y + y ^ 2 := by
      rw [Real.exp_neg, inv_le_iff_one_le_mul₀ (by positivity)]
      --> ⊢ 1 ≤ (1 - y + y ^ 2) * rexp y
      nlinarith [mul_le_mul_of_nonneg_left (Real.add_one_le_exp y) (show 0 ≤ 1 - y + y ^ 2 by nlinarith [sq_nonneg (y - 1)]), pow_nonneg y0 3]
    linarith
  have b := neg_abs_le (ww k * (exp (-wa k * u) - 1 + wa k * u)); rw [abs_mul] at b
  --> b : -(|ww k| * |rexp (-wa k * u) - 1 + wa k * u|) ≤ ww k * (rexp (-wa k * u) - 1 + wa k * u)
  rw [mul_add, Real.exp_add]; /-> ⊢ … ≤ ww k * (rexp (-wa k * u) * rexp (-wa k * t)) -/ linear_combination exp (-wa k * t) * (b + |ww k| * this)
variable [FF0]
theorem rad1 {q} (hq : q < 10) {x : ℝ} (hx : 0 < x) : max ((1 - exp (-rb q * x ^ 2)) / x - rKK q x) (-exp (-rb q * x ^ 2) / x) + rb q * x * exp (-rb q * x ^ 2) + rE q x ≤ rG q x := by
  obtain ⟨e0, c0, cb, _, A, B, C⟩ := f_rad1 q hq
  --> e0 : 0 < re q;  c0 : 0 ≤ rb2 q;  cb : rb2 q ≤ 2 * rb q;  left✝ : 0 ≤ r0 q
  --> A : max (rb q * grid (rN q) 0 - rKK q (grid (rN q) 0)) (-rexp (-rb q * grid (rN q) 0 ^ 2) / grid (rN q) 0) + rb q * grid (rN q) 0 * rexp (-rb q * ↑(0 ^ 2)) + rE q 0 ≤ rG q (grid (rN q) 0)
  --> B : 2 / grid (rN q) (rN q) + max (-rc q) 0 + rE q (grid (rN q) (rN q)) ≤ r0 q
  --> C : ∀ i < rN q, max ((1 - rexp (-rb q * grid (rN q) (i + 1) ^ 2)) / grid (rN q) i - rKK q (grid (rN q) (i + 1))) (-rexp (-rb q * grid (rN q) (i + 1) ^ 2) / grid (rN q) (i + 1)) + rb q * grid (rN q) (i + 1) * rexp (-rb q * grid (rN q) i ^ 2) + rE q (grid (rN q) i) ≤ rG q (grid (rN q) (i + 1))
  have b0 : 0 ≤ rb q := by linarith
  have E : ∀ r, 0 ≤ r → r ≤ x → rE q x ≤ rE q r := fun r h l => div_le_div_of_nonneg_right (ex_an (sub_nonneg.2 cb) h l) (by positivity)
  have K : ∀ r s u, 0 ≤ r → r ≤ x → x ≤ s → (1 - exp (-rb q * x ^ 2)) / x ≤ u → max (u - rKK q s) (-exp (-rb q * s ^ 2) / s) + rb q * s * exp (-rb q * r ^ 2) + rE q r ≤ rG q s →
      max ((1 - exp (-rb q * x ^ 2)) / x - rKK q x) (-exp (-rb q * x ^ 2) / x) + rb q * x * exp (-rb q * x ^ 2) + rE q x ≤ rG q x := fun r s u h l m hu H => by
    --> r s u : ℝ;  h : 0 ≤ r;  l : r ≤ x;  m : x ≤ s;  hu : (1 - rexp (-rb q * x ^ 2)) / x ≤ u
    --> H : max (u - rKK q s) (-rexp (-rb q * s ^ 2) / s) + rb q * s * rexp (-rb q * r ^ 2) + rE q r ≤ rG q s
    have := hx.trans_le m
    --> this : 0 < s
    refine le_trans (add_le_add (add_le_add (max_le_max (sub_le_sub hu (add_le_add le_rfl (gs_an (rK_nn q) ka_nn hx.le m))) ?_) ?_) (E r h l)) (H.trans (add_le_add le_rfl (gs_an (rw_nn q) (ra_nn q) hx.le m)))
    --> ⊢ -rexp (-rb q * x ^ 2) / x ≤ -rexp (-rb q * s ^ 2) / s
    all_goals simp only [neg_mul, neg_div]; gcongr
  rcases cover (grid (rN q)) (rN q) x with l | l | ⟨i, hi, l, m⟩
  --> l : x ≤ grid (rN q) 0
  · refine K 0 _ (rb q * grid (rN q) 0) le_rfl hx.le l ?_ (by simpa using A)
    --> ⊢ (1 - rexp (-rb q * x ^ 2)) / x ≤ rb q * grid (rN q) 0
    rw [div_le_iff₀ hx]; /-> ⊢ 1 - rexp (-rb q * x ^ 2) ≤ rb q * grid (rN q) 0 * x -/ nlinarith [Real.add_one_le_exp (-rb q * x ^ 2), mul_nonneg b0 hx.le]
  --> l : grid (rN q) (rN q) ≤ x
  · have g := grid_pos (rN q) (rN q)
    --> g : 0 < grid (rN q) (rN q)
    have a1 : 2 / x ≤ 2 / grid (rN q) (rN q) := by gcongr
    have a2 : rb q * x * exp (-rb q * x ^ 2) ≤ 1 / x := by rw [le_div_iff₀ hx, neg_mul]; /-> ⊢ rb q * x * rexp (-(rb q * x ^ 2)) * x ≤ 1 -/ linarith [xe_le (rb q * x ^ 2)]
    have a3 : r0 q ≤ rG q x := le_add_of_nonneg_right (by unfold «rw»; /-> ⊢ 0 ≤ ∑ k ∈ range (rn q), |rw0 q k| * rexp (-ra q k * x ^ 2) -/ positivity)
    have a4 : rc q ≤ rKK q x := le_add_of_nonneg_right (sum_nonneg fun k _ => mul_nonneg (rK_nn ..) (by positivity))
    have a5 : 0 ≤ exp (-rb q * x ^ 2) / x := by positivity
    have a6 : 0 ≤ 1 / x := by positivity
    have : max ((1 - exp (-rb q * x ^ 2)) / x - rKK q x) (-exp (-rb q * x ^ 2) / x) ≤ 1 / x + max (-rc q) 0 :=
      max_le (by linear_combination a4 + a5 + le_max_left (-rc q) 0) (by linear_combination a5 + a6 + le_max_right (-rc q) 0)
    linear_combination this + a1 + a2 + a3 + B + E _ g.le l
  --> i : ℕ;  hi : i < rN q;  l : grid (rN q) i ≤ x;  m : x ≤ grid (rN q) (i + 1)
  · have g := grid_pos (rN q) i
    --> g : 0 < grid (rN q) i
    refine K _ _ _ g.le l m ?_ (C i hi); simp only [neg_mul]; gcongr; simp; /-> ⊢ 0 ≤ rb q * grid (rN q) (i + 1) ^ 2 -/ positivity
theorem vp_le {q} (hq : q < 10) (n p f) : Wf (vp n q p) f f ≤ Wf (rGf q p) f f + re q * Mf (gau (rb2 q) p) f f := by
  obtain ⟨e0, c0, cb, _⟩ := f_rad1 q hq
  --> e0 : 0 < re q;  c0 : 0 ≤ rb2 q;  cb : rb2 q ≤ 2 * rb q
  have := barta c0 cb e0 p (vp n q p - rGf q p) (fun x hx => by
    --> x : Space;  hx : x ≠ p
    --> ⊢ (vp n q p - rGf q p) x + rb q * ‖x - p‖ * rexp (-rb q * ‖x - p‖ ^ 2) + rexp (-(2 * rb q - rb2 q) * ‖x - p‖ ^ 2) / (2 * re q) ≤ rexp (-rb q * ‖x - p‖ ^ 2) / ‖x - p‖
    have a := rad1 hq (norm_sub_pos_iff.2 hx)
    --> a : max ((1 - rexp (-rb q * ‖x - p‖ ^ 2)) / ‖x - p‖ - rKK q ‖x - p‖) (-rexp (-rb q * ‖x - p‖ ^ 2) / ‖x - p‖) + rb q * ‖x - p‖ * rexp (-rb q * ‖x - p‖ ^ 2) + rE q ‖x - p‖ ≤ rG q ‖x - p‖
    rw [BF.sub_ap, vp_ap, rGf_ap]; generalize ‖x - p‖ = r at *
    --> r : ℝ
    --> a : max ((1 - rexp (-rb q * r ^ 2)) / r - rKK q r) (-rexp (-rb q * r ^ 2) / r) + rb q * r * rexp (-rb q * r ^ 2) + rE q r ≤ rG q r
    --> ⊢ max (ct n r - rKK q r) 0 - rG q r + rb q * r * rexp (-rb q * r ^ 2) + rexp (-(2 * rb q - rb2 q) * r ^ 2) / (2 * re q) ≤ rexp (-rb q * r ^ 2) / r
    have : max (ct n r - rKK q r) 0 - exp (-rb q * r ^ 2) / r ≤ max ((1 - exp (-rb q * r ^ 2)) / r - rKK q r) (-exp (-rb q * r ^ 2) / r) := by
      rw [← max_sub_sub_right]; /-> ⊢ max (ct n r - rKK q r - rexp (-rb q * r ^ 2) / r) (0 - rexp (-rb q * r ^ 2) / r) ≤ … -/ exact max_le_max (by unfold ct; linear_combination min_le_left (1 / r) n) (le_of_eq (by ring))
    rw [rE] at a; linarith) f
  --> this : ((Wf (vp n q p - rGf q p)) f) f ≤ re q * ((Mf (gau (rb2 q) p)) f) f
  rw [Wf_sub] at this; /-> this : ((Wf (vp n q p)) f) f - ((Wf (rGf q p)) f) f ≤ re q * ((Mf (gau (rb2 q) p)) f) f -/ linarith
theorem cou_le (n q p f) : Wf (cou n p) f f - Wf (rKf q p) f f ≤ Wf (vp n q p) f f := by
  rw [← Wf_sub]; /-> ⊢ ((Wf (cou n p - rKf q p)) f) f ≤ ((Wf (vp n q p)) f) f -/ exact Wf_mono _ _ (fun x => le_max_left _ _) f
theorem rad2 {q} (hq : q < 5) {x : ℝ} (hx : 0 ≤ x) : 0 < (if q = 3 then wf x else 1000000000) ∧ (0 < x → sG q x + 1 / (if q = 3 then wf x else 1000000000) ≤ 1 / x) := by
  obtain ⟨A, B, C⟩ := f_rad2 q hq
  --> A : (1e-4 ≤ if q = 3 then wlo (↑(0 ^ 2)) (grid (sN q) 0 ^ 2 - ↑(0 ^ 2)) else 1000000000) ∧ (sG q 0 + 1 / if q = 3 then wlo (↑(0 ^ 2)) (grid (sN q) 0 ^ 2 - ↑(0 ^ 2)) else 1000000000) ≤ 1 / grid (sN q) 0
  --> B : (1e-4 ≤ if q = 3 then wc - ∑ k ∈ range wn, |ww k| * rexp (-wa k * grid (sN q) (sN q) ^ 2) else 1000000000) ∧ (sG q (grid (sN q) (sN q)) + 1 / if q = 3 then wc - ∑ k ∈ range wn, |ww k| * rexp (-wa k * grid (sN q) (sN q) ^ 2) else 1000000000) ≤ 0
  --> C : ∀ i < sN q, (1e-4 ≤ if q = 3 then wlo (grid (sN q) i ^ 2) (grid (sN q) (i + 1) ^ 2 - grid (sN q) i ^ 2) else 1000000000) ∧ (sG q (grid (sN q) i) + 1 / if q = 3 then wlo (grid (sN q) i ^ 2) (grid (sN q) (i + 1) ^ 2 - grid (sN q) i ^ 2) else 1000000000) ≤ 1 / grid (sN q) (i + 1)
  have K : ∀ r w u : ℝ, 0 ≤ r → r ≤ x → w ≤ wf x → (0 < x → u ≤ 1 / x) → (0.0001 ≤ (if q = 3 then w else 1000000000) ∧ sG q r + 1 / (if q = 3 then w else 1000000000) ≤ u) →
      0 < (if q = 3 then wf x else 1000000000) ∧ (0 < x → sG q x + 1 / (if q = 3 then wf x else 1000000000) ≤ 1 / x) := fun r w u h l hw hu H => by
    --> r w u : ℝ;  h : 0 ≤ r;  l : r ≤ x;  hw : w ≤ wf x;  hu : 0 < x → u ≤ 1 / x
    --> H : (1e-4 ≤ if q = 3 then w else 1000000000) ∧ (sG q r + 1 / if q = 3 then w else 1000000000) ≤ u
    have a : (if q = 3 then w else 1000000000) ≤ if q = 3 then wf x else 1000000000 := by split_ifs <;> simp [hw]
    have b := lt_of_lt_of_le (show (0 : ℝ) < 0.0001 by norm_num) H.1
    --> b : 0 < if q = 3 then w else 1000000000
    refine ⟨b.trans_le a, fun x0 => (le_trans (add_le_add (add_le_add le_rfl ?_) (one_div_le_one_div_of_le b a)) H.2).trans (hu x0)⟩
    --> x0 : 0 < x
    --> ⊢ (if q = 4 then ∑ k ∈ range un, uw k * rexp (-ua k * x ^ 2) else ∑ k ∈ range 8, (if q = 3 then kw k else kw k * kq k * rho q k / ZN q) * rexp (-ka k * x ^ 2)) ≤ if q = 4 then ∑ k ∈ range un, uw k * rexp (-ua k * r ^ 2) else ∑ k ∈ range 8, (if q = 3 then kw k else kw k * kq k * rho q k / ZN q) * rexp (-ka k * r ^ 2)
    have := ZN_pos q
    --> this : 0 < ZN q
    split_ifs <;> exact gs_an (fun i => by simp only [uw, kw, kq, rho]; positivity) (by simp) h l
  rcases cover (grid (sN q)) (sN q) x with l | l | ⟨i, hi, l, m⟩
  --> l : x ≤ grid (sN q) 0
  · exact K 0 _ _ le_rfl hx (wlo_le le_rfl hx l) (one_div_le_one_div_of_le · l) (by simpa using A)
  --> l : grid (sN q) (sN q) ≤ x
  · refine K _ _ _ (grid_pos _ _).le l ?_ (fun _ => by positivity) B
    --> ⊢ wc - ∑ k ∈ range wn, |ww k| * rexp (-wa k * grid (sN q) (sN q) ^ 2) ≤ wf x
    rw [wf, sub_eq_add_neg, add_le_add_iff_left, ← sum_neg_distrib]; refine sum_le_sum fun k _ => ?_
    --> k : ℕ;  x✝ : k ∈ range wn
    --> ⊢ -(|ww k| * rexp (-wa k * grid (sN q) (sN q) ^ 2)) ≤ ww k * rexp (-wa k * x ^ 2)
    linear_combination |ww k| * ex_an (wa_nn k) (grid_pos _ _).le l + exp (-wa k * x ^ 2) * neg_abs_le (ww k)
  --> i : ℕ;  hi : i < sN q;  l : grid (sN q) i ≤ x;  m : x ≤ grid (sN q) (i + 1)
  · exact K _ _ _ (grid_pos _ _).le l (wlo_le (grid_pos _ _).le l m) (one_div_le_one_div_of_le · m) (C i hi)
theorem sG_le {q} (hq : q < 5) {x : ℝ} (hx : 0 < x) : sG q x ≤ 1 / x := by
  obtain ⟨a, b⟩ := rad2 hq hx.le; /-> a : 0 < if q = 3 then wf x else 1000000000;  b : 0 < x → (sG q x + 1 / if q = 3 then wf x else 1000000000) ≤ 1 / x -/ linarith [b hx, one_div_pos.2 a]

end Numerics
end
noncomputable section namespace Numerics set_option autoImplicit false set_option maxHeartbeats 800000 set_option maxRecDepth 10000 open MeasureTheory Finset Filter Topology open Real (exp) open scoped Real 
theorem tri_sum (n) (w : ℕ → ℝ) (X : ℕ → ℕ → ℝ) : ∑ k ∈ range n, w k * ∑ l ∈ range n, w l * X k l =
    ∑ k ∈ range n, w k * (w k * X k k / 2 + ∑ l ∈ range k, w l * X k l) + ∑ k ∈ range n, w k * (w k * X k k / 2 + ∑ l ∈ range k, w l * X l k) := by
  induction n with
  --> ⊢ ∑ k ∈ range 0, w k * ∑ l ∈ range 0, w l * X k l = ∑ k ∈ range 0, … + ∑ k ∈ range 0, …
  | zero => simp
  | succ n ih =>
    --> ih : ∑ k ∈ range n, w k * ∑ l ∈ range n, w l * X k l = ∑ k ∈ range n, w k * (w k * X k k / 2 + ∑ l ∈ range k, w l * X k l) + ∑ k ∈ range n, w k * (w k * X k k / 2 + ∑ l ∈ range k, w l * X l k)
    --> ⊢ ∑ k ∈ range (n + 1), w k * ∑ l ∈ range (n + 1), w l * X k l = ∑ k ∈ range (n + 1), … + ∑ k ∈ range (n + 1), …
    simp only [sum_range_succ, mul_add, sum_add_distrib] at ih ⊢
    --> ih : … = ∑ x ∈ range n, w x * (w x * X x x / 2) + ∑ x ∈ range n, w x * ∑ l ∈ range x, w l * X x l + (∑ x ∈ range n, w x * (w x * X x x / 2) + ∑ x ∈ range n, w x * ∑ l ∈ range x, w l * X l x)
    --> ⊢ (long)
    rw [ih, rcongr (f := fun k => w k * (w n * X k n)) fun k _ => mul_left_comm _ _ _, ← mul_sum]; ring
theorem ga_nn (k) : 0 ≤ ga k := by unfold ga; /-> ⊢ 0 ≤ if k < rn 0 then ra 0 k else if k < rn 0 + rn 1 then ra 1 (k - rn 0) else if k < rn 0 + rn 1 + rn 2 then ra 2 (k - (rn 0 + rn 1)) else 0 -/ split_ifs <;> simp
theorem l1a_nn (k) : 0 ≤ l1a k := by unfold l1a; /-> ⊢ 0 ≤ if k < rn 3 then ra 3 k else 0 -/ split_ifs <;> simp
theorem l2a_nn (k) : 0 ≤ l2a k := by unfold l2a; split_ifs <;> simp
theorem l3a_nn (k) : 0 ≤ l3a k := by unfold l3a; split_ifs <;> simp
theorem l4a_nn (k) : 0 ≤ l4a k := by unfold l4a; split_ifs <;> simp
def fr (n : ℕ) (m : ℕ → ℕ → ℝ) (l : ℕ → V →ₗ[ℝ] ℝ) : Form := ∑ a ∈ range n, ∑ b ∈ range n, m a b • (l a).smulRight (l b)
theorem fr_ap (n m l f g) : fr n m l f g = ∑ a ∈ range n, l a f * ∑ b ∈ range n, m a b * l b g := by simp [fr, mul_sum, mul_left_comm]
theorem fr_comm {n m} (h : ∀ a < n, ∀ b < n, m a b = m b a) (l f g) : fr n m l f g = fr n m l g f := by
  simp only [fr_ap, mul_sum]; rw [sum_comm]; /-> ⊢ ∑ y ∈ range n, ∑ x ∈ range n, (l x) f * (m x y * (l y) g) = ∑ x ∈ range n, ∑ i ∈ range n, (l x) g * (m x i * (l i) f) -/ exact rcongr fun a x => rcongr fun b y => by rw [h a x b y]; /-> a : ℕ;  x : a < n;  b : ℕ;  y : b < n  ⊢ (l b) f * (m b a * (l a) g) = (l a) g * (m b a * (l b) f) -/ ring
variable [FF0]
theorem BP : PS (Bk kB) := Bk_ps f_gam.1.le
theorem master1 {t : ℝ} (t0 : 0 < t) (z f) : 2 * ip z (val f) ≤ Gam 1 z z / t + t * Bk kB f f := by
  have := master_t one_lt_two t0 z f; /-> this : 2 * (ip z) (val f) ≤ ((Gam 1) z) z / t + t * ((Bk (hk 1)) f) f -/ rwa [f_gam.2.1] at this
def gP : BF Space := lc gK gw fun k => gau (ga k) (oz (gz k))
def gee (i : ℕ) : V := bs (i) 0
def gff (a i : ℕ) : Fn Space := if a = 0 then ml gP (bv (i) 0) else if a = 1 then bv (i) 0 else bb (i) 0
theorem gP_ml (f) : ml gP f = lc gK gw fun k => ml (gau (ga k) (oz (gz k))) f := by simp [gP, lc]
theorem gW_eq (i) (hi : i < gn) (j) (hj : j < gn) : Wf gP (gee i) (gee j) = gW i j := by
  simp [gP, lc, gee, Wf_bs (ga_nn _), gW, gW1, f_gq i hi j hj]
theorem gtl (k d f) : ml (g1 (ga k) (ax d (gz k))) (lob 0 f 0) = lc (nl f) (gTM k d f) fun l => nd 0 (gTV k f) (gTZ k d f l) := by
  simp only [lob, lc, map_sum, map_smul, g1_nd (LV_pos f) (ga_nn k), gTM, gTV, gTZ, mul_smul]
theorem gX_eq (k l d f g) {s} (h : 0 ≤ s) : h1 s (ml (g1 (ga k) (ax d (gz k))) (lob 0 f 0)) (ml (g1 (ga l) (ax d (gz l))) (lob 0 g 0)) = gX0 k l d f g (-1 / (gTV k f + gTV l g + s)) := by
  have p : ∀ k f, 0 < gTV k f := fun k f => tv_pos (LV_pos f) (ga_nn k)
  rw [gtl, gtl, lc_l]; simp only [lc_r, h1_nd h (p _ _) (p _ _) zero_le_one zero_le_one, gX0, mul_sum, sum_mul]; scs
  --> x✝ : x✝¹ ∈ range (nl f)
  --> ⊢ ∑ i ∈ range (nl g), gTM k d f x✝¹ * (gTM l d g i * ND (0 + 0) (gTV k f + gTV l g + s) (gTZ k d f x✝¹ - gTZ l d g i)) = ∑ i ∈ range (nl g), gTM k d f x✝¹ * gTM l d g i * rexp ((gTZ k d f x✝¹ - gTZ l d g i) ^ 2 * (-1 / (gTV k f + gTV l g + s))) * √(-(-1 / (gTV k f + gTV l g + s)) / π)
  generalize gTV k f + gTV l g + s = v; generalize gTZ k d f _ - _ = x
  --> v x : ℝ
  --> ⊢ ∑ i ∈ range (nl g), gTM k d f x✝¹ * (gTM l d g i * ND (0 + 0) v (gTZ k d f x✝¹ - gTZ l d g i)) = ∑ i ∈ range (nl g), gTM k d f x✝¹ * gTM l d g i * rexp ((gTZ k d f x✝¹ - gTZ l d g i) ^ 2 * (-1 / v)) * √(-(-1 / v) / π)
  rw [show -(-1 / v) / π = (π * v)⁻¹ by ring, Real.sqrt_inv]; simp only [ND, NN, add_zero, if_true]; ring_nf
  --> ⊢ ∑ x ∈ range (nl g), gTM k d f x✝¹ * gTM l d g x * rexp (gTZ k d f x✝¹ * gTZ l d g x * v⁻¹ * 2 - gTZ k d f x✝¹ ^ 2 * v⁻¹ - gTZ l d g x ^ 2 * v⁻¹) * (√(v * π))⁻¹ = ∑ x ∈ range (nl g), gTM k d f x✝¹ * (√(v * π))⁻¹ * gTM l d g x * rexp (gTZ k d f x✝¹ * v⁻¹ * gTZ l d g x * 2 - gTZ k d f x✝¹ ^ 2 * v⁻¹ - v⁻¹ * gTZ l d g x ^ 2)
  all_goals (sc1; ring_nf)
theorem gY_eq (k d f g) {s o} (h : 0 ≤ s) (ho : o ≤ 1) : h1 s (ml (g1 (ga k) (ax d (gz k))) (lob 0 f 0)) (lob o g 0) =
    ∑ a ∈ range (nl f), ∑ b ∈ range (nl g), gTM k d f a * LM g b * ND o (gTV k f + LV g + s) (gTZ k d f a - LZ g b) := by
  have p : ∀ k f, 0 < gTV k f := fun k f => tv_pos (LV_pos f) (ga_nn k)
  rw [gtl, lc_l]; /-> ⊢ ∑ i ∈ range (nl f), gTM k d f i * ((h1 s) (nd 0 (gTV k f) (gTZ k d f i))) (lob o g 0) = … -/ simp only [lob, lc_r, h1_nd h (p _ _) (LV_pos _) zero_le_one ho, mul_sum, zero_add, add_zero, mul_assoc]
theorem gG3_eq (a) (ha : a < 3) (i) (hi : i < gn) (b) (hb : b < 3) (j) (hj : j < gn) : Gam 1 (gff a i) (gff b j) = gG3 a i b j := by
  have A : ∀ i < gn, ∀ j < gn, Gam 1 (gff 0 i) (gff 1 j) = gWS i j ∧ Gam 1 (gff 0 i) (gff 2 j) = gWB i j ∧ Gam 1 (gff 1 i) (gff 1 j) = gSS i j ∧
      Gam 1 (gff 1 i) (gff 2 j) = gSB i j ∧ Gam 1 (gff 2 i) (gff 2 j) = gBB 1 i j := fun i hi j hj => by
    --> hi✝ : i✝ < gn;  hj✝ : j✝ < gn
    --> ⊢ ((Gam 1) (gff 0 i)) (gff 1 j) = gWS i j ∧ ((Gam 1) (gff 0 i)) (gff 2 j) = gWB i j ∧ ((Gam 1) (gff 1 i)) (gff 1 j) = gSS i j ∧ ((Gam 1) (gff 1 i)) (gff 2 j) = gSB i j ∧ ((Gam 1) (gff 2 i)) (gff 2 j) = gBB 1 i j
    simp only [Gam_ap]
    --> ⊢ ∑ h ∈ range (hn 1), hw 1 h * ((hp (hs 1 h)) (gff 0 i)) (gff 1 j) = gWS i j ∧ ∑ h ∈ range (hn 1), hw 1 h * ((hp (hs 1 h)) (gff 0 i)) (gff 2 j) = gWB i j ∧ ∑ h ∈ range (hn 1), hw 1 h * ((hp (hs 1 h)) (gff 1 i)) (gff 1 j) = gSS i j ∧ ∑ h ∈ range (hn 1), hw 1 h * ((hp (hs 1 h)) (gff 1 i)) (gff 2 j) = gSB i j ∧ ∑ h ∈ range (hn 1), hw 1 h * ((hp (hs 1 h)) (gff 2 i)) (gff 2 j) = gBB 1 i j
    simp [gff, gP_ml, lc_l, bv, gau_t3 (ga_nn _), hp_t3, hp_tb, hp_bb, gY_eq, h1_lob, gWS, gWB, gSS, gSB, gBB, gY, gH, f_gq i hi j hj]
  have B : Gam 1 (gff 0 i) (gff 0 j) = gWW i j + gWW j i := by
    have C : ∀ i < gn, ∀ j < gn, ∀ h k l, l ≤ k → gX (gqi 0 i j) h k l * gX (gqi 1 i j) h k l * gX (gqi 2 i j) h k l =
        hp (hs 1 h) (ml (gau (ga k) (oz (gz k))) (bv (i) 0)) (ml (gau (ga l) (oz (gz l))) (bv (j) 0)) := fun i hi j hj h k l m => by
      --> hi✝ : i✝ < gn;  hj✝ : j✝ < gn;  h k l : ℕ;  m : l ≤ k
      --> ⊢ gX (gqi 0 i j) h k l * gX (gqi 1 i j) h k l * gX (gqi 2 i j) h k l = ((hp (hs 1 h)) ((ml (gau (ga k) (oz (gz k)))) (bv i 0))) ((ml (gau (ga l) (oz (gz l)))) (bv j 0))
      simp [bv, gau_t3 (ga_nn _), hp_t3, gX_eq, gX, m, f_gq i hi j hj]
    simp only [gff, if_true, Gam_ap, gWW, gX3]; rw [← sum_add_distrib]; sc1
    --> x✝ : x✝¹ ∈ range (hn 1)  ⊢ (long)
    rw [← mul_add, gP_ml, gP_ml, lc_l]; simp only [lc_r]; rw [tri_sum]; congr 2 <;> sc1
    --> x✝² : x✝³ ∈ range (hn 1);  x✝ : x✝¹ ∈ range gK  ⊢ (long)
    · rw [C i hi j hj _ _ _ le_rfl]; congr 2; /-> ⊢ ∑ l ∈ range x✝¹, gw l * ((hp (hs 1 x✝³)) ((ml (gau (ga x✝¹) (oz (gz x✝¹)))) (bv i 0))) ((ml (gau (ga l) (oz (gz l)))) (bv j 0)) = ∑ l ∈ range x✝¹, gw l * (gX (gqi 0 i j) x✝³ x✝¹ l * gX (gqi 1 i j) x✝³ x✝¹ l * gX (gqi 2 i j) x✝³ x✝¹ l) -/ exact rcongr fun l m => by rw [C i hi j hj _ _ _ m.le]
    --> x✝² : x✝³ ∈ range (hn 1);  x✝ : x✝¹ ∈ range gK  ⊢ (long)
    · rw [C j hj i hi _ _ _ le_rfl, hp_comm (hs_nn _ _)]; congr 2; /-> ⊢ ∑ l ∈ range x✝¹, gw l * ((hp (hs 1 x✝³)) ((ml (gau (ga l) (oz (gz l)))) (bv i 0))) ((ml (gau (ga x✝¹) (oz (gz x✝¹)))) (bv j 0)) = ∑ l ∈ range x✝¹, gw l * (gX (gqi 0 j i) x✝³ x✝¹ l * gX (gqi 1 j i) x✝³ x✝¹ l * gX (gqi 2 j i) x✝³ x✝¹ l) -/ exact rcongr fun l m => by rw [C j hj i hi _ _ _ m.le, hp_comm (hs_nn _ _)]
  have a1 := A i hi j hj; have a2 := A j hj i hi; simp only [Gam_comm 1 _ (gff _ i)] at a2
  --> a1 : ((Gam 1) (gff 0 i)) (gff 1 j) = gWS i j ∧ ((Gam 1) (gff 0 i)) (gff 2 j) = gWB i j ∧ ((Gam 1) (gff 1 i)) (gff 1 j) = gSS i j ∧ ((Gam 1) (gff 1 i)) (gff 2 j) = gSB i j ∧ ((Gam 1) (gff 2 i)) (gff 2 j) = gBB 1 i j
  --> a2 : ((Gam 1) (gff 1 i)) (gff 0 j) = gWS j i ∧ ((Gam 1) (gff 2 i)) (gff 0 j) = gWB j i ∧ ((Gam 1) (gff 1 i)) (gff 1 j) = gSS j i ∧ ((Gam 1) (gff 2 i)) (gff 1 j) = gSB j i ∧ ((Gam 1) (gff 2 i)) (gff 2 j) = gBB 1 j i
  interval_cases a <;> interval_cases b
  --> ha hb : 0 < 3  ⊢ ((Gam 1) (gff 0 i)) (gff 0 j) = gG3 0 i 0 j
  exacts [B, a1.1, a1.2.1, a2.1, a1.2.2.1, a1.2.2.2.1, a2.2.1, a2.2.2.2.1, a1.2.2.2.2]
def gZZ (A : ℕ → ℕ → ℝ) : Fn Space := ∑ a ∈ range 3, lc gn (A a) (gff a)
theorem gZZ_G (A B) : Gam 1 (gZZ A) (gZZ B) = ∑ a ∈ range 3, ∑ i ∈ range gn, A a i * ∑ b ∈ range 3, ∑ j ∈ range gn, B b j * gG3 a i b j := by
  rw [gZZ, map_sum (Gam 1), LinearMap.sum_apply]; refine rcongr fun a ha => ?_; rw [lc_l]; refine rcongr fun i hi => ?_
  --> a : ℕ;  ha : a < 3;  i : ℕ;  hi : i < gn
  --> ⊢ A a i * ((Gam 1) (gff a i)) (gZZ B) = A a i * ∑ b ∈ range 3, ∑ j ∈ range gn, B b j * gG3 a i b j
  rw [gZZ, map_sum]; congr 1; refine rcongr fun b hb => ?_; rw [lc_r]; /-> b : ℕ;  hb : b < 3  ⊢ ∑ i_1 ∈ range gn, B b i_1 * ((Gam 1) (gff a i)) (gff b i_1) = ∑ j ∈ range gn, B b j * gG3 a i b j -/ exact rcongr fun j hj => by rw [gG3_eq a ha i hi b hb j hj]
theorem gZZ_ip {y} (o : ∀ i < gn, Bk kB (gee i) y = 0) (A) : ip (gZZ A) (val y) = Wf gP (lc gn (A 0) gee) y + ip (lc gn (A 1) fun i => bv (i) 0) (val y) := by
  have := lc_o o (A 2); simp only [lc_l, gee] at this
  --> this : ∑ i ∈ range gn, A 2 i * ((Bk kB) (bs i 0)) y = 0
  simp [gZZ, sum_range_succ _ 2, sum_range_succ _ 1, lc, gff, bb_ip, this, Wf_ap, gee]
def gbx (b : ℕ) : Fn Space := box (gLo b) (gHi b)
theorem gpw (x) : gP x ≤ gk0 + ∑ b ∈ range gnb, gWb b * gbx b x ∧ ∑ b ∈ range gnb, gbx b x ≤ 1 := by
  obtain ⟨n, A, B, C, R0, D, E, G, -⟩ := f_gtree
  --> n : gnb ≤ gnt + 1
  --> A : ∀ b < 2 * gnt + 1, gpm b < 2 * gnt + 1 ∧ gpinv (gpm b) = b ∧ ∀ d < 3, gLo b d < gHi b d
  --> B : ∀ k < gnt, gsd k < 3 ∧ ∀ d < 3, glo (gpm (2 * k + 1)) d = glo (gnt + 1 + k) d ∧ ghi (gpm (2 * k + 2)) d = ghi (gnt + 1 + k) d ∧ (d = gsd k ∧ ghi (gpm (2 * k + 1)) d = glo (gpm (2 * k + 2)) d ∨ d ≠ gsd k ∧ ghi (gpm (2 * k + 1)) d = ghi (gnt + 1 + k) d ∧ glo (gpm (2 * k + 2)) d = glo (gnt + 1 + k) d)
  --> C : ∀ b < gnt + 1, gsup b ≤ gk0 + if b < gnb then gWb b else 0;  R0 : 0 ≤ gR
  --> D : ∀ k < gK, ∀ d < 3, gLo (gpm 0) d ≤ ax d (gz k) - gR ∧ ax d (gz k) + gR ≤ gHi (gpm 0) d
  --> E : ∑ k ∈ range gK, ub (gw k) (ga k) (gR ^ 2) ≤ gk0
  --> G : ∀ b < gnb, 0 < gWb b ∧ ∀ d < 3, gWb b * ((gHi b d - gLo b d) / 3.14) ^ 2 ≤ gthP / 2
  have T := tree_sum (q := gpinv) (gbx · x) (fun b h => ⟨(A b h).1, (A b h).2.1⟩) fun k h =>
    box_split (co := gco) (A _ (A _ (by omega)).1).2.2 (A _ (A _ (by omega)).1).2.2 (B k h) x
  --> T : ∑ b ∈ range (gnt + 1), (gbx b) x = (gbx (gpm 0)) x
  have N : ∀ b, 0 ≤ gbx b x := fun b => box_nn ..
  have S := (sum_le_sum_of_subset_of_nonneg (range_mono n) fun b _ _ => N b).trans_eq T
  --> S : ∑ i ∈ range gnb, (gbx i) x ≤ (gbx (gpm 0)) x
  have P : gP x = ∑ k ∈ range gK, gw k * gau (ga k) (oz (gz k)) x := by simp [gP, lc]
  clear A B
  rcases box_01 (gLo (gpm 0)) (gHi (gpm 0)) x with ⟨e, m⟩ | ⟨e, -⟩ <;> rw [← gbx] at e <;> refine ⟨?_, by linarith⟩
  --> e : (gbx (gpm 0)) x = 0;  m : ¬∀ (d : Fin 3), gLo (gpm 0) ↑d < x.ofLp d ∧ x.ofLp d ≤ gHi (gpm 0) ↑d
  --> ⊢ gP x ≤ gk0 + ∑ b ∈ range gnb, gWb b * (gbx b) x
  · obtain ⟨d, m⟩ := not_forall.1 m
    --> d : Fin 3;  m : ¬(gLo (gpm 0) ↑d < x.ofLp d ∧ x.ofLp d ≤ gHi (gpm 0) ↑d)
    refine le_add_of_le_of_nonneg (P.trans_le (le_trans (sum_le_sum fun k h => ub_le (ga_nn k) ?_) E)) (sum_nonneg fun b h => mul_nonneg (G b (mem_range.1 h)).1.le (N b))
    --> k : ℕ;  h : k ∈ range gK  ⊢ gR ^ 2 ≤ ‖x - oz (gz k)‖ ^ 2
    gcongr; refine le_trans ?_ (PiLp.norm_apply_le _ d); have := D k (mem_range.1 h) d d.2
    --> this : gLo (gpm 0) ↑d ≤ ax (↑d) (gz k) - gR ∧ ax (↑d) (gz k) + gR ≤ gHi (gpm 0) ↑d
    --> ⊢ gR ≤ ‖(x - oz (gz k)).ofLp d‖
    by_contra! l; simp [abs_lt] at l; /-> l : ax (↑d) (gz k) < gR + x.ofLp d ∧ x.ofLp d - ax (↑d) (gz k) < gR  ⊢ False -/ exact m ⟨by linarith, by linarith⟩
  --> e : (gbx (gpm 0)) x = 1  ⊢ gP x ≤ gk0 + ∑ b ∈ range gnb, gWb b * (gbx b) x
  · rw [e] at T; rw [← sub_le_iff_le_add', ← mul_one (_ - _), ← T, mul_sum, sum_cut n]; refine sum_le_sum fun b h => ?_
    --> T : ∑ b ∈ range (gnt + 1), (gbx b) x = 1;  b : ℕ;  h : b ∈ range (gnt + 1)
    --> ⊢ (gP x - gk0) * (gbx b) x ≤ if b < gnb then gWb b * (gbx b) x else 0
    rcases box_01 (gLo b) (gHi b) x with ⟨e, -⟩ | ⟨e, m⟩ <;> simp only [gbx, e, mul_zero, ite_self, le_refl, mul_one]
    --> e : (box (gLo b) (gHi b)) x = 1;  m : ∀ (d : Fin 3), gLo b ↑d < x.ofLp d ∧ x.ofLp d ≤ gHi b ↑d
    --> ⊢ gP x - gk0 ≤ if b < gnb then gWb b else 0
    rw [sub_le_iff_le_add', P]; refine le_trans (sum_le_sum fun k _ => ub_le (ga_nn k) ?_) (C b (mem_range.1 h))
    --> k : ℕ;  x✝ : k ∈ range gK
    --> ⊢ ∑ d ∈ range 3, max 0 (max (gLo b d - ax d (gz k)) (ax d (gz k) - gHi b d)) ^ 2 ≤ ‖x - oz (gz k)‖ ^ 2
    rw [EuclideanSpace.norm_sq_eq, sum_range]; refine sum_le_sum fun d _ => pow_le_pow_left₀ (le_max_left _ _) ?_ 2
    --> d : Fin 3;  x✝ : d ∈ univ
    --> ⊢ max 0 (max (gLo b ↑d - ax (↑d) (gz k)) (ax (↑d) (gz k) - gHi b ↑d)) ≤ ‖(x - oz (gz k)).ofLp d‖
    simp only [PiLp.sub_apply, oz_ap, Real.norm_eq_abs]; have := m d
    --> this : gLo b ↑d < x.ofLp d ∧ x.ofLp d ≤ gHi b ↑d
    --> ⊢ max 0 (max (gLo b ↑d - ax (↑d) (gz k)) (ax (↑d) (gz k) - gHi b ↑d)) ≤ |x.ofLp d - ax (↑d) (gz k)|
    exact max_le (abs_nonneg _) (max_le (le_abs.2 (.inl (by linarith))) (le_abs.2 (.inr (by linarith))))
theorem gcrude {y} (o : ∀ i < gn, Bk kB (gee i) y = 0) : Wf gP y y ≤ gth * Bk kB y y := by
  obtain ⟨n, A, -, -, -, -, -, G, t0, t1, t2, t3⟩ := f_gtree
  --> n : gnb ≤ gnt + 1
  --> A : ∀ b < 2 * gnt + 1, gpm b < 2 * gnt + 1 ∧ gpinv (gpm b) = b ∧ ∀ d < 3, gLo b d < gHi b d
  --> G : ∀ b < gnb, 0 < gWb b ∧ ∀ d < 3, gWb b * ((gHi b d - gLo b d) / 3.14) ^ 2 ≤ gthP / 2
  --> t0 : 0 < gthP;  t1 : 0 < gth1;  t2 : gthP + gth1 ≤ gth;  t3 : gk0 + gth1 * hk 0 ≤ gth * kB
  have O : ∀ b < gnb, ∀ d < 3, gLo b d < gHi b d := fun b h => (A b (by omega)).2.2
  let v := fun b => ∏ d ∈ range 3, (gHi b d - gLo b d)
  let x := fun b => gWb b * ip (gbx b) (val y) / v b
  have a1 := Wf_mono gP (gk0 • one + ∑ b ∈ range gnb, gWb b • (gbx b).b) (fun x => by simpa using (gpw x).1) y
  --> a1 : ((Wf gP) y) y ≤ ((Wf (gk0 • one + ∑ b ∈ range gnb, gWb b • (gbx b).b)) y) y
  have a2 := Mf_mono (∑ b ∈ range gnb, (gbx b).b) one (fun x => by simpa using (gpw x).2) y
  --> a2 : ((Mf (∑ b ∈ range gnb, (gbx b).b)) y) y ≤ ((Mf one) y) y
  simp only [Wf_add, Wf_smul, Wf_sum, Mf_sum] at a1 a2
  --> a1 : ((Wf gP) y) y ≤ gk0 * ((Wf one) y) y + ∑ x ∈ range gnb, gWb x * ((Wf (gbx x).b) y) y
  --> a2 : ∑ i ∈ range gnb, ((Mf (gbx i).b) y) y ≤ ((Mf one) y) y
  have a3 : ∑ b ∈ range gnb, gWb b * Wf (gbx b).b y y ≤ ip (lc gnb x gbx) (val y) + gthP * ∑ b ∈ range gnb, Mf (gbx b).b y y := by
    rw [lc_l, mul_sum, ← sum_add_distrib]; refine sum_le_sum fun b h => ?_; rw [mem_range] at h
    --> b : ℕ;  h : b < gnb
    --> ⊢ gWb b * ((Wf (gbx b).b) y) y ≤ x b * (ip (gbx b)) (val y) + gthP * ((Mf (gbx b).b) y) y
    exact (poin (O b h) (G b h).1 (G b h).2 y).trans_eq (by simp only [x, v, gbx]; /-> ⊢ gWb b * (ip (box (gLo b) (gHi b))) (val y) ^ 2 / ∏ d ∈ range 3, (gHi b d - gLo b d) + gthP * ((Mf (box (gLo b) (gHi b)).b) y) y = (gWb b * (ip (box (gLo b) (gHi b))) (val y) / ∏ d ∈ range 3, (gHi b d - gLo b d)) * (ip (box (gLo b) (gHi b))) (val y) + gthP * ((Mf (box (gLo b) (gHi b)).b) y) y -/ ring)
  let d := fun r => lc gn (gD r) fun i => bb (i) 0
  let c := fun r => ∑ b ∈ range gnb, x b * gCD b r
  have d1 : ip (lc gn c d) (val y) = 0 := lc_o (fun r _ => lc_o (fun i h => (bb_ip ..).trans (o i h)) _) _
  have d2 : Gam 0 (lc gnb x gbx) (lc gn c d) = ∑ r ∈ range gn, c r ^ 2 := by
    rw [lc_r]; sc1; rw [sq, lc_l]; congr 1; refine rcongr fun b h => ?_; rw [lc_r]; congr 1; sc1; congr 1
    --> x✝³ : ℕ;  x✝² : x✝³ ∈ range gn;  b : ℕ;  h : b < gnb;  x✝¹ : ℕ;  x✝ : x✝¹ ∈ range gn
    --> ⊢ ((Gam 0) (gbx b)) (bb x✝¹ 0) = gC b x✝¹
    have : ∀ d < 3, ∀ o ≤ 1, ∀ i s, h1 (hs 0 s) (box1 (gLo b d) (gHi b d)) (lob o (F (i) d) 0) = gbe b i s o d := fun d l o ho i s => by
      --> d1 : (ip (lc gn c d✝)) (val y) = 0;  d : ℕ;  l : d < 3;  o : ℕ;  ho : o ≤ 1;  i s : ℕ
      --> ⊢ ((h1 (hs 0 s)) (box1 (gLo b d) (gHi b d))) (lob o (F i d) 0) = gbe b i s o d
      simp only [lob, lc_r, h1_r (hs_nn _ _) (LV_pos _) ho, box_nd (O b h d l).le (add_pos_of_pos_of_nonneg (LV_pos _) (hs_nn _ _)) ho, mul_sub, sum_sub_distrib]; /-> ⊢ ∑ x ∈ range (nl (F i d)), LM (F i d) x * FE o (LV (F i d) + hs 0 s) (gHi b d - (LZ (F i d) x + 0)) - ∑ x ∈ range (nl (F i d)), LM (F i d) x * FE o (LV (F i d) + hs 0 s) (gLo b d - (LZ (F i d) x + 0)) = gbe b i s o d -/ rfl
    simp [Gam_ap, gbx, box, hp_tb, this, gC]
  have d3 := lc_q (Gam 0) (n := gn) (e := d) (m := fun r s => ∑ i ∈ range gn, gD r i * gDB s i) (fun r _ s _ => by
    --> r : ℕ;  x✝¹ : r < gn;  s : ℕ;  x✝ : s < gn
    --> ⊢ ((Gam 0) (d r)) (d s) = ∑ i ∈ range gn, gD r i * gDB s i
    rw [lc_l]; refine rcongr fun i hi => ?_; rw [lc_r]; congr 1; exact rcongr fun j hj => by simp [Gam_ap, hp_bb, gBB, gH, f_gq i hi j hj]) c
  --> d3 : ((Gam 0) (lc gn c d)) (lc gn c d) = qf gn (fun r s => ∑ i ∈ range gn, gD r i * gDB s i) c
  have d4 := f_gD.q c; push_cast at d4; rw [qf_sub, qf_diag, ← d3] at d4
  --> d4 : 0 ≤ ∑ i ∈ range gn, 1 * c i ^ 2 - ((Gam 0) (lc gn c d)) (lc gn c d)
  have d5 := psd.tri f_gcrude (m' := fun a b => (if a = b then gth1 * v a / gWb a else 0) - Gam 0 (gbx a) (gbx b) + ∑ r ∈ range gn, gCD a r * gCD b r)
    (fun a b => by by_cases e : a = b; rw [e]; simp only [e, Ne.symm e, if_false, Gam_comm 0 (gbx a), mul_comm (gCD a _)]) (fun a ha b l => by
      --> a : ℕ;  ha : a < gnb;  b : ℕ;  l : b ≤ a
      --> ⊢ gCM a b = (if a = b then gth1 * v a / gWb a else 0) - ((Gam 0) (gbx a)) (gbx b) + ∑ r ∈ range gn, gCD a r * gCD b r
      have hb := l.trans_lt ha; unfold gCM; congr 2
      --> hb : b < gnb
      --> ⊢ ∑ h ∈ range (hn 0), hw 0 h * (gbb h 0 (glo a 0) (ghi a 0) (glo b 0) (ghi b 0) * gbb h 1 (glo a 1) (ghi a 1) (glo b 1) (ghi b 1) * gbb h 2 (glo a 2) (ghi a 2) (glo b 2) (ghi b 2)) = ((Gam 0) (gbx a)) (gbx b)
      have := fun d l s => h1_box (O a ha d l).le (O b hb d l).le (hs_nn 0 s)
      --> this : ∀ d < 3, ∀ (s : ℕ), ((h1 (hs 0 s)) (box1 (gLo a d) (gHi a d))) (box1 (gLo b d) (gHi b d)) = FF (hs 0 s) (gHi a d - gLo b d) - FF (hs 0 s) (gLo a d - gLo b d) - FF (hs 0 s) (gHi a d - gHi b d) + FF (hs 0 s) (gLo a d - gHi b d)
      simp only [Gam_ap, gbx, box, hp_t3 (hs_nn _ _), this 0 (by omega), this 1 (by omega), this 2 (by omega)]; rfl) x
  --> d5 : 0 ≤ qf gnb (fun a b => (if a = b then gth1 * v a / gWb a else 0) - ((Gam 0) (gbx a)) (gbx b) + ∑ r ∈ range gn, gCD a r * gCD b r) x
  rw [qf_add, qf_sub, qf_diag, qf_gram, ← lc_q (Gam 0) fun _ _ _ _ => rfl] at d5
  --> d5 : 0 ≤ ∑ i ∈ range gnb, gth1 * v i / gWb i * x i ^ 2 - ((Gam 0) (lc gnb x gbx)) (lc gnb x gbx) + ∑ r ∈ range gn, (∑ i ∈ range gnb, x i * gCD i r) ^ 2
  have d6 : ∑ b ∈ range gnb, gth1 * v b / gWb b * x b ^ 2 = gth1 * ip (lc gnb x gbx) (val y) := by
    rw [lc_l, mul_sum]; sc1; simp only [x]; /-> x✝¹ : ℕ;  x✝ : x✝¹ ∈ range gnb  ⊢ gth1 * v x✝¹ / gWb x✝¹ * (gWb x✝¹ * (ip (gbx x✝¹)) (val y) / v x✝¹) ^ 2 = gth1 * (gWb x✝¹ * (ip (gbx x✝¹)) (val y) / v x✝¹ * (ip (gbx x✝¹)) (val y)) -/ field_simp
  have m := master_t two_pos t1 (lc gnb x gbx - lc gn c d) y
  --> m : 2 * (ip (lc gnb x gbx - lc gn c d)) (val y) ≤ ((Gam 0) (lc gnb x gbx - lc gn c d)) (lc gnb x gbx - lc gn c d) / gth1 + gth1 * ((Bk (hk 0)) y) y
  have d7 : Gam 0 (lc gnb x gbx - lc gn c d) (lc gnb x gbx - lc gn c d) / gth1 ≤ ip (lc gnb x gbx) (val y) := by
    rw [div_le_iff₀ t1]; simp only [map_sub, LinearMap.sub_apply, one_mul] at d4 ⊢
    --> d4 : 0 ≤ ∑ x ∈ range gn, c x ^ 2 - ((Gam 0) (lc gn c d)) (lc gn c d)
    --> ⊢ ((Gam 0) (lc gnb x gbx)) (lc gnb x gbx) - ((Gam 0) (lc gn c d)) (lc gnb x gbx) - (((Gam 0) (lc gnb x gbx)) (lc gn c d) - ((Gam 0) (lc gn c d)) (lc gn c d)) ≤ (ip (lc gnb x gbx)) (val y) * gth1
    change 0 ≤ _ + ∑ r ∈ range gn, c r ^ 2 at d5; /-> d5 : 0 ≤ … + ∑ r ∈ range gn, c r ^ 2 -/ linarith [Gam_comm 0 (lc gnb x gbx) (lc gn c d)]
  rw [map_sub ip, LinearMap.sub_apply, d1, Bk_ap] at m; rw [Bk_ap]
  --> m : 2 * ((ip (lc gnb x gbx)) (val y) - 0) ≤ … + gth1 * (((Mf one) y) y + hk 0 * ((Wf one) y) y)
  --> ⊢ ((Wf gP) y) y ≤ gth * (((Mf one) y) y + kB * ((Wf one) y) y)
  linear_combination a1 + a3 + gthP * a2 + m + d7 + mul_le_mul_of_nonneg_right t2 (Mf_nn y) + mul_le_mul_of_nonneg_right t3 (Wf_nn y)
def l1P : BF Space := lc l1K l1w fun k => gau (l1a k) (oz (l1z k))
def l1ee (i : ℕ) : V := bs (gn + i) 0
def l1ff (a i : ℕ) : Fn Space := if a = 0 then ml l1P (bv (gn + i) 0) else if a = 1 then bv (gn + i) 0 else bb (gn + i) 0
theorem l1P_ml (f) : ml l1P f = lc l1K l1w fun k => ml (gau (l1a k) (oz (l1z k))) f := by simp [l1P, lc]
theorem l1W_eq (i) (hi : i < ln) (j) (hj : j < ln) : Wf l1P (l1ee i) (l1ee j) = l1W i j := by
  simp [l1P, lc, l1ee, Wf_bs (l1a_nn _), l1W, l1W1, f_l1q i hi j hj]
theorem l1tl (k d f) : ml (g1 (l1a k) (ax d (l1z k))) (lob 0 f 0) = lc (nl f) (l1TM k d f) fun l => nd 0 (l1TV k f) (l1TZ k d f l) := by
  simp only [lob, lc, map_sum, map_smul, g1_nd (LV_pos f) (l1a_nn k), l1TM, l1TV, l1TZ, mul_smul]
theorem l1X_eq (k l d f g) {s} (h : 0 ≤ s) : h1 s (ml (g1 (l1a k) (ax d (l1z k))) (lob 0 f 0)) (ml (g1 (l1a l) (ax d (l1z l))) (lob 0 g 0)) = l1X0 k l d f g (-1 / (l1TV k f + l1TV l g + s)) := by
  have p : ∀ k f, 0 < l1TV k f := fun k f => tv_pos (LV_pos f) (l1a_nn k)
  rw [l1tl, l1tl, lc_l]; simp only [lc_r, h1_nd h (p _ _) (p _ _) zero_le_one zero_le_one, l1X0, mul_sum, sum_mul]; scs
  --> x✝ : x✝¹ ∈ range (nl f)
  --> ⊢ ∑ i ∈ range (nl g), l1TM k d f x✝¹ * (l1TM l d g i * ND (0 + 0) (l1TV k f + l1TV l g + s) (l1TZ k d f x✝¹ - l1TZ l d g i)) = ∑ i ∈ range (nl g), l1TM k d f x✝¹ * l1TM l d g i * rexp ((l1TZ k d f x✝¹ - l1TZ l d g i) ^ 2 * (-1 / (l1TV k f + l1TV l g + s))) * √(-(-1 / (l1TV k f + l1TV l g + s)) / π)
  generalize l1TV k f + l1TV l g + s = v; generalize l1TZ k d f _ - _ = x
  --> v x : ℝ
  --> ⊢ ∑ i ∈ range (nl g), l1TM k d f x✝¹ * (l1TM l d g i * ND (0 + 0) v (l1TZ k d f x✝¹ - l1TZ l d g i)) = ∑ i ∈ range (nl g), l1TM k d f x✝¹ * l1TM l d g i * rexp ((l1TZ k d f x✝¹ - l1TZ l d g i) ^ 2 * (-1 / v)) * √(-(-1 / v) / π)
  rw [show -(-1 / v) / π = (π * v)⁻¹ by ring, Real.sqrt_inv]; simp only [ND, NN, add_zero, if_true]; ring_nf
  --> ⊢ ∑ x ∈ range (nl g), l1TM k d f x✝¹ * l1TM l d g x * rexp (l1TZ k d f x✝¹ * l1TZ l d g x * v⁻¹ * 2 - l1TZ k d f x✝¹ ^ 2 * v⁻¹ - l1TZ l d g x ^ 2 * v⁻¹) * (√(v * π))⁻¹ = ∑ x ∈ range (nl g), l1TM k d f x✝¹ * (√(v * π))⁻¹ * l1TM l d g x * rexp (l1TZ k d f x✝¹ * v⁻¹ * l1TZ l d g x * 2 - l1TZ k d f x✝¹ ^ 2 * v⁻¹ - v⁻¹ * l1TZ l d g x ^ 2)
  all_goals (sc1; ring_nf)
theorem l1Y_eq (k d f g) {s o} (h : 0 ≤ s) (ho : o ≤ 1) : h1 s (ml (g1 (l1a k) (ax d (l1z k))) (lob 0 f 0)) (lob o g 0) =
    ∑ a ∈ range (nl f), ∑ b ∈ range (nl g), l1TM k d f a * LM g b * ND o (l1TV k f + LV g + s) (l1TZ k d f a - LZ g b) := by
  have p : ∀ k f, 0 < l1TV k f := fun k f => tv_pos (LV_pos f) (l1a_nn k)
  rw [l1tl, lc_l]; /-> ⊢ ∑ i ∈ range (nl f), l1TM k d f i * ((h1 s) (nd 0 (l1TV k f) (l1TZ k d f i))) (lob o g 0) = … -/ simp only [lob, lc_r, h1_nd h (p _ _) (LV_pos _) zero_le_one ho, mul_sum, zero_add, add_zero, mul_assoc]
theorem l1G3_eq (a) (ha : a < 3) (i) (hi : i < ln) (b) (hb : b < 3) (j) (hj : j < ln) : Gam 1 (l1ff a i) (l1ff b j) = l1G3 a i b j := by
  have A : ∀ i < ln, ∀ j < ln, Gam 1 (l1ff 0 i) (l1ff 1 j) = l1WS i j ∧ Gam 1 (l1ff 0 i) (l1ff 2 j) = l1WB i j ∧ Gam 1 (l1ff 1 i) (l1ff 1 j) = l1SS i j ∧
      Gam 1 (l1ff 1 i) (l1ff 2 j) = l1SB i j ∧ Gam 1 (l1ff 2 i) (l1ff 2 j) = l1BB 1 i j := fun i hi j hj => by
    --> hi✝ : i✝ < ln;  hj✝ : j✝ < ln
    --> ⊢ ((Gam 1) (l1ff 0 i)) (l1ff 1 j) = l1WS i j ∧ ((Gam 1) (l1ff 0 i)) (l1ff 2 j) = l1WB i j ∧ ((Gam 1) (l1ff 1 i)) (l1ff 1 j) = l1SS i j ∧ ((Gam 1) (l1ff 1 i)) (l1ff 2 j) = l1SB i j ∧ ((Gam 1) (l1ff 2 i)) (l1ff 2 j) = l1BB 1 i j
    simp only [Gam_ap]
    --> ⊢ ∑ h ∈ range (hn 1), hw 1 h * ((hp (hs 1 h)) (l1ff 0 i)) (l1ff 1 j) = l1WS i j ∧ ∑ h ∈ range (hn 1), hw 1 h * ((hp (hs 1 h)) (l1ff 0 i)) (l1ff 2 j) = l1WB i j ∧ ∑ h ∈ range (hn 1), hw 1 h * ((hp (hs 1 h)) (l1ff 1 i)) (l1ff 1 j) = l1SS i j ∧ ∑ h ∈ range (hn 1), hw 1 h * ((hp (hs 1 h)) (l1ff 1 i)) (l1ff 2 j) = l1SB i j ∧ ∑ h ∈ range (hn 1), hw 1 h * ((hp (hs 1 h)) (l1ff 2 i)) (l1ff 2 j) = l1BB 1 i j
    simp [l1ff, l1P_ml, lc_l, bv, gau_t3 (l1a_nn _), hp_t3, hp_tb, hp_bb, l1Y_eq, h1_lob, l1WS, l1WB, l1SS, l1SB, l1BB, l1Y, l1H, f_l1q i hi j hj]
  have B : Gam 1 (l1ff 0 i) (l1ff 0 j) = l1WW i j + l1WW j i := by
    have C : ∀ i < ln, ∀ j < ln, ∀ h k l, l ≤ k → l1X (l1qi 0 i j) h k l * l1X (l1qi 1 i j) h k l * l1X (l1qi 2 i j) h k l =
        hp (hs 1 h) (ml (gau (l1a k) (oz (l1z k))) (bv (gn + i) 0)) (ml (gau (l1a l) (oz (l1z l))) (bv (gn + j) 0)) := fun i hi j hj h k l m => by
      --> hi✝ : i✝ < ln;  hj✝ : j✝ < ln;  h k l : ℕ;  m : l ≤ k
      --> ⊢ l1X (l1qi 0 i j) h k l * l1X (l1qi 1 i j) h k l * l1X (l1qi 2 i j) h k l = ((hp (hs 1 h)) ((ml (gau (l1a k) (oz (l1z k)))) (bv (gn + i) 0))) ((ml (gau (l1a l) (oz (l1z l)))) (bv (gn + j) 0))
      simp [bv, gau_t3 (l1a_nn _), hp_t3, l1X_eq, l1X, m, f_l1q i hi j hj]
    simp only [l1ff, if_true, Gam_ap, l1WW, l1X3]; rw [← sum_add_distrib]; sc1
    --> x✝ : x✝¹ ∈ range (hn 1)  ⊢ (long)
    rw [← mul_add, l1P_ml, l1P_ml, lc_l]; simp only [lc_r]; rw [tri_sum]; congr 2 <;> sc1
    --> x✝² : x✝³ ∈ range (hn 1);  x✝ : x✝¹ ∈ range l1K  ⊢ (long)
    · rw [C i hi j hj _ _ _ le_rfl]; congr 2; /-> ⊢ ∑ l ∈ range x✝¹, l1w l * ((hp (hs 1 x✝³)) ((ml (gau (l1a x✝¹) (oz (l1z x✝¹)))) (bv (gn + i) 0))) ((ml (gau (l1a l) (oz (l1z l)))) (bv (gn + j) 0)) = ∑ l ∈ range x✝¹, l1w l * (l1X (l1qi 0 i j) x✝³ x✝¹ l * l1X (l1qi 1 i j) x✝³ x✝¹ l * l1X (l1qi 2 i j) x✝³ x✝¹ l) -/ exact rcongr fun l m => by rw [C i hi j hj _ _ _ m.le]
    --> x✝² : x✝³ ∈ range (hn 1);  x✝ : x✝¹ ∈ range l1K  ⊢ (long)
    · rw [C j hj i hi _ _ _ le_rfl, hp_comm (hs_nn _ _)]; congr 2; /-> ⊢ ∑ l ∈ range x✝¹, l1w l * ((hp (hs 1 x✝³)) ((ml (gau (l1a l) (oz (l1z l)))) (bv (gn + i) 0))) ((ml (gau (l1a x✝¹) (oz (l1z x✝¹)))) (bv (gn + j) 0)) = ∑ l ∈ range x✝¹, l1w l * (l1X (l1qi 0 j i) x✝³ x✝¹ l * l1X (l1qi 1 j i) x✝³ x✝¹ l * l1X (l1qi 2 j i) x✝³ x✝¹ l) -/ exact rcongr fun l m => by rw [C j hj i hi _ _ _ m.le, hp_comm (hs_nn _ _)]
  have a1 := A i hi j hj; have a2 := A j hj i hi; simp only [Gam_comm 1 _ (l1ff _ i)] at a2
  --> a1 : ((Gam 1) (l1ff 0 i)) (l1ff 1 j) = l1WS i j ∧ ((Gam 1) (l1ff 0 i)) (l1ff 2 j) = l1WB i j ∧ ((Gam 1) (l1ff 1 i)) (l1ff 1 j) = l1SS i j ∧ ((Gam 1) (l1ff 1 i)) (l1ff 2 j) = l1SB i j ∧ ((Gam 1) (l1ff 2 i)) (l1ff 2 j) = l1BB 1 i j
  --> a2 : ((Gam 1) (l1ff 1 i)) (l1ff 0 j) = l1WS j i ∧ ((Gam 1) (l1ff 2 i)) (l1ff 0 j) = l1WB j i ∧ ((Gam 1) (l1ff 1 i)) (l1ff 1 j) = l1SS j i ∧ ((Gam 1) (l1ff 2 i)) (l1ff 1 j) = l1SB j i ∧ ((Gam 1) (l1ff 2 i)) (l1ff 2 j) = l1BB 1 j i
  interval_cases a <;> interval_cases b
  --> ha hb : 0 < 3  ⊢ ((Gam 1) (l1ff 0 i)) (l1ff 0 j) = l1G3 0 i 0 j
  exacts [B, a1.1, a1.2.1, a2.1, a1.2.2.1, a1.2.2.2.1, a2.2.1, a2.2.2.2.1, a1.2.2.2.2]
def l1ZZ (A : ℕ → ℕ → ℝ) : Fn Space := ∑ a ∈ range 3, lc ln (A a) (l1ff a)
theorem l1ZZ_G (A B) : Gam 1 (l1ZZ A) (l1ZZ B) = ∑ a ∈ range 3, ∑ i ∈ range ln, A a i * ∑ b ∈ range 3, ∑ j ∈ range ln, B b j * l1G3 a i b j := by
  rw [l1ZZ, map_sum (Gam 1), LinearMap.sum_apply]; refine rcongr fun a ha => ?_; rw [lc_l]; refine rcongr fun i hi => ?_
  --> a : ℕ;  ha : a < 3;  i : ℕ;  hi : i < ln
  --> ⊢ A a i * ((Gam 1) (l1ff a i)) (l1ZZ B) = A a i * ∑ b ∈ range 3, ∑ j ∈ range ln, B b j * l1G3 a i b j
  rw [l1ZZ, map_sum]; congr 1; refine rcongr fun b hb => ?_; rw [lc_r]; /-> b : ℕ;  hb : b < 3  ⊢ ∑ i_1 ∈ range ln, B b i_1 * ((Gam 1) (l1ff a i)) (l1ff b i_1) = ∑ j ∈ range ln, B b j * l1G3 a i b j -/ exact rcongr fun j hj => by rw [l1G3_eq a ha i hi b hb j hj]
theorem l1ZZ_ip {y} (o : ∀ i < ln, Bk kB (l1ee i) y = 0) (A) : ip (l1ZZ A) (val y) = Wf l1P (lc ln (A 0) l1ee) y + ip (lc ln (A 1) fun i => bv (gn + i) 0) (val y) := by
  have := lc_o o (A 2); simp only [lc_l, l1ee] at this
  --> this : ∑ i ∈ range ln, A 2 i * ((Bk kB) (bs (gn + i) 0)) y = 0
  simp [l1ZZ, sum_range_succ _ 2, sum_range_succ _ 1, lc, l1ff, bb_ip, this, Wf_ap, l1ee]
def l1bx (b : ℕ) : Fn Space := box (l1Lo b) (l1Hi b)
theorem l1pw (x) : l1P x ≤ l1k0 + ∑ b ∈ range l1nb, l1Wb b * l1bx b x ∧ ∑ b ∈ range l1nb, l1bx b x ≤ 1 := by
  obtain ⟨n, A, B, C, R0, D, E, G, -⟩ := f_l1tree
  --> n : l1nb ≤ l1nt + 1
  --> A : ∀ b < 2 * l1nt + 1, l1pm b < 2 * l1nt + 1 ∧ l1pinv (l1pm b) = b ∧ ∀ d < 3, l1Lo b d < l1Hi b d
  --> B : ∀ k < l1nt, l1sd k < 3 ∧ ∀ d < 3, l1lo (l1pm (2 * k + 1)) d = l1lo (l1nt + 1 + k) d ∧ l1hi (l1pm (2 * k + 2)) d = l1hi (l1nt + 1 + k) d ∧ (d = l1sd k ∧ l1hi (l1pm (2 * k + 1)) d = l1lo (l1pm (2 * k + 2)) d ∨ d ≠ l1sd k ∧ l1hi (l1pm (2 * k + 1)) d = l1hi (l1nt + 1 + k) d ∧ l1lo (l1pm (2 * k + 2)) d = l1lo (l1nt + 1 + k) d)
  --> C : ∀ b < l1nt + 1, l1sup b ≤ l1k0 + if b < l1nb then l1Wb b else 0;  R0 : 0 ≤ l1R
  --> D : ∀ k < l1K, ∀ d < 3, l1Lo (l1pm 0) d ≤ ax d (l1z k) - l1R ∧ ax d (l1z k) + l1R ≤ l1Hi (l1pm 0) d
  --> E : ∑ k ∈ range l1K, ub (l1w k) (l1a k) (l1R ^ 2) ≤ l1k0
  --> G : ∀ b < l1nb, 0 < l1Wb b ∧ ∀ d < 3, l1Wb b * ((l1Hi b d - l1Lo b d) / 3.14) ^ 2 ≤ l1thP / 2
  have T := tree_sum (q := l1pinv) (l1bx · x) (fun b h => ⟨(A b h).1, (A b h).2.1⟩) fun k h =>
    box_split (co := l1co) (A _ (A _ (by omega)).1).2.2 (A _ (A _ (by omega)).1).2.2 (B k h) x
  --> T : ∑ b ∈ range (l1nt + 1), (l1bx b) x = (l1bx (l1pm 0)) x
  have N : ∀ b, 0 ≤ l1bx b x := fun b => box_nn ..
  have S := (sum_le_sum_of_subset_of_nonneg (range_mono n) fun b _ _ => N b).trans_eq T
  --> S : ∑ i ∈ range l1nb, (l1bx i) x ≤ (l1bx (l1pm 0)) x
  have P : l1P x = ∑ k ∈ range l1K, l1w k * gau (l1a k) (oz (l1z k)) x := by simp [l1P, lc]
  clear A B
  rcases box_01 (l1Lo (l1pm 0)) (l1Hi (l1pm 0)) x with ⟨e, m⟩ | ⟨e, -⟩ <;> rw [← l1bx] at e <;> refine ⟨?_, by linarith⟩
  --> e : (l1bx (l1pm 0)) x = 0
  --> m : ¬∀ (d : Fin 3), l1Lo (l1pm 0) ↑d < x.ofLp d ∧ x.ofLp d ≤ l1Hi (l1pm 0) ↑d
  --> ⊢ l1P x ≤ l1k0 + ∑ b ∈ range l1nb, l1Wb b * (l1bx b) x
  · obtain ⟨d, m⟩ := not_forall.1 m
    --> d : Fin 3;  m : ¬(l1Lo (l1pm 0) ↑d < x.ofLp d ∧ x.ofLp d ≤ l1Hi (l1pm 0) ↑d)
    refine le_add_of_le_of_nonneg (P.trans_le (le_trans (sum_le_sum fun k h => ub_le (l1a_nn k) ?_) E)) (sum_nonneg fun b h => mul_nonneg (G b (mem_range.1 h)).1.le (N b))
    --> k : ℕ;  h : k ∈ range l1K  ⊢ l1R ^ 2 ≤ ‖x - oz (l1z k)‖ ^ 2
    gcongr; refine le_trans ?_ (PiLp.norm_apply_le _ d); have := D k (mem_range.1 h) d d.2
    --> this : l1Lo (l1pm 0) ↑d ≤ ax (↑d) (l1z k) - l1R ∧ ax (↑d) (l1z k) + l1R ≤ l1Hi (l1pm 0) ↑d
    --> ⊢ l1R ≤ ‖(x - oz (l1z k)).ofLp d‖
    by_contra! l; simp [abs_lt] at l; /-> l : ax (↑d) (l1z k) < l1R + x.ofLp d ∧ x.ofLp d - ax (↑d) (l1z k) < l1R  ⊢ False -/ exact m ⟨by linarith, by linarith⟩
  --> e : (l1bx (l1pm 0)) x = 1  ⊢ l1P x ≤ l1k0 + ∑ b ∈ range l1nb, l1Wb b * (l1bx b) x
  · rw [e] at T; rw [← sub_le_iff_le_add', ← mul_one (_ - _), ← T, mul_sum, sum_cut n]; refine sum_le_sum fun b h => ?_
    --> T : ∑ b ∈ range (l1nt + 1), (l1bx b) x = 1;  b : ℕ;  h : b ∈ range (l1nt + 1)
    --> ⊢ (l1P x - l1k0) * (l1bx b) x ≤ if b < l1nb then l1Wb b * (l1bx b) x else 0
    rcases box_01 (l1Lo b) (l1Hi b) x with ⟨e, -⟩ | ⟨e, m⟩ <;> simp only [l1bx, e, mul_zero, ite_self, le_refl, mul_one]
    --> e : (box (l1Lo b) (l1Hi b)) x = 1;  m : ∀ (d : Fin 3), l1Lo b ↑d < x.ofLp d ∧ x.ofLp d ≤ l1Hi b ↑d
    --> ⊢ l1P x - l1k0 ≤ if b < l1nb then l1Wb b else 0
    rw [sub_le_iff_le_add', P]; refine le_trans (sum_le_sum fun k _ => ub_le (l1a_nn k) ?_) (C b (mem_range.1 h))
    --> k : ℕ;  x✝ : k ∈ range l1K
    --> ⊢ ∑ d ∈ range 3, max 0 (max (l1Lo b d - ax d (l1z k)) (ax d (l1z k) - l1Hi b d)) ^ 2 ≤ ‖x - oz (l1z k)‖ ^ 2
    rw [EuclideanSpace.norm_sq_eq, sum_range]; refine sum_le_sum fun d _ => pow_le_pow_left₀ (le_max_left _ _) ?_ 2
    --> d : Fin 3;  x✝ : d ∈ univ
    --> ⊢ max 0 (max (l1Lo b ↑d - ax (↑d) (l1z k)) (ax (↑d) (l1z k) - l1Hi b ↑d)) ≤ ‖(x - oz (l1z k)).ofLp d‖
    simp only [PiLp.sub_apply, oz_ap, Real.norm_eq_abs]; have := m d
    --> this : l1Lo b ↑d < x.ofLp d ∧ x.ofLp d ≤ l1Hi b ↑d
    --> ⊢ max 0 (max (l1Lo b ↑d - ax (↑d) (l1z k)) (ax (↑d) (l1z k) - l1Hi b ↑d)) ≤ |x.ofLp d - ax (↑d) (l1z k)|
    exact max_le (abs_nonneg _) (max_le (le_abs.2 (.inl (by linarith))) (le_abs.2 (.inr (by linarith))))
theorem l1crude {y} (o : ∀ i < ln, Bk kB (l1ee i) y = 0) : Wf l1P y y ≤ l1th * Bk kB y y := by
  obtain ⟨n, A, -, -, -, -, -, G, t0, t1, t2, t3⟩ := f_l1tree
  --> n : l1nb ≤ l1nt + 1
  --> A : ∀ b < 2 * l1nt + 1, l1pm b < 2 * l1nt + 1 ∧ l1pinv (l1pm b) = b ∧ ∀ d < 3, l1Lo b d < l1Hi b d
  --> G : ∀ b < l1nb, 0 < l1Wb b ∧ ∀ d < 3, l1Wb b * ((l1Hi b d - l1Lo b d) / 3.14) ^ 2 ≤ l1thP / 2
  --> t0 : 0 < l1thP;  t1 : 0 < l1th1;  t2 : l1thP + l1th1 ≤ l1th;  t3 : l1k0 + l1th1 * hk 0 ≤ l1th * kB
  have O : ∀ b < l1nb, ∀ d < 3, l1Lo b d < l1Hi b d := fun b h => (A b (by omega)).2.2
  let v := fun b => ∏ d ∈ range 3, (l1Hi b d - l1Lo b d)
  let x := fun b => l1Wb b * ip (l1bx b) (val y) / v b
  have a1 := Wf_mono l1P (l1k0 • one + ∑ b ∈ range l1nb, l1Wb b • (l1bx b).b) (fun x => by simpa using (l1pw x).1) y
  --> a1 : ((Wf l1P) y) y ≤ ((Wf (l1k0 • one + ∑ b ∈ range l1nb, l1Wb b • (l1bx b).b)) y) y
  have a2 := Mf_mono (∑ b ∈ range l1nb, (l1bx b).b) one (fun x => by simpa using (l1pw x).2) y
  --> a2 : ((Mf (∑ b ∈ range l1nb, (l1bx b).b)) y) y ≤ ((Mf one) y) y
  simp only [Wf_add, Wf_smul, Wf_sum, Mf_sum] at a1 a2
  --> a1 : ((Wf l1P) y) y ≤ l1k0 * ((Wf one) y) y + ∑ x ∈ range l1nb, l1Wb x * ((Wf (l1bx x).b) y) y
  --> a2 : ∑ i ∈ range l1nb, ((Mf (l1bx i).b) y) y ≤ ((Mf one) y) y
  have a3 : ∑ b ∈ range l1nb, l1Wb b * Wf (l1bx b).b y y ≤ ip (lc l1nb x l1bx) (val y) + l1thP * ∑ b ∈ range l1nb, Mf (l1bx b).b y y := by
    rw [lc_l, mul_sum, ← sum_add_distrib]; refine sum_le_sum fun b h => ?_; rw [mem_range] at h
    --> b : ℕ;  h : b < l1nb
    --> ⊢ l1Wb b * ((Wf (l1bx b).b) y) y ≤ x b * (ip (l1bx b)) (val y) + l1thP * ((Mf (l1bx b).b) y) y
    exact (poin (O b h) (G b h).1 (G b h).2 y).trans_eq (by simp only [x, v, l1bx]; /-> ⊢ l1Wb b * (ip (box (l1Lo b) (l1Hi b))) (val y) ^ 2 / ∏ d ∈ range 3, (l1Hi b d - l1Lo b d) + l1thP * ((Mf (box (l1Lo b) (l1Hi b)).b) y) y = (l1Wb b * (ip (box (l1Lo b) (l1Hi b))) (val y) / ∏ d ∈ range 3, (l1Hi b d - l1Lo b d)) * (ip (box (l1Lo b) (l1Hi b))) (val y) + l1thP * ((Mf (box (l1Lo b) (l1Hi b)).b) y) y -/ ring)
  let d := fun r => lc ln (l1D r) fun i => bb (gn + i) 0
  let c := fun r => ∑ b ∈ range l1nb, x b * l1CD b r
  have d1 : ip (lc ln c d) (val y) = 0 := lc_o (fun r _ => lc_o (fun i h => (bb_ip ..).trans (o i h)) _) _
  have d2 : Gam 0 (lc l1nb x l1bx) (lc ln c d) = ∑ r ∈ range ln, c r ^ 2 := by
    rw [lc_r]; sc1; rw [sq, lc_l]; congr 1; refine rcongr fun b h => ?_; rw [lc_r]; congr 1; sc1; congr 1
    --> x✝³ : ℕ;  x✝² : x✝³ ∈ range ln;  b : ℕ;  h : b < l1nb;  x✝¹ : ℕ;  x✝ : x✝¹ ∈ range ln
    --> ⊢ ((Gam 0) (l1bx b)) (bb (gn + x✝¹) 0) = l1C b x✝¹
    have : ∀ d < 3, ∀ o ≤ 1, ∀ i s, h1 (hs 0 s) (box1 (l1Lo b d) (l1Hi b d)) (lob o (F (gn + i) d) 0) = l1be b i s o d := fun d l o ho i s => by
      --> d1 : (ip (lc ln c d✝)) (val y) = 0;  d : ℕ;  l : d < 3;  o : ℕ;  ho : o ≤ 1;  i s : ℕ
      --> ⊢ ((h1 (hs 0 s)) (box1 (l1Lo b d) (l1Hi b d))) (lob o (F (gn + i) d) 0) = l1be b i s o d
      simp only [lob, lc_r, h1_r (hs_nn _ _) (LV_pos _) ho, box_nd (O b h d l).le (add_pos_of_pos_of_nonneg (LV_pos _) (hs_nn _ _)) ho, mul_sub, sum_sub_distrib]; /-> ⊢ ∑ x ∈ range (nl (F (gn + i) d)), LM (F (gn + i) d) x * FE o (LV (F (gn + i) d) + hs 0 s) (l1Hi b d - (LZ (F (gn + i) d) x + 0)) - ∑ x ∈ range (nl (F (gn + i) d)), LM (F (gn + i) d) x * FE o (LV (F (gn + i) d) + hs 0 s) (l1Lo b d - (LZ (F (gn + i) d) x + 0)) = l1be b i s o d -/ rfl
    simp [Gam_ap, l1bx, box, hp_tb, this, l1C]
  have d3 := lc_q (Gam 0) (n := ln) (e := d) (m := fun r s => ∑ i ∈ range ln, l1D r i * l1DB s i) (fun r _ s _ => by
    --> r : ℕ;  x✝¹ : r < ln;  s : ℕ;  x✝ : s < ln
    --> ⊢ ((Gam 0) (d r)) (d s) = ∑ i ∈ range ln, l1D r i * l1DB s i
    rw [lc_l]; refine rcongr fun i hi => ?_; rw [lc_r]; congr 1; exact rcongr fun j hj => by simp [Gam_ap, hp_bb, l1BB, l1H, f_l1q i hi j hj]) c
  --> d3 : ((Gam 0) (lc ln c d)) (lc ln c d) = qf ln (fun r s => ∑ i ∈ range ln, l1D r i * l1DB s i) c
  have d4 := f_l1D.q c; push_cast at d4; rw [qf_sub, qf_diag, ← d3] at d4
  --> d4 : 0 ≤ ∑ i ∈ range ln, 1 * c i ^ 2 - ((Gam 0) (lc ln c d)) (lc ln c d)
  have d5 := psd.tri f_l1crude (m' := fun a b => (if a = b then l1th1 * v a / l1Wb a else 0) - Gam 0 (l1bx a) (l1bx b) + ∑ r ∈ range ln, l1CD a r * l1CD b r)
    (fun a b => by by_cases e : a = b; rw [e]; simp only [e, Ne.symm e, if_false, Gam_comm 0 (l1bx a), mul_comm (l1CD a _)]) (fun a ha b l => by
      --> a : ℕ;  ha : a < l1nb;  b : ℕ;  l : b ≤ a
      --> ⊢ l1CM a b = (if a = b then l1th1 * v a / l1Wb a else 0) - ((Gam 0) (l1bx a)) (l1bx b) + ∑ r ∈ range ln, l1CD a r * l1CD b r
      have hb := l.trans_lt ha; unfold l1CM; congr 2
      --> hb : b < l1nb
      --> ⊢ ∑ h ∈ range (hn 0), hw 0 h * (l1bb h 0 (l1lo a 0) (l1hi a 0) (l1lo b 0) (l1hi b 0) * l1bb h 1 (l1lo a 1) (l1hi a 1) (l1lo b 1) (l1hi b 1) * l1bb h 2 (l1lo a 2) (l1hi a 2) (l1lo b 2) (l1hi b 2)) = ((Gam 0) (l1bx a)) (l1bx b)
      have := fun d l s => h1_box (O a ha d l).le (O b hb d l).le (hs_nn 0 s)
      --> this : ∀ d < 3, ∀ (s : ℕ), ((h1 (hs 0 s)) (box1 (l1Lo a d) (l1Hi a d))) (box1 (l1Lo b d) (l1Hi b d)) = FF (hs 0 s) (l1Hi a d - l1Lo b d) - FF (hs 0 s) (l1Lo a d - l1Lo b d) - FF (hs 0 s) (l1Hi a d - l1Hi b d) + FF (hs 0 s) (l1Lo a d - l1Hi b d)
      simp only [Gam_ap, l1bx, box, hp_t3 (hs_nn _ _), this 0 (by omega), this 1 (by omega), this 2 (by omega)]; rfl) x
  --> d5 : 0 ≤ qf l1nb (fun a b => (if a = b then l1th1 * v a / l1Wb a else 0) - ((Gam 0) (l1bx a)) (l1bx b) + ∑ r ∈ range ln, l1CD a r * l1CD b r) x
  rw [qf_add, qf_sub, qf_diag, qf_gram, ← lc_q (Gam 0) fun _ _ _ _ => rfl] at d5
  --> d5 : 0 ≤ ∑ i ∈ range l1nb, l1th1 * v i / l1Wb i * x i ^ 2 - ((Gam 0) (lc l1nb x l1bx)) (lc l1nb x l1bx) + ∑ r ∈ range ln, (∑ i ∈ range l1nb, x i * l1CD i r) ^ 2
  have d6 : ∑ b ∈ range l1nb, l1th1 * v b / l1Wb b * x b ^ 2 = l1th1 * ip (lc l1nb x l1bx) (val y) := by
    rw [lc_l, mul_sum]; sc1; simp only [x]; /-> x✝¹ : ℕ;  x✝ : x✝¹ ∈ range l1nb  ⊢ l1th1 * v x✝¹ / l1Wb x✝¹ * (l1Wb x✝¹ * (ip (l1bx x✝¹)) (val y) / v x✝¹) ^ 2 = l1th1 * (l1Wb x✝¹ * (ip (l1bx x✝¹)) (val y) / v x✝¹ * (ip (l1bx x✝¹)) (val y)) -/ field_simp
  have m := master_t two_pos t1 (lc l1nb x l1bx - lc ln c d) y
  --> m : 2 * (ip (lc l1nb x l1bx - lc ln c d)) (val y) ≤ ((Gam 0) (lc l1nb x l1bx - lc ln c d)) (lc l1nb x l1bx - lc ln c d) / l1th1 + l1th1 * ((Bk (hk 0)) y) y
  have d7 : Gam 0 (lc l1nb x l1bx - lc ln c d) (lc l1nb x l1bx - lc ln c d) / l1th1 ≤ ip (lc l1nb x l1bx) (val y) := by
    rw [div_le_iff₀ t1]; simp only [map_sub, LinearMap.sub_apply, one_mul] at d4 ⊢
    --> d4 : 0 ≤ ∑ x ∈ range ln, c x ^ 2 - ((Gam 0) (lc ln c d)) (lc ln c d)
    --> ⊢ ((Gam 0) (lc l1nb x l1bx)) (lc l1nb x l1bx) - ((Gam 0) (lc ln c d)) (lc l1nb x l1bx) - (((Gam 0) (lc l1nb x l1bx)) (lc ln c d) - ((Gam 0) (lc ln c d)) (lc ln c d)) ≤ (ip (lc l1nb x l1bx)) (val y) * l1th1
    change 0 ≤ _ + ∑ r ∈ range ln, c r ^ 2 at d5; /-> d5 : 0 ≤ … + ∑ r ∈ range ln, c r ^ 2 -/ linarith [Gam_comm 0 (lc l1nb x l1bx) (lc ln c d)]
  rw [map_sub ip, LinearMap.sub_apply, d1, Bk_ap] at m; rw [Bk_ap]
  --> m : 2 * ((ip (lc l1nb x l1bx)) (val y) - 0) ≤ … + l1th1 * (((Mf one) y) y + hk 0 * ((Wf one) y) y)
  --> ⊢ ((Wf l1P) y) y ≤ l1th * (((Mf one) y) y + kB * ((Wf one) y) y)
  linear_combination a1 + a3 + l1thP * a2 + m + d7 + mul_le_mul_of_nonneg_right t2 (Mf_nn y) + mul_le_mul_of_nonneg_right t3 (Wf_nn y)

-- Left out here: 45 repetitive declarations (l2P, l2ee, l2ff, …, l4crude).
end Numerics
namespace Numerics
open MeasureTheory Finset Filter Topology
open Real (exp)
open scoped Real
def Po (a : ℕ) : Fn Space := lc (Pn a) (PC a) fun r => bv (Numerics.Pi a r) 0
def Uf : Form := fr M U fun a => ip (Po a) ∘ₗ val
def QF : Form := fr vn Qt fun a => Bk kB (gee a)
def A0 (f : V) : ℝ := (1 - eN) * Bk kB f f - Wf gP f f + Uf f f
theorem QF_comm (f g) : QF f g = QF g f := fr_comm (fun _ _ _ _ => add_comm _ _) ..
theorem QF_o {y} (o : ∀ i < vn, Bk kB (gee i) y = 0) (u) : QF (u + y) (u + y) = QF u u := by
  have : ∀ f, QF y f = 0 := fun f => (fr_ap ..).trans (sum_eq_zero fun i h => by rw [o i (mem_range.1 h), zero_mul])
  simp [this, QF_comm u y]
theorem Wf_S (i j p q) : Wf one (bs i p) (bs j q) = hp 0 (bv i p) (bv j q) := by simp [Wf_ap]
def shf (p : Space) (f : Fn Space) : Fn Space := .mk (fun x => f (x + p)) ⟨f.p.bd.comp (measurable_add_const p), f.p.i.comp_add_right p⟩
@[simp] theorem shf_ap (p f x) : shf p f x = f (x + p) := rfl
def sh (p : Space) (f : V) : V := .mk (shf p (val f)) (fun d => shf p (der d f)) fun d x => by simpa [add_right_comm x p] using f.pd d (x + p)
theorem ip_sh (p) {f g f' g' : Fn Space} (h : ∀ x, f' x * g' x = f (x + p) * g (x + p)) : ip f' g' = ip f g :=
  (icongr h).trans (integral_add_right_eq_self (fun x => f x * g x) p)
theorem lob_sh {o} (h : o ≤ 1) (f s x) : lob o f s (x + s) = lob o f 0 x := by simp [lob, lc, nd_ap (LV_pos f) h]
@[simp] theorem sh_v (p f) : val (sh p f) = shf p (val f) := rfl
@[simp] theorem sh_d (p f d) : der d (sh p f) = shf p (der d f) := rfl
variable [FF0]
theorem vg {i} (h : i < vn) : i < gn := h.trans_le f_vn
theorem B_bs (i j p q) : Bk kB (bs i p) (bs j q) = hp 0 (bv i p) (bb j q) := by rw [BP.s, ← bb_ip, ip_comm]; /-> ⊢ (ip (val (bs i p))) (bb j q) = ((hp 0) (bv i p)) (bb j q) -/ simp
theorem gS_eq (i) (hi : i < gn) (j) (hj : j < gn) : ip (bv i 0) (bv j 0) = gS i j := by
  rw [← hp_0, bv, bv, hp_t3 le_rfl]; /-> ⊢ ((h1 0) (lob 0 (F i 0) (WithLp.ofLp 0 0))) (lob 0 (F j 0) (WithLp.ofLp 0 0)) * ((h1 0) (lob 0 (F i 1) (WithLp.ofLp 0 1))) (lob 0 (F j 1) (WithLp.ofLp 0 1)) * ((h1 0) (lob 0 (F i 2) (WithLp.ofLp 0 2))) (lob 0 (F j 2) (WithLp.ofLp 0 2)) = gS i j -/ simp [h1_lob, gS, gH0, f_gq i hi j hj]
theorem gB_eq (i) (hi : i < gn) (j) (hj : j < gn) : Bk kB (gee i) (gee j) = gB i j := by
  rw [gee, gee, B_bs, bv, hp_tb le_rfl]; simp [h1_lob, gB, gH0, f_gq i hi j hj]
theorem gB2_eq (i) (hi : i < gn) (j) (hj : j < gn) : ip (bb i 0) (bb j 0) = gB2 i j := by
  rw [← hp_0, hp_bb le_rfl]; /-> ⊢ (have H := fun o d e => H1 o (F i d) (F j d) (WithLp.ofLp 0 e) (WithLp.ofLp 0 e) 0; cb2 (H 0 0 0) (H 0 1 1) (H 0 2 2) (H 1 0 0) (H 1 1 1) (H 1 2 2) (H 2 0 0) (H 2 1 1) (H 2 2 2)) = gB2 i j -/ simp [gB2, gH0, f_gq i hi j hj]
theorem BQB_eq (i) (hi : i < gn) (j) (hj : j < gn) : QF (gee i) (gee j) = BQB i j := by
  simp only [QF, fr_ap, BQB, QB, mul_sum, sum_mul]; rw [sum_comm]
  --> ⊢ ∑ y ∈ range vn, ∑ x ∈ range vn, ((Bk kB) (gee x)) (gee i) * (Qt x y * ((Bk kB) (gee y)) (gee j)) = ∑ b ∈ range vn, ∑ i_1 ∈ range vn, gB i_1 i * Qt i_1 b * gB b j
  exact rcongr fun b hb => rcongr fun a ha => by rw [gB_eq a (vg ha) i hi, gB_eq b (vg hb) j hj, mul_assoc]
theorem SP_eq (a) (ha : a < M) (i) (hi : i < gn) : ip (Po a) (bv i 0) = SP a i := by
  rw [Po, lc_l]; /-> ⊢ ∑ i_1 ∈ range (Pn a), PC a i_1 * (ip (bv (Pi a i_1) 0)) (bv i 0) = SP a i -/ exact rcongr fun r h => by rw [gS_eq _ (f_U.1 a ha r h) i hi]
theorem PD_eq (c : ℕ → ℝ) : (lc gn (fun i => ∑ b ∈ range M, c b * PD b i) fun i => bv i 0) = lc M c Po := by
  simp only [lc, sum_smul, mul_smul]; rw [sum_comm]; refine rcongr fun a ha => ?_
  --> a : ℕ;  ha : a < M  ⊢ ∑ x ∈ range gn, c a • PD a x • bv x 0 = c a • Po a
  rw [← smul_sum]; congr 1; simp only [PD, sum_smul]; rw [sum_comm]; /-> ⊢ ∑ y ∈ range (Pn a), ∑ x ∈ range gn, (if Pi a y = x then PC a y else 0) • bv x 0 = Po a -/ exact rcongr fun r h => by simp [f_U.1 a ha r h]
theorem Po_le : psd M fun a b => (if a = b then 1 else 0) - ip (Po a) (Po b) := fun x =>
  (f_PS.q x).trans_eq (qf_congr (fun a ha b hb => by rw [Po.eq_1 b, lc_r]; push_cast; congr 1; exact rcongr fun r h => by rw [SP_eq a ha _ (f_U.1 b hb r h)]) x)
theorem stage1 (f) : QF f f + thp * Bk kB f f ≤ A0 f := by
  obtain ⟨c, y, rfl, o⟩ := BP.proj gee gn f
  --> c : ℕ → ℝ;  y : V;  o : ∀ i < gn, ((Bk kB) (gee i)) y = 0
  --> ⊢ (QF (lc gn c gee + y)) (lc gn c gee + y) + thp * ((Bk kB) (lc gn c gee + y)) (lc gn c gee + y) ≤ A0 (lc gn c gee + y)
  obtain ⟨-, Us, u0, u1, u2⟩ := f_U; obtain ⟨t0, -, t1, t2⟩ := f_Q
  --> Us : ∀ a < M, ∀ b < M, U a b = U b a;  u0 : 0 < thU
  --> u1 : psd M fun a b => U a b + ∑ r ∈ range M, UD r a * UD r b
  --> u2 : psd M fun r s => (if r = s then thU else 0) - ∑ a ∈ range 3, ∑ i ∈ range gn, uA r a i * uGA s a i
  --> t0 : 0 < gt;  t1 : thp + gt + thU + gth ≤ 1 - eN;  t2 : psd gn fun i j => gQ i j - BQB i j
  have US : ∀ i < gn, ∀ f, Uf f (gee i) = ∑ a ∈ range M, ip (Po a) (val f) * USP a i := fun i hi f => by
    --> i : ℕ;  hi : i < gn  ⊢ (Uf f) (gee i) = ∑ a ∈ range M, (ip (Po a)) (val f) * USP a i
    rw [Uf, fr_ap]; sc1; congr 1; /-> x✝ : x✝¹ ∈ range M  ⊢ ∑ b ∈ range M, U x✝¹ b * (ip (Po b) ∘ₗ val) (gee i) = USP x✝¹ i -/ exact rcongr fun b hb => by rw [← SP_eq b hb i hi]; /-> b : ℕ;  hb : b < M  ⊢ U x✝¹ b * (ip (Po b) ∘ₗ val) (gee i) = U x✝¹ b * (ip (Po b)) (bv i 0) -/ rfl
  have a1 := t2.q c; simp only [gQ] at a1
  --> a1 : 0 ≤ qf gn (fun i j => (1 - eN - thp) * gB i j - gW i j + ∑ a ∈ range M, SP a i * USP a j - gRes i j / gt - BQB i j) c
  rw [qf_sub, qf_sub, qf_add, qf_sub, qf_mul, qf_div, ← lc_q _ gB_eq, ← lc_q _ gW_eq, ← lc_q _ BQB_eq, ← lc_q (Gam 1) (m := gRes) (e := fun r => gZZ (gA r)) fun _ _ _ _ => gZZ_G _ _,
    ← lc_q Uf (e := gee) fun i hi j hj => (US j hj _).trans (rcongr fun a ha => congrArg (· * _) (SP_eq a ha i hi))] at a1
  --> a1 : 0 ≤ (1 - eN - thp) * ((Bk kB) (lc gn c gee)) (lc gn c gee) - ((Wf gP) (lc gn c gee)) (lc gn c gee) + (Uf (lc gn c gee)) (lc gn c gee) - ((Gam 1) (lc gn c fun r => gZZ (gA r))) (lc gn c fun r => gZZ (gA r)) / gt - (QF (lc gn c gee)) (lc gn c gee)
  have a2 := master1 t0 (lc gn c fun r => gZZ (gA r)) y
  --> a2 : 2 * (ip (lc gn c fun r => gZZ (gA r))) (val y) ≤ ((Gam 1) (lc gn c fun r => gZZ (gA r))) (lc gn c fun r => gZZ (gA r)) / gt + gt * ((Bk kB) y) y
  have a3 : ip (lc gn c fun r => gZZ (gA r)) (val y) = Wf gP (lc gn c gee) y - Uf y (lc gn c gee) := by
    rw [lc_l, lc_l, lc_r, ← sum_sub_distrib]; refine rcongr fun r h => ?_
    --> r : ℕ;  h : r < gn
    --> ⊢ c r * (ip (gZZ (gA r))) (val y) = c r * ((Wf gP) (gee r)) y - c r * (Uf y) (gee r)
    rw [gZZ_ip o, show gA r 1 = fun i => ∑ b ∈ range M, -USP b r * PD b i by ext; simp [gA], PD_eq, US r h, lc_l, lc_l]; simp [gA, h, mul_comm (USP _ _)]; /-> ⊢ c r * (((Wf gP) (gee r)) y + -∑ x ∈ range M, (ip (Po x)) (val y) * USP x r) = c r * ((Wf gP) (gee r)) y - c r * ∑ a ∈ range M, (ip (Po a)) (val y) * USP a r -/ ring
  let x := fun a => ip (Po a) (val y); let z := fun r => ∑ a ∈ range M, x a * UD r a
  have b1 := u1.q x; rw [qf_add, qf_gram M M (fun a r => UD r a), show qf M U x = Uf y y by simp [Uf, fr_ap, qf, x, mul_sum, mul_assoc]] at b1
  --> b1 : 0 ≤ (Uf y) y + ∑ r ∈ range M, (∑ i ∈ range M, x i * UD r i) ^ 2
  have b2 := u2.q z; rw [qf_sub, qf_diag, ← lc_q (Gam 1) (m := fun r s => ∑ a ∈ range 3, ∑ i ∈ range gn, uA r a i * uGA s a i) (e := fun r => gZZ (uA r)) fun _ _ _ _ => gZZ_G _ _, ← mul_sum, sub_nonneg, ← div_le_iff₀' u0] at b2
  --> b2 : ((Gam 1) (lc M z fun r => gZZ (uA r))) (lc M z fun r => gZZ (uA r)) / thU ≤ ∑ i ∈ range M, z i ^ 2
  have b3 := master1 u0 (lc M z fun r => gZZ (uA r)) y
  --> b3 : 2 * (ip (lc M z fun r => gZZ (uA r))) (val y) ≤ ((Gam 1) (lc M z fun r => gZZ (uA r))) (lc M z fun r => gZZ (uA r)) / thU + thU * ((Bk kB) y) y
  have b4 : ip (lc M z fun r => gZZ (uA r)) (val y) = ∑ r ∈ range M, z r ^ 2 := by
    rw [lc_l]; refine rcongr fun r _ => ?_; rw [sq, gZZ_ip o, show uA r 1 = fun i => ∑ b ∈ range M, UD r b * PD b i by ext; simp [uA], PD_eq, lc_l, lc_l]; congr 1; /-> r : ℕ;  x✝ : r < M  ⊢ ∑ i ∈ range gn, uA r 0 i * ((Wf gP) (gee i)) y + ∑ i ∈ range M, UD r i * (ip (Po i)) (val y) = z r -/ simp [uA, z, x, mul_comm]
  change 0 ≤ _ + ∑ r ∈ range M, z r ^ 2 at b1
  --> b1 : 0 ≤ (Uf y) y + ∑ r ∈ range M, z r ^ 2
  rw [A0, QF_o fun i h => o i (vg h), BP.add (lc_o o c)]; simp only [map_add, LinearMap.add_apply]
  --> ⊢ (QF (lc gn c gee)) (lc gn c gee) + thp * (((Bk kB) (lc gn c gee)) (lc gn c gee) + ((Bk kB) y) y) ≤ (1 - eN) * (((Bk kB) (lc gn c gee)) (lc gn c gee) + ((Bk kB) y) y) - (((Wf gP) (lc gn c gee)) (lc gn c gee) + ((Wf gP) y) (lc gn c gee) + (((Wf gP) (lc gn c gee)) y + ((Wf gP) y) y)) + ((Uf (lc gn c gee)) (lc gn c gee) + (Uf y) (lc gn c gee) + ((Uf (lc gn c gee)) y + (Uf y) y))
  have s : Uf y (lc gn c gee) = Uf (lc gn c gee) y := fr_comm Us ..
  linarith [gcrude o, Wf_comm gP y (lc gn c gee), mul_le_mul_of_nonneg_right t1 (BP.p y)]
def l1Q (p : Space) : BF Space := ∑ k ∈ range l1K, l1w k • gau (l1a k) p
theorem local01 {y} (o : ∀ i < ln, Bk kB (l1ee i) y = 0) (u) : Wf l1P (u + y) (u + y) ≤
    (1 + l1s) * Wf l1P u u - ∑ r ∈ range ln, ((1 + l1s) * ∑ j ∈ range ln, DL1 r j * Wf l1P u (l1ee j)) ^ 2 + (1 + 1 / l1s) * (l1th + l1t) * Bk kB y y := by
  obtain ⟨t0, s0, -, -, P⟩ := f_L1
  --> t0 : 0 < l1t;  s0 : 0 < l1s
  --> P : psd ln fun r s => ↑(if r = s then 1 else 0) - ((2 + l1s + 1 / l1s) * ∑ i ∈ range ln, DL1 r i * ∑ j ∈ range ln, DL1 s j * l1W i j + (1 + 1 / l1s) / l1t * ∑ a ∈ range 3, ∑ i ∈ range ln, l1A r a i * l1GA s a i)
  obtain ⟨x, hx⟩ : ∃ x : ℕ → ℝ, ∀ r, (1 + l1s) * ∑ j ∈ range ln, DL1 r j * Wf l1P u (l1ee j) = x r := ⟨_, fun _ => rfl⟩
  have a1 := P.q x; push_cast at a1
  --> a1 : 0 ≤ qf ln (fun r s => (if r = s then 1 else 0) - ((2 + l1s + 1 / l1s) * ∑ i ∈ range ln, DL1 r i * ∑ j ∈ range ln, DL1 s j * l1W i j + (1 + 1 / l1s) / l1t * ∑ a ∈ range 3, ∑ i ∈ range ln, l1A r a i * l1GA s a i)) x
  rw [qf_sub, qf_diag, qf_add, qf_mul, qf_mul, ← lc_q (Gam 1) (m := fun r s => ∑ a ∈ range 3, ∑ i ∈ range ln, l1A r a i * l1GA s a i) (e := fun r => l1ZZ (l1A r)) fun _ _ _ _ => l1ZZ_G _ _,
    ← lc_q (Wf l1P) (m := fun r s => ∑ i ∈ range ln, DL1 r i * ∑ j ∈ range ln, DL1 s j * l1W i j) (e := fun r => lc ln (DL1 r) l1ee) fun r _ s _ => by
      --> a1 : 0 ≤ ∑ i ∈ range ln, 1 * x i ^ 2 - ((2 + l1s + 1 / l1s) * qf ln (fun r s => …) x + (1 + 1 / l1s) / l1t * ((Gam 1) (lc ln x fun r => l1ZZ (l1A r))) (lc ln x fun r => l1ZZ (l1A r)))
      --> r : ℕ;  x✝¹ : r < ln;  s : ℕ;  x✝ : s < ln
      --> ⊢ ((Wf l1P) (lc ln (DL1 r) l1ee)) (lc ln (DL1 s) l1ee) = ∑ i ∈ range ln, DL1 r i * ∑ j ∈ range ln, DL1 s j * l1W i j
      rw [lc_l]; refine rcongr fun i hi => ?_; rw [lc_r]; congr 1; exact rcongr fun j hj => by rw [l1W_eq i hi j hj]] at a1
  --> a1 : 0 ≤ ∑ i ∈ range ln, 1 * x i ^ 2 - ((2 + l1s + 1 / l1s) * ((Wf l1P) (lc ln x fun r => lc ln (DL1 r) l1ee)) (lc ln x fun r => lc ln (DL1 r) l1ee) + (1 + 1 / l1s) / l1t * ((Gam 1) (lc ln x fun r => l1ZZ (l1A r))) (lc ln x fun r => l1ZZ (l1A r)))
  have a2 := master1 t0 (lc ln x fun r => l1ZZ (l1A r)) y
  --> a2 : 2 * (ip (lc ln x fun r => l1ZZ (l1A r))) (val y) ≤ ((Gam 1) (lc ln x fun r => l1ZZ (l1A r))) (lc ln x fun r => l1ZZ (l1A r)) / l1t + l1t * ((Bk kB) y) y
  have a3 : ip (lc ln x fun r => l1ZZ (l1A r)) (val y) = Wf l1P (lc ln x fun r => lc ln (DL1 r) l1ee) y := by simp [lc_l, l1ZZ_ip o, l1A]
  have a4 : (1 + l1s) * Wf l1P u (lc ln x fun r => lc ln (DL1 r) l1ee) = ∑ r ∈ range ln, x r ^ 2 := by
    rw [lc_r, mul_sum]; sc1; /-> x✝¹ : ℕ;  x✝ : x✝¹ ∈ range ln  ⊢ (1 + l1s) * (x x✝¹ * ((Wf l1P) u) (lc ln (DL1 x✝¹) l1ee)) = x x✝¹ ^ 2 -/ rw [lc_r, mul_left_comm, hx, sq]
  rw [a3] at a2; generalize (lc ln x fun r => lc ln (DL1 r) l1ee) = w at *
  --> w : V;  a1 : 0 ≤ ∑ i ∈ range ln, 1 * x i ^ 2 - ((2 + l1s + 1 / l1s) * ((Wf l1P) w) w + …)
  --> a2 : 2 * ((Wf l1P) w) y ≤ …;  a3 : (ip (lc ln x fun r => l1ZZ (l1A r))) (val y) = ((Wf l1P) w) y
  --> a4 : (1 + l1s) * ((Wf l1P) u) w = ∑ r ∈ range ln, x r ^ 2
  have a5 := (Wf_ps l1P fun x => by
    --> hx : ∀ (r : ℕ), (1 + l1s) * ∑ j ∈ range ln, DL1 r j * ((Wf l1P) u) (l1ee j) = x✝ r
    --> a1 : 0 ≤ ∑ i ∈ range ln, 1 * x✝ i ^ 2 - (… + (1 + 1 / l1s) / l1t * ((Gam 1) (lc ln x✝ fun r => l1ZZ (l1A r))) (lc ln x✝ fun r => l1ZZ (l1A r)))
    --> a2 : 2 * ((Wf l1P) w) y ≤ ((Gam 1) (lc ln x✝ fun r => l1ZZ (l1A r))) (lc ln x✝ fun r => l1ZZ (l1A r)) / l1t + l1t * ((Bk kB) y) y
    --> a3 : (ip (lc ln x✝ fun r => l1ZZ (l1A r))) (val y) = ((Wf l1P) w) y
    --> a4 : (1 + l1s) * ((Wf l1P) u) w = ∑ r ∈ range ln, x✝ r ^ 2;  x : Space  ⊢ 0 ≤ l1P x
    have := (f_rad1 3 (by omega)).2.2.2.1
    --> this : 0 ≤ r0 3
    simp only [l1P, lc, BF.sum_ap, BF.smul_ap, gau_ap (l1a_nn _), l1w, «rw»]; positivity).young s0 (u - w) (w + y)
  --> a5 : ((Wf l1P) (u - w + (w + y))) (u - w + (w + y)) ≤ (1 + l1s) * ((Wf l1P) (u - w)) (u - w) + (1 + 1 / l1s) * ((Wf l1P) (w + y)) (w + y)
  rw [show u - w + (w + y) = u + y by abel] at a5; refine a5.trans ?_
  --> a5 : ((Wf l1P) (u + y)) (u + y) ≤ …
  --> ⊢ (1 + l1s) * ((Wf l1P) (u - w)) (u - w) + (1 + 1 / l1s) * ((Wf l1P) (w + y)) (w + y) ≤ …
  simp only [hx, map_add, map_sub, LinearMap.add_apply, LinearMap.sub_apply, Wf_comm l1P w u, Wf_comm l1P y w, one_mul] at a1 ⊢
  --> a1 : 0 ≤ ∑ x_1 ∈ range ln, x x_1 ^ 2 - …
  --> ⊢ (1 + l1s) * (((Wf l1P) u) u - ((Wf l1P) u) w - (((Wf l1P) u) w - ((Wf l1P) w) w)) + (1 + 1 / l1s) * (((Wf l1P) w) w + ((Wf l1P) w) y + (((Wf l1P) w) y + ((Wf l1P) y) y)) ≤ (1 + l1s) * ((Wf l1P) u) u - ∑ x_1 ∈ range ln, x x_1 ^ 2 + …
  linear_combination a1 + (1 + 1 / l1s) * (a2 + l1crude o) - 2 * a4
theorem local11 {p y} (o : ∀ i < ln, Bk kB (bs (gn + i) p) y = 0) (u) : Wf (l1Q p) (u + y) (u + y) ≤
    (1 + l1s) * Wf (l1Q p) u u - ∑ r ∈ range ln, ((1 + l1s) * ∑ j ∈ range ln, DL1 r j * Wf (l1Q p) u (bs (gn + j) p)) ^ 2 + (1 + 1 / l1s) * (l1th + l1t) * Bk kB y y := by
  have z : oz 0 = 0 := by ext; /-> i✝ : Fin 3  ⊢ (oz 0).ofLp i✝ = WithLp.ofLp 0 i✝ -/ simp [ax]
  have e : ∀ x, l1Q p (x + p) = l1P x := fun x => by simp [l1Q, l1P, lc, gau_ap (l1a_nn _), l1z, z]
  have a : ∀ f g, Wf l1P (sh p f) (sh p g) = Wf (l1Q p) f g := fun f g => ip_sh p fun x => by simp [e]
  have b : ∀ j, Wf l1P (sh p u) (l1ee j) = Wf (l1Q p) u (bs (gn + j) p) := fun j => ip_sh p fun x => by simp [e, l1ee, bv, lob_sh]
  have c : Bk kB (sh p y) (sh p y) = Bk kB y y := by
    have : ∀ f, ip (shf p f) (shf p f) = ip f f := fun f => ip_sh p fun _ => rfl
    simp [Bk_ap, Mf_ap, Wf_ap, this]
  have := local01 (y := sh p y) (fun i h => by
    --> i : ℕ;  h : i < ln  ⊢ ((Bk kB) (l1ee i)) (sh p y) = 0
    rw [← o i h, l1ee, ← bb_ip, ← bb_ip]; exact ip_sh p fun x => by simp [bb, bv, d3, Fin.sum_univ_three, lob_sh]) (sh p u)
  --> this : ((Wf l1P) (sh p u + sh p y)) (sh p u + sh p y) ≤ (1 + l1s) * ((Wf l1P) (sh p u)) (sh p u) - ∑ r ∈ range ln, ((1 + l1s) * ∑ j ∈ range ln, DL1 r j * ((Wf l1P) (sh p u)) (l1ee j)) ^ 2 + (1 + 1 / l1s) * (l1th + l1t) * ((Bk kB) (sh p y)) (sh p y)
  simpa only [map_add, LinearMap.add_apply, a, b, c] using this

-- Left out here: 9 repetitive declarations (l2Q, local02, local12, …, local14).
end Numerics
namespace Numerics
open MeasureTheory Finset Filter Topology
open Real (exp)
open scoped Real
def Low (q : V → ℝ) (κ : ℝ) : Prop := ∃ l : List (Fn Space), (l.map fun h => ip h h).sum ≤ κ ∧ ∀ f, 0 ≤ q f + (l.map fun h => ip h (val f) ^ 2).sum
theorem Low.mono {q q' κ κ'} (h : Low q κ) (a : ∀ f, q f ≤ q' f) (b : κ ≤ κ') : Low q' κ' := h.imp fun l h => ⟨h.1.trans b, fun f => by linarith [h.2 f, a f]⟩
theorem Low.sum {ι} (s : Finset ι) {w κ : ι → ℝ} {q : ι → V → ℝ} (w0 : ∀ i, 0 ≤ w i) (h : ∀ i, Low (q i) (κ i)) : Low (fun f => ∑ i ∈ s, w i * q i f) (∑ i ∈ s, w i * κ i) := by
  induction s using Finset.cons_induction with
  --> ⊢ Low (fun f => ∑ i ∈ ∅, w i * q i f) (∑ i ∈ ∅, w i * κ i)
  | empty => exact ⟨[], by simp⟩
  | cons i s _ ih =>
    --> i : ι;  h✝ : i ∉ s;  ih : Low (fun f => ∑ i ∈ s, w i * q i f) (∑ i ∈ s, w i * κ i)
    --> ⊢ Low (fun f => ∑ i ∈ cons i s h✝, w i * q i f) (∑ i ∈ cons i s h✝, w i * κ i)
    obtain ⟨l, a, b⟩ := ih; obtain ⟨m, c, d⟩ := h i; have := w0 i
    --> l : List (Fn Space);  a : (List.map (fun h => (ip h) h) l).sum ≤ ∑ i ∈ s, w i * κ i
    --> b : ∀ (f : V), 0 ≤ (fun f => ∑ i ∈ s, w i * q i f) f + (List.map (fun h => (ip h) (val f) ^ 2) l).sum
    --> m : List (Fn Space);  c : (List.map (fun h => (ip h) h) m).sum ≤ κ i
    --> d : ∀ (f : V), 0 ≤ q i f + (List.map (fun h => (ip h) (val f) ^ 2) m).sum;  this : 0 ≤ w i
    refine ⟨m.map (√(w i) • ·) ++ l, ?_, fun f => ?_⟩ <;> simp [Function.comp_def, ← mul_assoc, mul_pow, this, List.sum_map_mul_left]
    --> ⊢ w i * (List.map (fun h => (ip h) h) m).sum + (List.map (fun h => (ip h) h) l).sum ≤ w i * κ i + ∑ i ∈ s, w i * κ i
    · linear_combination a + w i * c
    --> f : V
    --> ⊢ 0 ≤ w i * q i f + ∑ i ∈ s, w i * q i f + (w i * (List.map (fun b => (ip b) (val f) ^ 2) m).sum + (List.map (fun h => (ip h) (val f) ^ 2) l).sum)
    · linear_combination b f + w i * d f
structure Mix (p : Space) (e : ℝ) (c : Fin 2 × Fin 2 → Space) where
  w : Fin 2 × Fin 2 → ℝ
  nn : ∀ i, 0 ≤ w i
  s : ∑ i, w i = 1
  v : ∃ v, 0 ≤ v ∧ v ≤ e ∧ ∀ x, ∑ i, w i * ‖x - c i‖ ^ 2 = ‖x - p‖ ^ 2 + v
theorem mix_ex {p : Space} {a x z : ℝ} {c : Fin 2 × Fin 2 → Space} (a0 : 0 < a) (hy : p 1 = 0) (hx : x ≤ p 0 ∧ p 0 ≤ x + a) (hz : z ≤ p 2 ∧ p 2 ≤ z + a)
    (hc : ∀ i, c i = !₂[x + a * i.1.1, 0, z + a * i.2.1]) : Nonempty (Mix p (a ^ 2 / 2) c) := by
  have : ∀ x y : ℝ, x ≤ y ∧ y ≤ x + a → ∃ s, 0 ≤ s ∧ 0 ≤ 1 - s ∧ y = x + a * s := fun x y h =>
    ⟨(y - x) / a, div_nonneg (by linarith) a0.le, sub_nonneg.2 ((div_le_one a0).2 (by linarith)), by field_simp; /-> hx : x✝ ≤ p.ofLp 0 ∧ p.ofLp 0 ≤ x✝ + a;  hc : ∀ (i : Fin 2 × Fin 2), c i = !₂[x✝ + a * ↑↑i.1, 0, z + a * ↑↑i.2];  y : ℝ;  h : x ≤ y ∧ y ≤ x + a  ⊢ y = x + (y - x) -/ ring⟩
  obtain ⟨s, s0, s1, es⟩ := this _ _ hx; obtain ⟨t, t0, t1, et⟩ := this _ _ hz
  --> s : ℝ;  s0 : 0 ≤ s;  s1 : 0 ≤ 1 - s;  es : p.ofLp 0 = x + a * s;  t : ℝ;  t0 : 0 ≤ t;  t1 : 0 ≤ 1 - t
  --> et : p.ofLp 2 = z + a * t
  refine ⟨fun i => (if i.1 = 0 then 1 - s else s) * (if i.2 = 0 then 1 - t else t), fun i => by positivity, by simp [Fintype.sum_prod_type]; /-> ⊢ (1 - s) * (1 - t) + (1 - s) * t + (s * (1 - t) + s * t) = 1 -/ ring,
    a ^ 2 * (s * (1 - s) + t * (1 - t)), by positivity, by linear_combination sq_nonneg (a * (s - 1 / 2)) + sq_nonneg (a * (t - 1 / 2)), fun y => ?_⟩
  --> y : Space
  --> ⊢ ∑ i, ((if i.1 = 0 then 1 - s else s) * if i.2 = 0 then 1 - t else t) * ‖y - c i‖ ^ 2 = ‖y - p‖ ^ 2 + a ^ 2 * (s * (1 - s) + t * (1 - t))
  simp [Fintype.sum_prod_type, nsq, hc, es, et, hy]; ring
section
variable {p : Space} {e : ℝ} {c : Fin 2 × Fin 2 → Space} (m : Mix p e c)
def Mix.Le (x : ℝ) (y : Fin 2 × Fin 2 → ℝ) : Prop := x ≤ ∑ i, m.w i * y i
theorem Mix.const (x) : m.Le x fun _ => x := by rw [Mix.Le, ← sum_mul, m.s, one_mul]
theorem Mix.add {x y x' y'} (a : m.Le x y) (b : m.Le x' y') : m.Le (x + x') fun i => y i + y' i := by
  simp only [Mix.Le, mul_add, sum_add_distrib]; /-> ⊢ x + x' ≤ ∑ x, m.w x * y x + ∑ x, m.w x * y' x -/ exact add_le_add a b
theorem Mix.mul {x y k} (h : 0 ≤ k) (a : m.Le x y) : m.Le (k * x) fun i => k * y i := by
  simp only [Mix.Le, mul_left_comm _ k, ← mul_sum]; /-> ⊢ k * x ≤ k * ∑ i, m.w i * y i -/ exact mul_le_mul_of_nonneg_left a h
theorem Mix.sum (n) {x : ℕ → ℝ} {y : ℕ → _ → ℝ} (a : ∀ k < n, m.Le (x k) (y k)) : m.Le (∑ k ∈ range n, x k) fun i => ∑ k ∈ range n, y k i := by
  simp only [Mix.Le, mul_sum]; rw [sum_comm]; /-> ⊢ ∑ k ∈ range n, x k ≤ ∑ y_1 ∈ range n, ∑ x, m.w x * y y_1 x -/ exact sum_le_sum fun k h => a k (mem_range.1 h)
theorem Mix.mono {x y x' y'} (a : m.Le x y) (h : x' ≤ x) (k : ∀ i, y i ≤ y' i) : m.Le x' y' :=
  h.trans (le_trans a (sum_le_sum fun i _ => mul_le_mul_of_nonneg_left (k i) (m.nn i)))
theorem Mix.ex {a} (h : 0 ≤ a) (x) : m.Le (exp (-a * ‖x - p‖ ^ 2)) fun i => exp (a * e) * exp (-a * ‖x - c i‖ ^ 2) := by
  obtain ⟨v, -, l, E⟩ := m.v; simp only [← Real.exp_add]
  --> v : ℝ;  l : v ≤ e;  E : ∀ (x : Space), ∑ i, m.w i * ‖x - c i‖ ^ 2 = ‖x - p‖ ^ 2 + v
  --> ⊢ m.Le (rexp (-a * ‖x - p‖ ^ 2)) fun i => rexp (a * e + -a * ‖x - c i‖ ^ 2)
  refine le_trans (Real.exp_le_exp.2 ?_) (convexOn_exp.map_sum_le (fun i _ => m.nn i) m.s fun _ _ => trivial)
  --> ⊢ -a * ‖x - p‖ ^ 2 ≤ ∑ i, m.w i • (a * e + -a * ‖x - c i‖ ^ 2)
  simp only [smul_eq_mul, mul_add, sum_add_distrib]; rw [← sum_mul, m.s]; simp only [mul_left_comm _ (-a), ← mul_sum, E]; /-> ⊢ -a * ‖x - p‖ ^ 2 ≤ 1 * (a * e) + -a * (‖x - p‖ ^ 2 + v) -/ nlinarith
theorem Mix.leWf {a} (h : 0 ≤ a) (f) : m.Le (Wf (gau a p) f f) fun i => exp (a * e) * Wf (gau a (c i)) f f := by
  simpa only [Mix.Le, Wf_sum, Wf_smul] using Wf_mono (gau a p) (∑ i, m.w i • exp (a * e) • gau a (c i)) (fun x => by simp only [BF.sum_ap, BF.smul_ap, gau_ap h]; exact m.ex h x) f
theorem Mix.leMf {a} (h : 0 ≤ a) (f) : m.Le (Mf (gau a p) f f) fun i => exp (a * e) * Mf (gau a (c i)) f f := by
  simpa only [Mix.Le, Mf_sum, Mf_smul] using Mf_mono (gau a p) (∑ i, m.w i • exp (a * e) • gau a (c i)) (fun x => by simp only [BF.sum_ap, BF.smul_ap, gau_ap h]; exact m.ex h x) f
def Scal (p : Space) : ℝ := ∑ A ∈ range 3, (ZN A / ‖oz (RZ A) - p‖ - ∑ k ∈ range 8, kw k * kq k * rho A k * exp (-ka k * ‖oz (RZ A) - p‖ ^ 2))
theorem Mix.low (ne : ∀ A < 3, oz (RZ A) ≠ p) {u : ℕ → ℝ} (u0 : ∀ A, 0 ≤ u A) {κ : _ → ℝ} (H : ∀ i, L1 + 2 * κ i ≤ ∑ A ∈ range 3, scal A (u A) e (‖oz (RZ A) - c i‖ ^ 2))
    {q r : V → ℝ} {s : _ → V → ℝ} (l : ∀ i, Low (fun f => q f - s i f) (κ i)) (h : ∀ f, m.Le (r f) (s · f)) : Low (fun f => q f - r f) ((Scal p - L1) / 2) := by
  refine (Low.sum univ m.nn l).mono (fun f => ?_) ?_
  --> f : V  ⊢ ∑ i, m.w i * (q f - s i f) ≤ q f - r f
  · simp only [mul_sub, sum_sub_distrib, ← sum_mul, m.s, one_mul]; /-> ⊢ q f - ∑ x, m.w x * s x f ≤ q f - r f -/ exact sub_le_sub_left (h f) _
  --> ⊢ ∑ i, m.w i * κ i ≤ (Scal p - L1) / 2
  have a : ∀ A < 3, m.Le (-(1 / ‖oz (RZ A) - p‖)) fun i => u A ^ 3 / 2 * ‖oz (RZ A) - c i‖ ^ 2 + -3 * u A / 2 := fun A h => by
    --> A : ℕ;  h : A < 3
    --> ⊢ m.Le (-(1 / ‖oz (RZ A) - p‖)) fun i => u A ^ 3 / 2 * ‖oz (RZ A) - c i‖ ^ 2 + -3 * u A / 2
    obtain ⟨v, v0, -, E⟩ := m.v; have := u0 A
    --> v : ℝ;  v0 : 0 ≤ v;  E : ∀ (x : Space), ∑ i, m.w i * ‖x - c i‖ ^ 2 = ‖x - p‖ ^ 2 + v;  this : 0 ≤ u A
    have b : m.Le (‖oz (RZ A) - p‖ ^ 2) fun i => ‖oz (RZ A) - c i‖ ^ 2 := by rw [Mix.Le, E]; /-> ⊢ ‖oz (RZ A) - p‖ ^ 2 ≤ ‖oz (RZ A) - p‖ ^ 2 + v -/ linarith
    refine m.mono (m.add (m.mul (k := u A ^ 3 / 2) (by positivity) b) (m.const _)) ?_ fun _ => le_rfl
    --> ⊢ -(1 / ‖oz (RZ A) - p‖) ≤ u A ^ 3 / 2 * ‖oz (RZ A) - p‖ ^ 2 + -3 * u A / 2
    have r0 := norm_sub_pos_iff.2 (ne A h); generalize ‖oz (RZ A) - p‖ = r at r0
    --> h✝ : ∀ (f : V), m.Le (r✝ f) fun x => s x f;  r : ℝ;  r0 : 0 < r
    --> ⊢ -(1 / r) ≤ u A ^ 3 / 2 * r ^ 2 + -3 * u A / 2
    rw [neg_le, le_div_iff₀ r0]; /-> ⊢ -(u A ^ 3 / 2 * r ^ 2 + -3 * u A / 2) * r ≤ 1 -/ linarith [show 0 ≤ (u A * r - 1) ^ 2 * (u A * r + 2) by positivity]
  have b : m.Le (-Scal p) fun i => -L1 + -2 * κ i := by
    refine m.mono (m.sum 3 fun A h => m.add (m.mul (ZN_pos A).le (a A h)) (m.sum 8 fun k _ => m.mul (mul_nonneg (mul_nonneg (kw_nn k) (kq_nn k)) (rho_nn A k)) (m.ex (ka_nn k) (oz (RZ A))))) (le_of_eq ?_)
      fun i => le_trans (le_of_eq ?_) ((neg_le_neg (H i)).trans_eq (by ring))
    --> ⊢ -Scal p = ∑ k ∈ range 3, (ZN k * -(1 / ‖oz (RZ k) - p‖) + ∑ k_1 ∈ range 8, kw k_1 * kq k_1 * rho k k_1 * rexp (-ka k_1 * ‖oz (RZ k) - p‖ ^ 2))
    · rw [Scal, ← sum_neg_distrib]; sc1; /-> x✝¹ : ℕ;  x✝ : x✝¹ ∈ range 3  ⊢ -(ZN x✝¹ / ‖oz (RZ x✝¹) - p‖ - ∑ k ∈ range 8, kw k * kq k * rho x✝¹ k * rexp (-ka k * ‖oz (RZ x✝¹) - p‖ ^ 2)) = ZN x✝¹ * -(1 / ‖oz (RZ x✝¹) - p‖) + ∑ k ∈ range 8, kw k * kq k * rho x✝¹ k * rexp (-ka k * ‖oz (RZ x✝¹) - p‖ ^ 2) -/ ring
    --> i : Fin 2 × Fin 2
    --> ⊢ ∑ k ∈ range 3, (ZN k * (u k ^ 3 / 2 * ‖oz (RZ k) - c i‖ ^ 2 + -3 * u k / 2) + ∑ k_1 ∈ range 8, kw k_1 * kq k_1 * rho k k_1 * (rexp (ka k_1 * e) * rexp (-ka k_1 * ‖oz (RZ k) - c i‖ ^ 2))) = -∑ A ∈ range 3, scal A (u A) e (‖oz (RZ A) - c i‖ ^ 2)
    · rw [← sum_neg_distrib]; sc1; simp only [scal, mul_assoc]; /-> x✝¹ : ℕ;  x✝ : x✝¹ ∈ range 3  ⊢ ZN x✝¹ * (u x✝¹ ^ 3 / 2 * ‖oz (RZ x✝¹) - c i‖ ^ 2 + -3 * u x✝¹ / 2) + ∑ x ∈ range 8, kw x * (kq x * (rho x✝¹ x * (rexp (ka x * e) * rexp (-ka x * ‖oz (RZ x✝¹) - c i‖ ^ 2)))) = -(ZN x✝¹ * (3 * u x✝¹ - u x✝¹ ^ 3 * ‖oz (RZ x✝¹) - c i‖ ^ 2) / 2 - ∑ x ∈ range 8, kw x * (kq x * (rho x✝¹ x * (rexp (ka x * e) * rexp (-ka x * ‖oz (RZ x✝¹) - c i‖ ^ 2))))) -/ ring
  simp only [Mix.Le, mul_add, sum_add_distrib, ← sum_mul, m.s, mul_left_comm _ (-2 : ℝ), ← mul_sum] at b; /-> b : -Scal p ≤ 1 * -L1 + -2 * ∑ i, m.w i * κ i -/ linarith
end

end Numerics
end
noncomputable section namespace Numerics set_option autoImplicit false set_option maxHeartbeats 800000 set_option maxRecDepth 10000 open MeasureTheory Finset Filter Topology open Real (exp) open scoped Real 
def vs (p : Space) (i : ℕ) : Space := ((if i < vn then 0 else 1 : ℕ) : ℝ) • p
def ve (p : Space) (i : ℕ) : V := bs (vF i) (vs p i)
theorem vs_ap (p i d) : vs p i d = ((if i < vn then 0 else 1 : ℕ) : ℝ) * p d := rfl
theorem ve_g {i} (h : i < vn) (p) : ve p i = gee i := by simp [ve, vF, vs, h, gee]
theorem ve_l (p i) : ve p (vn + i) = bs (gn + i) p := by simp [ve, vF, vs]
variable [FF0]
theorem gS_eq' (i) (hi : i < vn) (j) (hj : j < vn) : ip (bv i 0) (bv j 0) = gS i j := gS_eq i (vg hi) j (vg hj)
theorem gB_eq' (i) (hi : i < vn) (j) (hj : j < vn) : Bk kB (gee i) (gee j) = gB i j := gB_eq i (vg hi) j (vg hj)
theorem gB2_eq' (i) (hi : i < vn) (j) (hj : j < vn) : ip (bb i 0) (bb j 0) = gB2 i j := gB2_eq i (vg hi) j (vg hj)
theorem BQB_eq' (i) (hi : i < vn) (j) (hj : j < vn) : QF (gee i) (gee j) = BQB i j := BQB_eq i (vg hi) j (vg hj)
theorem vtx {n k} {I : ℕ → ℕ} {s : ℕ → Space} {e : ℕ → V} (he : ∀ i, e i = bs (I i) (s i)) {X h B2 : ℕ → ℕ → ℝ} {κ} {q : V → ℝ} (hc : ∑ i ∈ range n, ∑ j ∈ range n, B2 i j * ∑ r ∈ range k, X r i * X r j ≤ κ)
    (hB : ∀ i < n, ∀ j < n, ip (bb (I i) (s i)) (bb (I j) (s j)) = B2 i j) (hh : ∀ i < n, ∀ r < k, h i r = ∑ j ∈ range n, X r j * Bk kB (e i) (e j))
    (H : ∀ f, ∃ c y, f = lc n c e + y ∧ (∀ i < n, Bk kB (e i) y = 0) ∧ 0 ≤ q f + qf n (fun i j => ∑ r ∈ range k, h i r * h j r) c) : Low q κ := by
  refine ⟨(range k).toList.map fun r => lc n (X r) fun i => bb (I i) (s i), ?_, fun f => ?_⟩ <;> simp only [List.map_map, sum_map_toList, Function.comp_apply]
  --> ⊢ ∑ x ∈ range k, (ip (lc n (X x) fun i => bb (I i) (s i))) (lc n (X x) fun i => bb (I i) (s i)) ≤ κ
  · refine le_of_eq_of_le ?_ hc; simp only [lc_q ip hB, qf, mul_sum]; rw [sum_comm]; sc1; rw [sum_comm]; scs; /-> x✝⁴ : x✝⁵ ∈ range n;  x✝² : x✝³ ∈ range n;  x✝ : x✝¹ ∈ range k  ⊢ X x✝¹ x✝⁵ * B2 x✝⁵ x✝³ * X x✝¹ x✝³ = B2 x✝⁵ x✝³ * (X x✝¹ x✝⁵ * X x✝¹ x✝³) -/ ring
  --> f : V  ⊢ 0 ≤ q f + ∑ x ∈ range k, (ip (lc n (X x) fun i => bb (I i) (s i))) (val f) ^ 2
  obtain ⟨c, y, rfl, o, l⟩ := H f; refine l.trans_eq ?_; rw [qf_gram]; congr 1; refine rcongr fun r hr => ?_; congr 1
  --> c : ℕ → ℝ;  y : V;  o : ∀ i < n, ((Bk kB) (e i)) y = 0
  --> l : 0 ≤ q (lc n c e + y) + qf n (fun i j => ∑ r ∈ range k, h i r * h j r) c;  r : ℕ;  hr : r < k
  --> ⊢ ∑ i ∈ range n, c i * h i r = (ip (lc n (X r) fun i => bb (I i) (s i))) (val (lc n c e + y))
  rw [lc_l]; simp only [bb_ip, ← he]; rw [← lc_l, map_add, lc_o o, add_zero, BP.s, lc_l]
  --> ⊢ ∑ i ∈ range n, c i * h i r = ∑ i ∈ range n, c i * ((Bk kB) (e i)) (lc n (X r) e)
  exact rcongr fun i hi => by rw [hh i hi r hr, lc_r]
theorem rb2_nn {q} (h : q < 10) : 0 ≤ rb2 q := (f_rad1 q h).2.1
def n1pt (v : ℕ) : Space := !₂[n1x (n1vg v 0), n1x (n1vg v 1), n1x (n1vg v 2)]
theorem n1G_eq {v} (h : v < n1nv) (k : ℕ) (l : 0 ≤ l1a k) {i j} (hi : i < vn + ln) (hj : j < vn + ln) : n1G v k i j = Wf (gau (l1a k) (n1pt v)) (ve (n1pt v) i) (ve (n1pt v) j) := by
  simp [ve, Wf_bs l, n1G, n1T0, f_vq i hi j hj, f_n1ok v h, vs_ap, n1pt]
theorem n1Ms_eq {v} (h : v < n1nv) (k : ℕ) (l : 0 ≤ rb2 3) {i j} (hi : i < vn + ln) (hj : j < vn + ln) : n1Ms v k i j = Mf (gau (rb2 3) (n1pt v)) (ve (n1pt v) i) (ve (n1pt v) j) := by
  simp [ve, Mf_bs l, n1Ms, n1T1, f_vq i hi j hj, f_n1ok v h, vs_ap, n1pt]

-- Left out here: 9 repetitive declarations (n2pt, n2G_eq, n2Ms_eq, …, n4Ms_eq).
def cpt (v : ℕ) : Space := !₂[cx (cvg v 0), cx (cvg v 1), cx (cvg v 2)]
theorem cG_eq {v} (h : v < cnv) (k : ℕ) (l : 0 ≤ rb2 5) {i j} (hi : i < vn + ln) (hj : j < vn + ln) : cG v k i j = Wf (gau (rb2 5) (cpt v)) (ve (cpt v) i) (ve (cpt v) j) := by
  simp [ve, Wf_bs l, cG, cT0, f_vq i hi j hj, f_cok v h, vs_ap, cpt]
theorem cMs_eq {v} (h : v < cnv) (k : ℕ) (l : 0 ≤ rb2 5) {i j} (hi : i < vn + ln) (hj : j < vn + ln) : cMs v k i j = Mf (gau (rb2 5) (cpt v)) (ve (cpt v) i) (ve (cpt v) j) := by
  simp [ve, Mf_bs l, cMs, cT1, f_vq i hi j hj, f_cok v h, vs_ap, cpt]
def opt (v : ℕ) : Space := !₂[ox (ovg v 0), ox (ovg v 1), ox (ovg v 2)]
theorem oG_eq {v} (h : v < onv) (k : ℕ) (l : 0 ≤ k * og) {i j} (hi : i < vn + ln) (hj : j < vn + ln) : oG v k i j = Wf (gau (k * og) (opt v)) (ve (opt v) i) (ve (opt v) j) := by
  simp [ve, Wf_bs l, oG, oT0, f_vq i hi j hj, f_ook v h, vs_ap, opt]
theorem oMs_eq {v} (h : v < onv) (k : ℕ) (l : 0 ≤ k * og) {i j} (hi : i < vn + ln) (hj : j < vn + ln) : oMs v k i j = Mf (gau (k * og) (opt v)) (ve (opt v) i) (ve (opt v) j) := by
  simp [ve, Mf_bs l, oMs, oT1, f_vq i hi j hj, f_ook v h, vs_ap, opt]
theorem n1B_eq {v} (h : v < n1nv) {i j} (hi : i < vn + ln) (hj : j < vn + ln) : n1B v i j = Bk kB (ve (n1pt v) i) (ve (n1pt v) j) ∧ ip (bb (vF i) (vs (n1pt v) i)) (bb (vF j) (vs (n1pt v) j)) = n1B2 v i j := by
  unfold n1B n1B2; split_ifs with c
  --> c : i < vn ∧ j < vn  ⊢ gB i j = … ∧ … = gB2 i j
  · simp [ve_g, vF, vs, c, gB_eq', gB2_eq']
  --> c : ¬(i < vn ∧ j < vn)  ⊢ (long)
  have : 0 < (if i < vn then 0 else 1) + (if j < vn then 0 else 1) := by split_ifs <;> omega
  have : ∀ d < 3, ∀ o, n1H (n1vg v d) (vqi d i j) o = H1 o (F (vF i) d) (F (vF j) d) (((if i < vn then 0 else 1 : ℕ) : ℝ) * n1x (n1vg v d)) (((if j < vn then 0 else 1 : ℕ) : ℝ) * n1x (n1vg v d)) 0 := fun d l o => by
    --> d : ℕ;  l : d < 3;  o : ℕ
    --> ⊢ n1H (n1vg v d) (vqi d i j) o = H1 o (F (vF i) d) (F (vF j) d) (↑(if i < vn then 0 else 1) * n1x (n1vg v d)) (↑(if j < vn then 0 else 1) * n1x (n1vg v d)) 0
    simp only [n1H, f_vq i hi j hj d l, f_n1ok v h d l, this, and_self, if_true]
  rw [ve, ve, B_bs, bv, hp_tb le_rfl, ← hp_0, hp_bb le_rfl]; simp [this, h1_lob, vs_ap, n1pt]
theorem n1low {v} (h : v < n1nv) : Low (fun f => A0 f - (Wf (l1Q (n1pt v)) f f + eJ1 * Mf (gau (rb2 3) (n1pt v)) f f)) (n1cost v) := by
  obtain ⟨C, P⟩ := f_n1V v h; obtain ⟨-, -, s0, t, -⟩ := f_L1; have b0 := rb2_nn (q := 3) (by omega)
  --> C : ∑ i ∈ range (vn + ln), ∑ j ∈ range (vn + ln), n1B2 v i j * ∑ r ∈ range (n1nr v), n1X v r i * n1X v r j ≤ n1cost v
  --> P : psd (vn + ln) fun i j => if j < i then 2 * n1m v i j else if i = j then n1m v i j else 0
  --> s0 : 0 < l1sg;  t : (1 + 1 / l1s) * (l1th + l1t) + (1 + 1 / l1sg) * eJ1 ≤ thp;  b0 : 0 ≤ rb2 3
  have Bl : ∀ i < vn + ln, vn ≤ i → ∀ j < vn + ln, n1Bl v (i - vn) j = Bk kB (ve (n1pt v) i) (ve (n1pt v) j) := fun i hi l j hj => by
    --> i : ℕ;  hi : i < vn + ln;  l : vn ≤ i;  j : ℕ;  hj : j < vn + ln
    --> ⊢ n1Bl v (i - vn) j = ((Bk kB) (ve (n1pt v) i)) (ve (n1pt v) j)
    rw [n1Bl, Nat.add_sub_cancel' l, (n1B_eq h hi hj).1]
  have G : ∀ i < vn + ln, ∀ j < vn + ln, n1GG v i j = Wf (l1Q (n1pt v)) (ve (n1pt v) i) (ve (n1pt v) j) := fun i hi j hj => by simp [n1GG, l1Q, n1G_eq h _ (l1a_nn _) hi hj]
  refine vtx (I := vF) (e := ve (n1pt v)) (h := n1h v) (fun _ => rfl) C (fun i hi j hj => (n1B_eq h hi hj).2) (fun i hi r hr => ?_) fun f => ?_
  --> i : ℕ;  hi : i < vn + ln;  r : ℕ;  hr : r < n1nr v
  --> ⊢ n1h v i r = ∑ j ∈ range (vn + ln), n1X v r j * ((Bk kB) (ve (n1pt v) i)) (ve (n1pt v) j)
  · rw [n1h, if_pos hr]; refine rcongr fun j hj => ?_; congr 1; split_ifs with a b
    --> j : ℕ;  hj : j < vn + ln;  a : vn ≤ i
    --> ⊢ n1Bl v (i - vn) j = ((Bk kB) (ve (n1pt v) i)) (ve (n1pt v) j)
    exacts [Bl i hi a j hj, (Bl j hj b i hi).trans (BP.s _ _), by rw [ve_g (by omega), ve_g (by omega), gB_eq' i (by omega) j (by omega)]]
  --> f : V
  --> ⊢ ∃ c y, f = lc (vn + ln) c (ve (n1pt v)) + y ∧ (∀ i < vn + ln, ((Bk kB) (ve (n1pt v) i)) y = 0) ∧ 0 ≤ … + qf (vn + ln) (fun i j => ∑ r ∈ range (n1nr v), n1h v i r * n1h v j r) c
  obtain ⟨c, y, rfl, o⟩ := BP.proj (ve (n1pt v)) (vn + ln) f; refine ⟨c, y, rfl, o, ?_⟩
  --> c : ℕ → ℝ;  y : V;  o : ∀ i < vn + ln, ((Bk kB) (ve (n1pt v) i)) y = 0
  --> ⊢ 0 ≤ A0 (lc (vn + ln) c (ve (n1pt v)) + y) - (((Wf (l1Q (n1pt v))) (lc (vn + ln) c (ve (n1pt v)) + y)) (lc (vn + ln) c (ve (n1pt v)) + y) + eJ1 * ((Mf (gau (rb2 3) (n1pt v))) (lc (vn + ln) c (ve (n1pt v)) + y)) (lc (vn + ln) c (ve (n1pt v)) + y)) + …
  let Y := fun r => (1 + l1s) • lc ln (DL1 r) fun j => bs (gn + j) (n1pt v)
  have P := psd.tri P (m' := fun i j => QF (ve (n1pt v) i) (ve (n1pt v) j) + thp * Bk kB (ve (n1pt v) i) (ve (n1pt v) j) + ∑ r ∈ range (n1nr v), n1h v i r * n1h v j r -
      ((1 + l1s) * Wf (l1Q (n1pt v)) (ve (n1pt v) i) (ve (n1pt v) j) + (1 + l1sg) * eJ1 * Mf (gau (rb2 3) (n1pt v)) (ve (n1pt v) i) (ve (n1pt v) j) - ∑ r ∈ range ln, Wf (l1Q (n1pt v)) (ve (n1pt v) i) (Y r) * Wf (l1Q (n1pt v)) (ve (n1pt v) j) (Y r)))
    (fun i j => by rw [QF_comm, BP.s, Wf_comm, Mf_comm]; simp only [mul_comm]) (fun i hi j l => by
      --> i : ℕ;  hi : i < vn + ln;  j : ℕ;  l : j ≤ i
      --> ⊢ n1m v i j = (QF (ve (n1pt v) i)) (ve (n1pt v) j) + thp * ((Bk kB) (ve (n1pt v) i)) (ve (n1pt v) j) + … - ((1 + l1s) * ((Wf (l1Q (n1pt v))) (ve (n1pt v) i)) (ve (n1pt v) j) + (1 + l1sg) * eJ1 * ((Mf (gau (rb2 3) (n1pt v))) (ve (n1pt v) i)) (ve (n1pt v) j) - ∑ r ∈ range ln, ((Wf (l1Q (n1pt v))) (ve (n1pt v) i)) (Y r) * ((Wf (l1Q (n1pt v))) (ve (n1pt v) j)) (Y r))
      have hj := l.trans_lt hi
      --> hj : j < vn + ln
      have y : ∀ i < vn + ln, ∀ r, n1y v i r = Wf (l1Q (n1pt v)) (ve (n1pt v) i) (Y r) := fun i hi r => by
        --> hi✝ : i✝ < vn + ln;  l : j ≤ i✝;  r : ℕ  ⊢ n1y v i r = ((Wf (l1Q (n1pt v))) (ve (n1pt v) i)) (Y r)
        simp only [Y, map_smul, lc_r, n1y, smul_eq_mul]; congr 1; /-> ⊢ ∑ j ∈ range ln, DL1 r j * n1Gl v i j = ∑ i_1 ∈ range ln, DL1 r i_1 * … (bs (gn + i_1) (n1pt v)) -/ exact rcongr fun j hj => by rw [n1Gl, G i hi _ (by omega), ve_l]
      simp only [n1m, y i hi, y j hj, G i hi j hj, n1Ms_eq h 0 b0 hi hj, (n1B_eq h hi hj).1]; congr 3
      --> ⊢ (if i < vn then BQB i j else if j < vn then ∑ b ∈ range vn, n1t v (i - vn) b * gB j b else ∑ b ∈ range vn, n1t v (i - vn) b * n1Bl v (j - vn) b) = …
      by_cases a : i < vn; /-> a : i < vn -/ rw [if_pos a, ve_g a, ve_g (l.trans_lt a), BQB_eq' i a j (by omega)]
      --> a : ¬i < vn
      have T : ∀ b, n1t v (i - vn) b = ∑ a ∈ range vn, Qt b a * Bk kB (gee a) (ve (n1pt v) i) := fun b => rcongr fun k hk => by
        --> b k : ℕ;  hk : k < vn  ⊢ n1Bl v (i - vn) k * Qt b k = Qt b k * ((Bk kB) (gee k)) (ve (n1pt v) i)
        rw [Bl i hi (by omega) k (by omega), ve_g hk, BP.s, mul_comm]
      rw [if_neg a, QF_comm, QF, fr_ap]; split_ifs with b <;> refine rcongr fun k hk => ?_ <;> rw [T, mul_comm] <;> congr 1
      --> b : j < vn;  k : ℕ;  hk : k < vn  ⊢ gB j k = ((Bk kB) (gee k)) (ve (n1pt v) j)
      · rw [ve_g b, BP.s, gB_eq' j b k hk]
      --> b : ¬j < vn;  k : ℕ;  hk : k < vn  ⊢ n1Bl v (j - vn) k = ((Bk kB) (gee k)) (ve (n1pt v) j)
      · rw [Bl j hj (by omega) k (by omega), ve_g hk, BP.s]) c
  simp only [qf_sub, qf_add, qf_mul] at P
  rw [← lc_q QF fun _ _ _ _ => rfl, ← lc_q (Bk kB) fun _ _ _ _ => rfl, ← lc_q (Wf _) fun _ _ _ _ => rfl, ← lc_q (Mf _) fun _ _ _ _ => rfl, qf_gram _ ln] at P
  simp only [← lc_l] at P
  have a1 := stage1 (lc (vn + ln) c (ve (n1pt v)) + y)
  --> a1 : (QF (lc (vn + ln) c (ve (n1pt v)) + y)) (lc (vn + ln) c (ve (n1pt v)) + y) + thp * ((Bk kB) (lc (vn + ln) c (ve (n1pt v)) + y)) (lc (vn + ln) c (ve (n1pt v)) + y) ≤ A0 (lc (vn + ln) c (ve (n1pt v)) + y)
  rw [QF_o fun i hi => by rw [← ve_g hi (n1pt v), o i (by omega)], BP.add (lc_o o c)] at a1
  --> a1 : (QF (lc (vn + ln) c (ve (n1pt v)))) (lc (vn + ln) c (ve (n1pt v))) + thp * (((Bk kB) (lc (vn + ln) c (ve (n1pt v)))) (lc (vn + ln) c (ve (n1pt v))) + ((Bk kB) y) y) ≤ …
  generalize lc (vn + ln) c (ve (n1pt v)) = u at *; simp only [Y, map_smul, lc_r, smul_eq_mul] at P
  --> u : V;  a1 : (QF u) u + thp * (((Bk kB) u) u + ((Bk kB) y) y) ≤ A0 (u + y)
  --> P : 0 ≤ (QF u) u + thp * ((Bk kB) u) u + qf (vn + ln) (fun i j => ∑ r ∈ range (n1nr v), n1h v i r * n1h v j r) c - ((1 + l1s) * ((Wf (l1Q (n1pt v))) u) u + (1 + l1sg) * eJ1 * ((Mf (gau (rb2 3) (n1pt v))) u) u - ∑ x ∈ range ln, ((1 + l1s) * ∑ i ∈ range ln, DL1 x i * ((Wf (l1Q (n1pt v))) u) (bs (gn + i) (n1pt v))) ^ 2)
  --> ⊢ 0 ≤ A0 (u + y) - (((Wf (l1Q (n1pt v))) (u + y)) (u + y) + eJ1 * ((Mf (gau (rb2 3) (n1pt v))) (u + y)) (u + y)) + …
  have a2 := local11 (p := n1pt v) (y := y) (fun i hi => by rw [← ve_l, o _ (by omega)]) u
  --> a2 : ((Wf (l1Q (n1pt v))) (u + y)) (u + y) ≤ (1 + l1s) * ((Wf (l1Q (n1pt v))) u) u - ∑ r ∈ range ln, ((1 + l1s) * ∑ j ∈ range ln, DL1 r j * ((Wf (l1Q (n1pt v))) u) (bs (gn + j) (n1pt v))) ^ 2 + (1 + 1 / l1s) * (l1th + l1t) * ((Bk kB) y) y
  have a3 := (Mf_ps (gau (rb2 3) (n1pt v)) fun x => by rw [gau_ap b0]; positivity).young s0 u y
  --> a3 : ((Mf (gau (rb2 3) (n1pt v))) (u + y)) (u + y) ≤ (1 + l1sg) * ((Mf (gau (rb2 3) (n1pt v))) u) u + (1 + 1 / l1sg) * ((Mf (gau (rb2 3) (n1pt v))) y) y
  have a4 := Mf_mono (gau (rb2 3) (n1pt v)) one (fun x => by simp [gau_ap b0]; positivity) y
  --> a4 : ((Mf (gau (rb2 3) (n1pt v))) y) y ≤ ((Mf one) y) y
  have a5 : Mf one y y ≤ Bk kB y y := le_add_of_nonneg_right (mul_nonneg f_gam.1.le (Wf_nn y))
  have : 0 < eJ1 := mul_pos (f_rad1 3 (by omega)).1 (Real.exp_pos _)
  linear_combination P + a1 + a2 + eJ1 * (a3 + (1 + 1 / l1sg) * (a4 + a5)) + mul_le_mul_of_nonneg_right t (BP.p y)
theorem n2B_eq {v} (h : v < n2nv) {i j} (hi : i < vn + ln) (hj : j < vn + ln) : n2B v i j = Bk kB (ve (n2pt v) i) (ve (n2pt v) j) ∧ ip (bb (vF i) (vs (n2pt v) i)) (bb (vF j) (vs (n2pt v) j)) = n2B2 v i j := …  -- left out, as it's much like another proof
theorem n2low {v} (h : v < n2nv) : Low (fun f => A0 f - (Wf (l2Q (n2pt v)) f f + eJ2 * Mf (gau (rb2 7) (n2pt v)) f f)) (n2cost v) := …  -- left out, as it's much like another proof
theorem n3B_eq {v} (h : v < n3nv) {i j} (hi : i < vn + ln) (hj : j < vn + ln) : n3B v i j = Bk kB (ve (n3pt v) i) (ve (n3pt v) j) ∧ ip (bb (vF i) (vs (n3pt v) i)) (bb (vF j) (vs (n3pt v) j)) = n3B2 v i j := …  -- left out, as it's much like another proof
theorem n3low {v} (h : v < n3nv) : Low (fun f => A0 f - (Wf (l3Q (n3pt v)) f f + eJ3 * Mf (gau (rb2 8) (n3pt v)) f f)) (n3cost v) := …  -- left out, as it's much like another proof
theorem n4B_eq {v} (h : v < n4nv) {i j} (hi : i < vn + ln) (hj : j < vn + ln) : n4B v i j = Bk kB (ve (n4pt v) i) (ve (n4pt v) j) ∧ ip (bb (vF i) (vs (n4pt v) i)) (bb (vF j) (vs (n4pt v) j)) = n4B2 v i j := …  -- left out, as it's much like another proof
theorem n4low {v} (h : v < n4nv) : Low (fun f => A0 f - (Wf (l4Q (n4pt v)) f f + eJ4 * Mf (gau (rb2 9) (n4pt v)) f f)) (n4cost v) := …  -- left out, as it's much like another proof
def pj (f : V) : V := lc vn (BP.proj gee vn f).choose gee
def A1 (f : V) : ℝ := QF f f + thp * Bk kB f f - (1 + 1 / fs) * r0 5 * Wf one f f
def En (w : BF Space) : Form := (1 + 1 / fs) • («rw» 5 0 • Wf w + re 5 • Mf w)
theorem En_ap (w f g) : En w f g = (1 + 1 / fs) * («rw» 5 0 * Wf w f g + re 5 * Mf w f g) := rfl
theorem far (n p f) : A1 (pj f) - En (gau (rb2 5) p) (pj f) (pj f) ≤ A0 f - Wf (vp n 3 p) f f := by
  obtain ⟨y, e, o⟩ := (BP.proj gee vn f).choose_spec; have z := lc_o o (BP.proj gee vn f).choose
  --> y : V;  e : f = lc vn ⋯.choose gee + y;  o : ∀ i < vn, ((Bk kB) (gee i)) y = 0
  --> z : ((Bk kB) (lc vn ⋯.choose gee)) y = 0
  rw [← pj] at e z; generalize pj f = u at *; subst e
  --> u : V;  z : ((Bk kB) u) y = 0
  --> ⊢ A1 u - ((En (gau (rb2 5) p)) u) u ≤ A0 (u + y) - ((Wf (vp n 3 p)) (u + y)) (u + y)
  obtain ⟨-, s0, t1, t2, n4, b4, n5, a5, c4, c5, -⟩ := f_far
  --> s0 : 0 < fs;  t1 : (1 + fs) * re 4 ≤ thp;  t2 : (1 + fs) * r0 4 ≤ thp * kB;  n4 : rn 4 = 0
  --> b4 : rb2 4 = 0;  n5 : rn 5 = 1;  a5 : ra 5 0 = rb2 5;  c4 : rc 4 = rc 3;  c5 : rc 5 = rc 3
  have a1 := stage1 (u + y); rw [QF_o o, BP.add z, Bk_ap _ y] at a1
  --> a1 : (QF u) u + thp * (((Bk kB) u) u + (((Mf one) y) y + kB * ((Wf one) y) y)) ≤ A0 (u + y)
  have a2 := (Wf_ps (vp n 3 p) fun x => le_max_right _ _).young s0 y u; rw [add_comm y] at a2
  --> a2 : ((Wf (vp n 3 p)) (u + y)) (u + y) ≤ (1 + fs) * ((Wf (vp n 3 p)) y) y + (1 + 1 / fs) * ((Wf (vp n 3 p)) u) u
  have e4 : vp n 4 p = vp n 3 p := by ext; /-> ⊢ (vp n 4 p) x✝ = (vp n 3 p) x✝ -/ simp [vp_ap, rKK, rK, c4]
  have e5 : vp n 5 p = vp n 3 p := by ext; /-> ⊢ (vp n 5 p) x✝ = (vp n 3 p) x✝ -/ simp [vp_ap, rKK, rK, c5]
  have a3 := vp_le (q := 4) (by omega) n p y; have a4 := vp_le (q := 5) (by omega) n p u
  --> a3 : ((Wf (vp n 4 p)) y) y ≤ ((Wf (rGf 4 p)) y) y + re 4 * ((Mf (gau (rb2 4) p)) y) y
  --> a4 : ((Wf (vp n 5 p)) u) u ≤ ((Wf (rGf 5 p)) u) u + re 5 * ((Mf (gau (rb2 5) p)) u) u
  simp [e4, e5, rGf, n4, b4, n5, a5] at a3 a4; rw [A1, En_ap]
  --> a3 : ((Wf (vp n 3 p)) y) y ≤ r0 4 * ((Wf one) y) y + re 4 * ((Mf one) y) y
  --> a4 : ((Wf (vp n 3 p)) u) u ≤ r0 5 * ((Wf one) u) u + rw 5 0 * ((Wf (gau (rb2 5) p)) u) u + re 5 * ((Mf (gau (rb2 5) p)) u) u
  --> ⊢ (QF u) u + thp * ((Bk kB) u) u - (1 + 1 / fs) * r0 5 * ((Wf one) u) u - (1 + 1 / fs) * (rw 5 0 * ((Wf (gau (rb2 5) p)) u) u + re 5 * ((Mf (gau (rb2 5) p)) u) u) ≤ …
  linear_combination a1 + a2 + (1 + fs) * a3 + (1 + 1 / fs) * a4 + mul_le_mul_of_nonneg_right t1 (Mf_nn y) + mul_le_mul_of_nonneg_right t2 (Wf_nn y)
theorem clow {v} (h : v < cnv) (l : ∀ k : ℕ, 0 ≤ rb2 5) : Low (fun f => A1 (pj f) - En (∑ k ∈ range 1, cJ • gau (rb2 5) (cpt v)) (pj f) (pj f)) (ccost v) := by
  obtain ⟨C, P⟩ := f_cV v h
  --> C : ∑ i ∈ range vn, ∑ j ∈ range vn, gB2 i j * ∑ r ∈ range (cnr v), cX v r i * cX v r j ≤ ccost v
  --> P : psd vn fun i j => if j < i then 2 * cm v i j else if i = j then cm v i j else 0
  refine vtx (I := fun i => i) (e := gee) (s := fun _ => 0) (h := ch v) (fun _ => rfl) C gB2_eq' (fun i hi r hr => ?_) fun f => ?_
  --> i : ℕ;  hi : i < vn;  r : ℕ;  hr : r < cnr v
  --> ⊢ ch v i r = ∑ j ∈ range vn, cX v r j * ((Bk kB) (gee i)) (gee j)
  · rw [ch, if_pos hr]; /-> ⊢ ∑ j ∈ range vn, cX v r j * gB i j = ∑ j ∈ range vn, cX v r j * ((Bk kB) (gee i)) (gee j) -/ exact rcongr fun j hj => by rw [gB_eq' i hi j hj]
  --> f : V
  --> ⊢ ∃ c y, f = lc vn c gee + y ∧ (∀ i < vn, ((Bk kB) (gee i)) y = 0) ∧ 0 ≤ … + qf vn (fun i j => ∑ r ∈ range (cnr v), ch v i r * ch v j r) c
  obtain ⟨y, e, o⟩ := (BP.proj gee vn f).choose_spec; refine ⟨_, y, e, o, ?_⟩; clear e; unfold pj; generalize (BP.proj gee vn f).choose = c
  --> y : V;  o : ∀ i < vn, ((Bk kB) (gee i)) y = 0;  c : ℕ → ℝ
  --> ⊢ 0 ≤ A1 (lc vn c gee) - (… (lc vn c gee)) (lc vn c gee) + …
  have P := psd.tri P (m' := fun i j => QF (gee i) (gee j) + thp * Bk kB (gee i) (gee j) + ∑ r ∈ range (cnr v), ch v i r * ch v j r -
      (1 + 1 / fs) * r0 5 * Wf one (gee i) (gee j) - En (∑ k ∈ range 1, cJ • gau (rb2 5) (cpt v)) (gee i) (gee j))
    (fun i j => by simp only [En_ap, QF_comm (gee i), BP.s (gee i), Wf_comm _ (gee i), Mf_comm _ (gee i), mul_comm (ch v i _)]) (fun i hi j m => by
      --> i : ℕ;  hi : i < vn;  j : ℕ;  m : j ≤ i
      --> ⊢ cm v i j = (QF (gee i)) (gee j) + thp * ((Bk kB) (gee i)) (gee j) + … - (1 + 1 / fs) * r0 5 * ((Wf one) (gee i)) (gee j) - ((En (∑ k ∈ range 1, cJ • gau (rb2 5) (cpt v))) (gee i)) (gee j)
      have hj := m.trans_lt hi
      --> hj : j < vn
      have : Wf one (gee i) (gee j) = gS i j := by rw [← gS_eq' i hi j hj]; /-> ⊢ ((Wf one) (gee i)) (gee j) = (ip (bv i 0)) (bv j 0) -/ simp [Wf_ap, gee]
      simp only [cm, cG_eq h _ (l (0)) (hi.trans_le le_self_add) (hj.trans_le le_self_add), cMs_eq h _ (l (0)) (hi.trans_le le_self_add) (hj.trans_le le_self_add), ve_g hi, ve_g hj, BQB_eq' i hi j hj, gB_eq' i hi j hj, this,
        En_ap, Wf_sum, Mf_sum, Wf_smul, Mf_smul]
      simp only [sum_range_succ, sum_range_zero]; ring) c
  --> P : 0 ≤ qf vn (fun i j => (QF (gee i)) (gee j) + thp * ((Bk kB) (gee i)) (gee j) + ∑ r ∈ range (cnr v), ch v i r * ch v j r - (1 + 1 / fs) * r0 5 * ((Wf one) (gee i)) (gee j) - ((En (∑ k ∈ range 1, cJ • gau (rb2 5) (cpt v))) (gee i)) (gee j)) c
  simp only [qf_sub, qf_add, qf_mul] at P
  --> P : 0 ≤ qf vn (fun i j => (QF (gee i)) (gee j)) c + thp * qf vn (fun i j => ((Bk kB) (gee i)) (gee j)) c + qf vn (fun i j => …) c - (1 + 1 / fs) * r0 5 * qf vn (fun i j => ((Wf one) (gee i)) (gee j)) c - qf vn (fun i j => …) c
  rw [← lc_q QF fun _ _ _ _ => rfl, ← lc_q (Bk kB) fun _ _ _ _ => rfl, ← lc_q (Wf _) fun _ _ _ _ => rfl, ← lc_q (En _) fun _ _ _ _ => rfl] at P
  --> P : 0 ≤ (QF (lc vn c gee)) (lc vn c gee) + thp * ((Bk kB) (lc vn c gee)) (lc vn c gee) + … - (1 + 1 / fs) * r0 5 * ((Wf one) (lc vn c gee)) (lc vn c gee) - (… (lc vn c gee)) (lc vn c gee)
  rw [A1]; /-> ⊢ 0 ≤ (QF (lc vn c gee)) (lc vn c gee) + thp * ((Bk kB) (lc vn c gee)) (lc vn c gee) - (1 + 1 / fs) * r0 5 * ((Wf one) (lc vn c gee)) (lc vn c gee) - … + … -/ linarith
theorem olow {v} (h : v < onv) (l : ∀ k : ℕ, 0 ≤ k * og) : Low (fun f => A1 (pj f) - En (∑ k ∈ range 5, ow k • gau (k * og) (opt v)) (pj f) (pj f)) (ocost v) := by
  obtain ⟨C, P⟩ := f_oV v h
  --> C : ∑ i ∈ range vn, ∑ j ∈ range vn, gB2 i j * ∑ r ∈ range (onr v), oX v r i * oX v r j ≤ ocost v
  --> P : psd vn fun i j => if j < i then 2 * om v i j else if i = j then om v i j else 0
  refine vtx (I := fun i => i) (e := gee) (s := fun _ => 0) (h := oh v) (fun _ => rfl) C gB2_eq' (fun i hi r hr => ?_) fun f => ?_
  --> i : ℕ;  hi : i < vn;  r : ℕ;  hr : r < onr v
  --> ⊢ oh v i r = ∑ j ∈ range vn, oX v r j * ((Bk kB) (gee i)) (gee j)
  · rw [oh, if_pos hr]; /-> ⊢ ∑ j ∈ range vn, oX v r j * gB i j = ∑ j ∈ range vn, oX v r j * ((Bk kB) (gee i)) (gee j) -/ exact rcongr fun j hj => by rw [gB_eq' i hi j hj]
  --> f : V
  --> ⊢ ∃ c y, f = lc vn c gee + y ∧ (∀ i < vn, ((Bk kB) (gee i)) y = 0) ∧ 0 ≤ … + qf vn (fun i j => ∑ r ∈ range (onr v), oh v i r * oh v j r) c
  obtain ⟨y, e, o⟩ := (BP.proj gee vn f).choose_spec; refine ⟨_, y, e, o, ?_⟩; clear e; unfold pj; generalize (BP.proj gee vn f).choose = c
  --> y : V;  o : ∀ i < vn, ((Bk kB) (gee i)) y = 0;  c : ℕ → ℝ
  --> ⊢ 0 ≤ A1 (lc vn c gee) - (… (lc vn c gee)) (lc vn c gee) + …
  have P := psd.tri P (m' := fun i j => QF (gee i) (gee j) + thp * Bk kB (gee i) (gee j) + ∑ r ∈ range (onr v), oh v i r * oh v j r -
      (1 + 1 / fs) * r0 5 * Wf one (gee i) (gee j) - En (∑ k ∈ range 5, ow k • gau (k * og) (opt v)) (gee i) (gee j))
    (fun i j => by simp only [En_ap, QF_comm (gee i), BP.s (gee i), Wf_comm _ (gee i), Mf_comm _ (gee i), mul_comm (oh v i _)]) (fun i hi j m => by
      --> i : ℕ;  hi : i < vn;  j : ℕ;  m : j ≤ i
      --> ⊢ om v i j = (QF (gee i)) (gee j) + thp * ((Bk kB) (gee i)) (gee j) + … - (1 + 1 / fs) * r0 5 * ((Wf one) (gee i)) (gee j) - ((En (∑ k ∈ range 5, ow k • gau (↑k * og) (opt v))) (gee i)) (gee j)
      have hj := m.trans_lt hi
      --> hj : j < vn
      have : Wf one (gee i) (gee j) = gS i j := by rw [← gS_eq' i hi j hj]; simp [Wf_ap, gee]
      simp only [om, oG_eq h _ (l (_)) (hi.trans_le le_self_add) (hj.trans_le le_self_add), oMs_eq h _ (l (_)) (hi.trans_le le_self_add) (hj.trans_le le_self_add), ve_g hi, ve_g hj, BQB_eq' i hi j hj, gB_eq' i hi j hj, this,
        En_ap, Wf_sum, Mf_sum, Wf_smul, Mf_smul]
      simp only [sum_range_succ, sum_range_zero]; ring) c
  --> P : 0 ≤ qf vn (fun i j => (QF (gee i)) (gee j) + thp * ((Bk kB) (gee i)) (gee j) + ∑ r ∈ range (onr v), oh v i r * oh v j r - (1 + 1 / fs) * r0 5 * ((Wf one) (gee i)) (gee j) - ((En (∑ k ∈ range 5, ow k • gau (↑k * og) (opt v))) (gee i)) (gee j)) c
  simp only [qf_sub, qf_add, qf_mul] at P
  --> P : 0 ≤ qf vn (fun i j => (QF (gee i)) (gee j)) c + thp * qf vn (fun i j => ((Bk kB) (gee i)) (gee j)) c + qf vn (fun i j => …) c - (1 + 1 / fs) * r0 5 * qf vn (fun i j => ((Wf one) (gee i)) (gee j)) c - qf vn (fun i j => …) c
  rw [← lc_q QF fun _ _ _ _ => rfl, ← lc_q (Bk kB) fun _ _ _ _ => rfl, ← lc_q (Wf _) fun _ _ _ _ => rfl, ← lc_q (En _) fun _ _ _ _ => rfl] at P
  --> P : 0 ≤ (QF (lc vn c gee)) (lc vn c gee) + thp * ((Bk kB) (lc vn c gee)) (lc vn c gee) + … - (1 + 1 / fs) * r0 5 * ((Wf one) (lc vn c gee)) (lc vn c gee) - (… (lc vn c gee)) (lc vn c gee)
  rw [A1]; linarith
theorem n1cell {p : Space} (a0 : 0 < n1a) (ne : ∀ A < 3, oz (RZ A) ≠ p) (hy : p 1 = 0) {i j} (hx : n1x i ≤ p 0 ∧ p 0 ≤ n1x i + n1a) (hz : n1x j ≤ p 2 ∧ p 2 ≤ n1x j + n1a)
    (H : ∀ a < 2, ∀ b < 2, n1id (i + a) (j + b) < n1nv ∧ n1vg (n1id (i + a) (j + b)) 0 = i + a ∧ n1vg (n1id (i + a) (j + b)) 1 = n1g0 ∧ n1vg (n1id (i + a) (j + b)) 2 = j + b ∧
      L1 + 2 * n1cost (n1id (i + a) (j + b)) ≤ ∑ A ∈ range 3, scal A (n1u A i j) (n1a ^ 2 / 2) (n1x (i + a) ^ 2 + (n1x (j + b) - RZ A) ^ 2))
    {q r : V → ℝ} (s : Space → V → ℝ) (l : ∀ v < n1nv, Low (fun f => q f - s (n1pt v) f) (n1cost v)) (h : ∀ c (m : Mix p (n1a ^ 2 / 2) c) f, m.Le (r f) fun i => s (c i) f) :
    Low (fun f => q f - r f) ((Scal p - L1) / 2) := by
  have H := fun k : Fin 2 × Fin 2 => H k.1 k.1.2 k.2 k.2.2
  --> H : ∀ (k : Fin 2 × Fin 2), n1id (i + ↑k.1) (j + ↑k.2) < n1nv ∧ n1vg (n1id (i + ↑k.1) (j + ↑k.2)) 0 = i + ↑k.1 ∧ n1vg (n1id (i + ↑k.1) (j + ↑k.2)) 1 = n1g0 ∧ n1vg (n1id (i + ↑k.1) (j + ↑k.2)) 2 = j + ↑k.2 ∧ L1 + 2 * n1cost (n1id (i + ↑k.1) (j + ↑k.2)) ≤ ∑ A ∈ range 3, scal A (n1u A i j) (n1a ^ 2 / 2) (n1x (i + ↑k.1) ^ 2 + (n1x (j + ↑k.2) - RZ A) ^ 2)
  have e : ∀ k : Fin 2 × Fin 2, n1pt (n1id (i + k.1) (j + k.2)) = !₂[n1x (i + k.1), 0, n1x (j + k.2)] := fun k => by
    --> k : Fin 2 × Fin 2  ⊢ n1pt (n1id (i + ↑k.1) (j + ↑k.2)) = !₂[n1x (i + ↑k.1), 0, n1x (j + ↑k.2)]
    obtain ⟨-, a, b, c, -⟩ := H k; rw [n1pt, a, b, c]; /-> a : n1vg (n1id (i + ↑k.1) (j + ↑k.2)) 0 = i + ↑k.1;  b : n1vg (n1id (i + ↑k.1) (j + ↑k.2)) 1 = n1g0;  c : n1vg (n1id (i + ↑k.1) (j + ↑k.2)) 2 = j + ↑k.2  ⊢ !₂[n1x (i + ↑k.1), n1x n1g0, n1x (j + ↑k.2)] = !₂[n1x (i + ↑k.1), 0, n1x (j + ↑k.2)] -/ simp [n1x]
  obtain ⟨m⟩ := mix_ex (c := fun k => n1pt (n1id (i + k.1) (j + k.2))) a0 hy hx hz fun k => by rw [e]; simp only [n1x]; push_cast; /-> k : Fin 2 × Fin 2  ⊢ !₂[n1a * (↑i + ↑↑k.1 - ↑n1g0), 0, n1a * (↑j + ↑↑k.2 - ↑n1g0)] = !₂[n1a * (↑i - ↑n1g0) + n1a * ↑↑k.1, 0, n1a * (↑j - ↑n1g0) + n1a * ↑↑k.2] -/ ring_nf
  --> m : Mix p (n1a ^ 2 / 2) fun k => n1pt (n1id (i + ↑k.1) (j + ↑k.2))
  refine m.low ne (u := fun A => n1u A i j) (fun A => by unfold n1u; positivity) (fun k => (H k).2.2.2.2.trans_eq ?_) (fun k => l _ (H k).1) (h _ m)
  --> k : Fin 2 × Fin 2
  --> ⊢ ∑ A ∈ range 3, scal A (n1u A i j) (n1a ^ 2 / 2) (n1x (i + ↑k.1) ^ 2 + (n1x (j + ↑k.2) - RZ A) ^ 2) = ∑ A ∈ range 3, scal A (n1u A i j) (n1a ^ 2 / 2) (‖oz (RZ A) - n1pt (n1id (i + ↑k.1) (j + ↑k.2))‖ ^ 2)
  sc1; congr 1; simp [e, nsq, ax]; /-> x✝ : x✝¹ ∈ range 3  ⊢ (n1x (j + ↑k.2) - RZ x✝¹) ^ 2 = (RZ x✝¹ - n1x (j + ↑k.2)) ^ 2 -/ ring
theorem n2cell {p : Space} (a0 : 0 < n2a) (ne : ∀ A < 3, oz (RZ A) ≠ p) (hy : p 1 = 0) {i j} (hx : n2x i ≤ p 0 ∧ p 0 ≤ n2x i + n2a) (hz : n2x j ≤ p 2 ∧ p 2 ≤ n2x j + n2a)
    (H : ∀ a < 2, ∀ b < 2, n2id (i + a) (j + b) < n2nv ∧ n2vg (n2id (i + a) (j + b)) 0 = i + a ∧ n2vg (n2id (i + a) (j + b)) 1 = n2g0 ∧ n2vg (n2id (i + a) (j + b)) 2 = j + b ∧
      L1 + 2 * n2cost (n2id (i + a) (j + b)) ≤ ∑ A ∈ range 3, scal A (n2u A i j) (n2a ^ 2 / 2) (n2x (i + a) ^ 2 + (n2x (j + b) - RZ A) ^ 2))
    {q r : V → ℝ} (s : Space → V → ℝ) (l : ∀ v < n2nv, Low (fun f => q f - s (n2pt v) f) (n2cost v)) (h : ∀ c (m : Mix p (n2a ^ 2 / 2) c) f, m.Le (r f) fun i => s (c i) f) :
    Low (fun f => q f - r f) ((Scal p - L1) / 2) := …  -- left out, as it's much like another proof
theorem n3cell {p : Space} (a0 : 0 < n3a) (ne : ∀ A < 3, oz (RZ A) ≠ p) (hy : p 1 = 0) {i j} (hx : n3x i ≤ p 0 ∧ p 0 ≤ n3x i + n3a) (hz : n3x j ≤ p 2 ∧ p 2 ≤ n3x j + n3a)
    (H : ∀ a < 2, ∀ b < 2, n3id (i + a) (j + b) < n3nv ∧ n3vg (n3id (i + a) (j + b)) 0 = i + a ∧ n3vg (n3id (i + a) (j + b)) 1 = n3g0 ∧ n3vg (n3id (i + a) (j + b)) 2 = j + b ∧
      L1 + 2 * n3cost (n3id (i + a) (j + b)) ≤ ∑ A ∈ range 3, scal A (n3u A i j) (n3a ^ 2 / 2) (n3x (i + a) ^ 2 + (n3x (j + b) - RZ A) ^ 2))
    {q r : V → ℝ} (s : Space → V → ℝ) (l : ∀ v < n3nv, Low (fun f => q f - s (n3pt v) f) (n3cost v)) (h : ∀ c (m : Mix p (n3a ^ 2 / 2) c) f, m.Le (r f) fun i => s (c i) f) :
    Low (fun f => q f - r f) ((Scal p - L1) / 2) := …  -- left out, as it's much like another proof
theorem n4cell {p : Space} (a0 : 0 < n4a) (ne : ∀ A < 3, oz (RZ A) ≠ p) (hy : p 1 = 0) {i j} (hx : n4x i ≤ p 0 ∧ p 0 ≤ n4x i + n4a) (hz : n4x j ≤ p 2 ∧ p 2 ≤ n4x j + n4a)
    (H : ∀ a < 2, ∀ b < 2, n4id (i + a) (j + b) < n4nv ∧ n4vg (n4id (i + a) (j + b)) 0 = i + a ∧ n4vg (n4id (i + a) (j + b)) 1 = n4g0 ∧ n4vg (n4id (i + a) (j + b)) 2 = j + b ∧
      L1 + 2 * n4cost (n4id (i + a) (j + b)) ≤ ∑ A ∈ range 3, scal A (n4u A i j) (n4a ^ 2 / 2) (n4x (i + a) ^ 2 + (n4x (j + b) - RZ A) ^ 2))
    {q r : V → ℝ} (s : Space → V → ℝ) (l : ∀ v < n4nv, Low (fun f => q f - s (n4pt v) f) (n4cost v)) (h : ∀ c (m : Mix p (n4a ^ 2 / 2) c) f, m.Le (r f) fun i => s (c i) f) :
    Low (fun f => q f - r f) ((Scal p - L1) / 2) := …  -- left out, as it's much like another proof
theorem ccell {p : Space} (a0 : 0 < ca) (ne : ∀ A < 3, oz (RZ A) ≠ p) (hy : p 1 = 0) {i j} (hx : cx i ≤ p 0 ∧ p 0 ≤ cx i + ca) (hz : cx j ≤ p 2 ∧ p 2 ≤ cx j + ca)
    (H : ∀ a < 2, ∀ b < 2, cid (i + a) (j + b) < cnv ∧ cvg (cid (i + a) (j + b)) 0 = i + a ∧ cvg (cid (i + a) (j + b)) 1 = cg0 ∧ cvg (cid (i + a) (j + b)) 2 = j + b ∧
      L1 + 2 * ccost (cid (i + a) (j + b)) ≤ ∑ A ∈ range 3, scal A (cu A i j) (ca ^ 2 / 2) (cx (i + a) ^ 2 + (cx (j + b) - RZ A) ^ 2))
    {q r : V → ℝ} (s : Space → V → ℝ) (l : ∀ v < cnv, Low (fun f => q f - s (cpt v) f) (ccost v)) (h : ∀ c (m : Mix p (ca ^ 2 / 2) c) f, m.Le (r f) fun i => s (c i) f) :
    Low (fun f => q f - r f) ((Scal p - L1) / 2) := by
  have H := fun k : Fin 2 × Fin 2 => H k.1 k.1.2 k.2 k.2.2
  --> H : ∀ (k : Fin 2 × Fin 2), cid (i + ↑k.1) (j + ↑k.2) < cnv ∧ cvg (cid (i + ↑k.1) (j + ↑k.2)) 0 = i + ↑k.1 ∧ cvg (cid (i + ↑k.1) (j + ↑k.2)) 1 = cg0 ∧ cvg (cid (i + ↑k.1) (j + ↑k.2)) 2 = j + ↑k.2 ∧ L1 + 2 * ccost (cid (i + ↑k.1) (j + ↑k.2)) ≤ ∑ A ∈ range 3, scal A (cu A i j) (ca ^ 2 / 2) (cx (i + ↑k.1) ^ 2 + (cx (j + ↑k.2) - RZ A) ^ 2)
  have e : ∀ k : Fin 2 × Fin 2, cpt (cid (i + k.1) (j + k.2)) = !₂[cx (i + k.1), 0, cx (j + k.2)] := fun k => by
    --> k : Fin 2 × Fin 2  ⊢ cpt (cid (i + ↑k.1) (j + ↑k.2)) = !₂[cx (i + ↑k.1), 0, cx (j + ↑k.2)]
    obtain ⟨-, a, b, c, -⟩ := H k; rw [cpt, a, b, c]; /-> a : cvg (cid (i + ↑k.1) (j + ↑k.2)) 0 = i + ↑k.1;  b : cvg (cid (i + ↑k.1) (j + ↑k.2)) 1 = cg0;  c : cvg (cid (i + ↑k.1) (j + ↑k.2)) 2 = j + ↑k.2  ⊢ !₂[cx (i + ↑k.1), cx cg0, cx (j + ↑k.2)] = !₂[cx (i + ↑k.1), 0, cx (j + ↑k.2)] -/ simp [cx]
  obtain ⟨m⟩ := mix_ex (c := fun k => cpt (cid (i + k.1) (j + k.2))) a0 hy hx hz fun k => by rw [e]; simp only [cx]; push_cast; /-> k : Fin 2 × Fin 2  ⊢ !₂[ca * (↑i + ↑↑k.1 - ↑cg0), 0, ca * (↑j + ↑↑k.2 - ↑cg0)] = !₂[ca * (↑i - ↑cg0) + ca * ↑↑k.1, 0, ca * (↑j - ↑cg0) + ca * ↑↑k.2] -/ ring_nf
  --> m : Mix p (ca ^ 2 / 2) fun k => cpt (cid (i + ↑k.1) (j + ↑k.2))
  refine m.low ne (u := fun A => cu A i j) (fun A => by unfold cu; positivity) (fun k => (H k).2.2.2.2.trans_eq ?_) (fun k => l _ (H k).1) (h _ m)
  --> k : Fin 2 × Fin 2
  --> ⊢ ∑ A ∈ range 3, scal A (cu A i j) (ca ^ 2 / 2) (cx (i + ↑k.1) ^ 2 + (cx (j + ↑k.2) - RZ A) ^ 2) = ∑ A ∈ range 3, scal A (cu A i j) (ca ^ 2 / 2) (‖oz (RZ A) - cpt (cid (i + ↑k.1) (j + ↑k.2))‖ ^ 2)
  sc1; congr 1; simp [e, nsq, ax]; /-> x✝ : x✝¹ ∈ range 3  ⊢ (cx (j + ↑k.2) - RZ x✝¹) ^ 2 = (RZ x✝¹ - cx (j + ↑k.2)) ^ 2 -/ ring
def Ce1 (i j : ℕ) : Prop := ∀ a < 2, ∀ b < 2, n1id (i + a) (j + b) < n1nv ∧ n1vg (n1id (i + a) (j + b)) 0 = i + a ∧ n1vg (n1id (i + a) (j + b)) 1 = n1g0 ∧ n1vg (n1id (i + a) (j + b)) 2 = j + b ∧
      L1 + 2 * n1cost (n1id (i + a) (j + b)) ≤ ∑ A ∈ range 3, scal A (n1u A i j) (n1a ^ 2 / 2) (n1x (i + a) ^ 2 + (n1x (j + b) - RZ A) ^ 2)
theorem near1 {p : Space} (ne : ∀ A < 3, oz (RZ A) ≠ p) (hy : p 1 = 0) (n) {i j} (X : n1x i ≤ p 0 ∧ p 0 ≤ n1x i + n1a) (Z : n1x j ≤ p 2 ∧ p 2 ≤ n1x j + n1a) (H : Ce1 i j) : Low (fun f => A0 f - Wf (vp n 3 p) f f) ((Scal p - L1) / 2) := by
  rw [show vp n 3 p = vp n 3 p by ext; /-> ⊢ (vp n 3 p) x✝ = (vp n 3 p) x✝ -/ simp [vp_ap, rKK, rK, f_c2, f_c3, f_c4]]
  refine n1cell (by have := f_far.1; unfold n1a; positivity) ne hy X Z H (fun p f => Wf (l1Q p) f f + eJ1 * Mf (gau (rb2 3) p) f f) (fun v h => n1low h) fun c m f => ?_
  --> c : Fin 2 × Fin 2 → Space;  m : Mix p (n1a ^ 2 / 2) c;  f : V
  --> ⊢ m.Le (((Wf (vp n 3 p)) f) f) fun i => ((Wf (l1Q (c i))) f) f + eJ1 * ((Mf (gau (rb2 3) (c i))) f) f
  refine m.mono (m.add (m.add (m.const (r0 3 * Wf one f f)) (m.sum (rn 3) fun k _ => m.mul (rw_nn 3 k) (m.leWf (ra_nn 3 k) f))) (m.mul (f_rad1 3 (by omega)).1.le (m.leMf (rb2_nn (q := 3) (by omega)) f)))
    ((vp_le (q := 3) (by omega) n p f).trans (by simp [rGf])) fun i => le_of_eq ?_
  --> X : n1x i✝ ≤ p.ofLp 0 ∧ p.ofLp 0 ≤ n1x i✝ + n1a;  H : Ce1 i✝ j;  i : Fin 2 × Fin 2
  --> ⊢ r0 3 * ((Wf one) f) f + ∑ k ∈ range (rn 3), rw 3 k * (rexp (ra 3 k * (n1a ^ 2 / 2)) * ((Wf (gau (ra 3 k) (c i))) f) f) + re 3 * (rexp (rb2 3 * (n1a ^ 2 / 2)) * ((Mf (gau (rb2 3) (c i))) f) f) = …
  rw [l1Q, Wf_sum, l1K, sum_range_succ, eJ1, mul_assoc (re 3), add_comm (r0 3 * _)]; congr 2
  --> ⊢ … = ∑ x ∈ range (rn 3), ((Wf (l1w x • gau (l1a x) (c i))) f) f
  exacts [rcongr fun k h => by simp [l1w, l1a, h, mul_assoc], by simp [l1w, l1a]]

-- Left out here: 6 repetitive declarations (Ce2, near2, Ce3, …, near4).
def Ok4 := Ce4
theorem lev4 {p : Space} (ne : ∀ A < 3, oz (RZ A) ≠ p) (hy : p 1 = 0) (n) {i j} (X : n4x i ≤ p 0 ∧ p 0 ≤ n4x i + n4a) (Z : n4x j ≤ p 2 ∧ p 2 ≤ n4x j + n4a) (H : Ok4 i j) : Low (fun f => A0 f - Wf (vp n 3 p) f f) ((Scal p - L1) / 2) := near4 ne hy n X Z H
omit [FF0] in
theorem subd {a b x : ℝ} {g h i : ℕ} (e : a = 2 * b) (l : 2 * g ≤ 2 * i + h) (X : a * (i - g) ≤ x ∧ x ≤ a * (i - g) + a) :
    ∃ u < 2, b * ((2 * i + h - 2 * g + u : ℕ) - h) ≤ x ∧ x ≤ b * ((2 * i + h - 2 * g + u : ℕ) - h) + b := by
  subst e; rcases le_total x (2 * b * (i - g) + b) with c | c
  --> X : 2 * b * (↑i - ↑g) ≤ x ∧ x ≤ 2 * b * (↑i - ↑g) + 2 * b;  c : x ≤ 2 * b * (↑i - ↑g) + b
  · refine ⟨0, by omega, ?_⟩; push_cast [l]; /-> ⊢ b * (2 * ↑i + ↑h - 2 * ↑g + 0 - ↑h) ≤ x ∧ x ≤ b * (2 * ↑i + ↑h - 2 * ↑g + 0 - ↑h) + b -/ constructor <;> linarith
  --> X : 2 * b * (↑i - ↑g) ≤ x ∧ x ≤ 2 * b * (↑i - ↑g) + 2 * b;  c : 2 * b * (↑i - ↑g) + b ≤ x
  · refine ⟨1, by omega, ?_⟩; push_cast [l]; /-> ⊢ b * (2 * ↑i + ↑h - 2 * ↑g + 1 - ↑h) ≤ x ∧ x ≤ b * (2 * ↑i + ↑h - 2 * ↑g + 1 - ↑h) + b -/ constructor <;> linarith
def Ok3 (i j : ℕ) : Prop := (n3fl i j = 0 ∧ Ce3 i j) ∨ (2 * n3g0 ≤ 2 * i + n4g0 ∧ 2 * n3g0 ≤ 2 * j + n4g0 ∧ ∀ u < 2, ∀ w < 2, Ok4 (2 * i + n4g0 - 2 * n3g0 + u) (2 * j + n4g0 - 2 * n3g0 + w))
theorem lev3 {p : Space} (ne : ∀ A < 3, oz (RZ A) ≠ p) (hy : p 1 = 0) (n) {i j} (X : n3x i ≤ p 0 ∧ p 0 ≤ n3x i + n3a) (Z : n3x j ≤ p 2 ∧ p 2 ≤ n3x j + n3a) (H : Ok3 i j) : Low (fun f => A0 f - Wf (vp n 3 p) f f) ((Scal p - L1) / 2) := by
  rcases H with ⟨-, H⟩ | ⟨a, b, H⟩; /-> H : Ce3 i j -/ exact near3 ne hy n X Z H
  --> a : 2 * n3g0 ≤ 2 * i + n4g0;  b : 2 * n3g0 ≤ 2 * j + n4g0
  --> H : ∀ u < 2, ∀ w < 2, Ok4 (2 * i + n4g0 - 2 * n3g0 + u) (2 * j + n4g0 - 2 * n3g0 + w)
  have e : n3a = 2 * n4a := by unfold n3a n4a; /-> ⊢ na / 4 = 2 * (na / 8) -/ ring
  obtain ⟨u, hu, X⟩ := subd e a X; obtain ⟨w, hw, Z⟩ := subd e b Z
  --> u : ℕ;  hu : u < 2
  --> X : n4a * (↑(2 * i + n4g0 - 2 * n3g0 + u) - ↑n4g0) ≤ p.ofLp 0 ∧ p.ofLp 0 ≤ n4a * (↑(2 * i + n4g0 - 2 * n3g0 + u) - ↑n4g0) + n4a
  --> w : ℕ;  hw : w < 2
  --> Z : n4a * (↑(2 * j + n4g0 - 2 * n3g0 + w) - ↑n4g0) ≤ p.ofLp 2 ∧ p.ofLp 2 ≤ n4a * (↑(2 * j + n4g0 - 2 * n3g0 + w) - ↑n4g0) + n4a
  exact lev4 ne hy n X Z (H u hu w hw)
def Ok2 (i j : ℕ) : Prop := (n2fl i j = 0 ∧ Ce2 i j) ∨ (2 * n2g0 ≤ 2 * i + n3g0 ∧ 2 * n2g0 ≤ 2 * j + n3g0 ∧ ∀ u < 2, ∀ w < 2, Ok3 (2 * i + n3g0 - 2 * n2g0 + u) (2 * j + n3g0 - 2 * n2g0 + w))
theorem lev2 {p : Space} (ne : ∀ A < 3, oz (RZ A) ≠ p) (hy : p 1 = 0) (n) {i j} (X : n2x i ≤ p 0 ∧ p 0 ≤ n2x i + n2a) (Z : n2x j ≤ p 2 ∧ p 2 ≤ n2x j + n2a) (H : Ok2 i j) : Low (fun f => A0 f - Wf (vp n 3 p) f f) ((Scal p - L1) / 2) := …  -- left out, as it's much like another proof
def Ok1 (i j : ℕ) : Prop := (n1fl i j = 0 ∧ Ce1 i j) ∨ (2 * n1g0 ≤ 2 * i + n2g0 ∧ 2 * n1g0 ≤ 2 * j + n2g0 ∧ ∀ u < 2, ∀ w < 2, Ok2 (2 * i + n2g0 - 2 * n1g0 + u) (2 * j + n2g0 - 2 * n1g0 + w))
theorem lev1 {p : Space} (ne : ∀ A < 3, oz (RZ A) ≠ p) (hy : p 1 = 0) (n) {i j} (X : n1x i ≤ p 0 ∧ p 0 ≤ n1x i + n1a) (Z : n1x j ≤ p 2 ∧ p 2 ≤ n1x j + n1a) (H : Ok1 i j) : Low (fun f => A0 f - Wf (vp n 3 p) f f) ((Scal p - L1) / 2) := …  -- left out, as it's much like another proof
theorem onebody {p : Space} (ne : ∀ A < 3, oz (RZ A) ≠ p) (hy : p 1 = 0) (hx : 0 ≤ p 0) (n) : Low (fun f => A0 f - Wf (vp n 3 p) f f) ((Scal p - L1) / 2) := by
  obtain ⟨a0, s0, -, -, -, -, -, -, -, -, -, g0, d0, dR, C0, C1⟩ := f_far
  --> a0 : 0 < na;  s0 : 0 < fs;  g0 : 0 < og;  d0 : 0 < od;  dR : od < oR;  C0 : 0 < oC
  --> C1 : 1 ≤ oC * (1 - rexp (-og * (oR - od) ^ 2)) ^ 4
  obtain ⟨C, o1, o2, o3⟩ := f_cover
  --> o1 : 0 < onv;  o2 : ∀ d < 3, ovg 0 d = 0;  o3 : L1 + 2 * ocost 0 ≤ ∑ A ∈ range 3, ZN A * sc A
  have b5 := rb2_nn (q := 5) (by omega); have e5 := (f_rad1 5 (by omega)).1
  --> b5 : 0 ≤ rb2 5;  e5 : 0 < re 5
  by_cases R : oR ≤ ‖p‖
  --> R : oR ≤ ‖p‖
  · clear C; refine (olow o1 fun k => by positivity).mono (fun f => le_trans (sub_le_sub_left ?_ _) (far n p f)) ?_
    --> f : V
    --> ⊢ ((En (gau (rb2 5) p)) (pj f)) (pj f) ≤ ((En (∑ k ∈ range 5, ow k • gau (↑k * og) (opt 0))) (pj f)) (pj f)
    · have z : opt 0 = 0 := by ext d; /-> d : Fin 3  ⊢ (opt 0).ofLp d = WithLp.ofLp 0 d -/ fin_cases d <;> simp [opt, o2, ox, og0]
      have : ∀ x, gau (rb2 5) p x ≤ (∑ k ∈ range 5, ow k • gau (k * og) (opt 0)) x := fun x => by
        --> x : Space  ⊢ (gau (rb2 5) p) x ≤ (∑ k ∈ range 5, ow k • gau (↑k * og) (opt 0)) x
        have : ∀ k : ℕ, gau (k * og) (opt 0) x = exp (-og * ‖x‖ ^ 2) ^ k := fun k => by rw [gau_ap (by positivity), z, sub_zero, ← Real.exp_nat_mul]; /-> k : ℕ  ⊢ rexp (-(↑k * og) * ‖x‖ ^ 2) = rexp (↑k * (-og * ‖x‖ ^ 2)) -/ ring_nf
        refine le_of_le_of_eq (b := exp (-rb2 5 * od ^ 2) + oC * (1 - exp (-og * ‖x‖ ^ 2)) ^ 4) ?_ (by simp only [BF.sum_ap, BF.smul_ap, this]; simp [sum_range_succ, ow]; /-> ⊢ rexp (-(rb2 5 * od ^ 2)) + oC * (1 - rexp (-(og * ‖x‖ ^ 2))) ^ 4 = rexp (-(rb2 5 * od ^ 2)) + oC + -(4 * oC * rexp (-(og * ‖x‖ ^ 2))) + 6 * oC * rexp (-(og * ‖x‖ ^ 2)) ^ 2 + -(4 * oC * rexp (-(og * ‖x‖ ^ 2)) ^ 3) + oC * rexp (-(og * ‖x‖ ^ 2)) ^ 4 -/ ring)
        --> ⊢ (gau (rb2 5) p) x ≤ rexp (-rb2 5 * od ^ 2) + oC * (1 - rexp (-og * ‖x‖ ^ 2)) ^ 4
        rw [gau_ap b5]; rcases le_total od ‖x - p‖ with l | l
        --> l : od ≤ ‖x - p‖
        --> ⊢ rexp (-rb2 5 * ‖x - p‖ ^ 2) ≤ rexp (-rb2 5 * od ^ 2) + oC * (1 - rexp (-og * ‖x‖ ^ 2)) ^ 4
        · exact le_add_of_le_of_nonneg (ex_an b5 d0.le l) (by positivity)
        --> l : ‖x - p‖ ≤ od
        --> ⊢ rexp (-rb2 5 * ‖x - p‖ ^ 2) ≤ rexp (-rb2 5 * od ^ 2) + oC * (1 - rexp (-og * ‖x‖ ^ 2)) ^ 4
        refine le_add_of_nonneg_of_le (by positivity) (le_trans (by simp; positivity) (C1.trans (mul_le_mul_of_nonneg_left (pow_le_pow_left₀ (by simp; positivity) (sub_le_sub_left (ex_an g0.le (by linarith) ?_) _) 4) C0.le)))
        --> ⊢ oR - od ≤ ‖x‖
        linarith [norm_le_insert x p]
      have a := rw_nn 5 0; rw [En_ap, En_ap]
      --> a : 0 ≤ rw 5 0
      --> ⊢ (1 + 1 / fs) * (rw 5 0 * ((Wf (gau (rb2 5) p)) (pj f)) (pj f) + re 5 * ((Mf (gau (rb2 5) p)) (pj f)) (pj f)) ≤ (1 + 1 / fs) * (rw 5 0 * ((Wf …) (pj f)) (pj f) + re 5 * ((Mf (∑ k ∈ range 5, ow k • gau (↑k * og) (opt 0))) (pj f)) (pj f))
      linear_combination (1 + 1 / fs) * («rw» 5 0 * Wf_mono _ _ this (pj f) + re 5 * Mf_mono _ _ this (pj f))
    --> ⊢ ocost 0 ≤ (Scal p - L1) / 2
    · suffices ∑ A ∈ range 3, ZN A * sc A ≤ Scal p by linarith
      refine sum_le_sum fun A h => ?_; rw [mem_range] at h; have z := ZN_pos A
      --> A : ℕ;  h : A < 3;  z : 0 < ZN A
      --> ⊢ ZN A * sc A ≤ ZN A / ‖oz (RZ A) - p‖ - ∑ k ∈ range 8, kw k * kq k * rho A k * rexp (-ka k * ‖oz (RZ A) - p‖ ^ 2)
      have := mul_le_mul_of_nonneg_left (sG_le (q := A) (by omega) (norm_sub_pos_iff.2 (ne A h))) z.le
      --> this : ZN A * sG A ‖oz (RZ A) - p‖ ≤ ZN A * (1 / ‖oz (RZ A) - p‖)
      rw [le_sub_iff_add_le]
      --> ⊢ ZN A * sc A + … ≤ ZN A / ‖oz (RZ A) - p‖
      simpa only [sG, h.ne, show A ≠ 4 by omega, if_false, mul_add, mul_sum, ← mul_assoc, mul_div_cancel₀ _ z.ne', mul_one_div] using this
  --> R : ¬oR ≤ ‖p‖
  have B : ∀ d, |p d| < na * n1g0 := fun d => (PiLp.norm_apply_le p d).trans_lt ((not_le.1 R).trans_eq (by simp [oR, ca, n1g0]; /-> d : Fin 3  ⊢ 6 * na * ↑cg0 = na * (6 * ↑cg0) -/ ring))
  have fl : ∀ (x : ℝ) (N : ℕ), 0 ≤ x → x < na * N → ∃ i < N, na * i ≤ x ∧ x ≤ na * (i + 1) := fun x N h l =>
    ⟨⌊x / na⌋₊, (Nat.floor_lt (by positivity)).2 ((div_lt_iff₀' a0).2 l), (le_div_iff₀' a0).1 (Nat.floor_le (by positivity)), (div_le_iff₀' a0).1 (Nat.lt_floor_add_one _).le⟩
  obtain ⟨i, hi, i1, i2⟩ := fl _ _ hx (abs_lt.1 (B 0)).2
  --> i : ℕ;  hi : i < n1g0;  i1 : na * ↑i ≤ p.ofLp 0;  i2 : p.ofLp 0 ≤ na * (↑i + 1)
  obtain ⟨j, hj, j1, j2⟩ := fl (p 2 + na * n1g0) (2 * n1g0) (by linarith [(abs_lt.1 (B 2)).1]) (by push_cast; /-> ⊢ p.ofLp 2 + na * ↑n1g0 < na * (2 * ↑n1g0) -/ linarith [(abs_lt.1 (B 2)).2])
  --> j : ℕ;  hj : j < 2 * n1g0;  j1 : na * ↑j ≤ p.ofLp 2 + na * ↑n1g0
  --> j2 : p.ofLp 2 + na * ↑n1g0 ≤ na * (↑j + 1)
  have X : n1x (n1g0 + i) ≤ p 0 ∧ p 0 ≤ n1x (n1g0 + i) + n1a := by unfold n1x n1a; push_cast; /-> ⊢ na / 1 * (↑n1g0 + ↑i - ↑n1g0) ≤ p.ofLp 0 ∧ p.ofLp 0 ≤ na / 1 * (↑n1g0 + ↑i - ↑n1g0) + na / 1 -/ constructor <;> linarith
  have Z : n1x j ≤ p 2 ∧ p 2 ≤ n1x j + n1a := by unfold n1x n1a; /-> ⊢ na / 1 * (↑j - ↑n1g0) ≤ p.ofLp 2 ∧ p.ofLp 2 ≤ na / 1 * (↑j - ↑n1g0) + na / 1 -/ constructor <;> linarith
  rcases C i hi j hj with ⟨-, H⟩ | H
  · have K : ∀ j x, n1x j ≤ x ∧ x ≤ n1x j + n1a → cx (j / 6) ≤ x ∧ x ≤ cx (j / 6) + ca := fun j x h => by
      --> hj : j✝ < 2 * n1g0;  j1 : na * ↑j✝ ≤ p.ofLp 2 + na * ↑n1g0
      --> j2 : p.ofLp 2 + na * ↑n1g0 ≤ na * (↑j✝ + 1);  Z : n1x j✝ ≤ p.ofLp 2 ∧ p.ofLp 2 ≤ n1x j✝ + n1a;  x : ℝ
      --> h : n1x j ≤ x ∧ x ≤ n1x j + n1a  ⊢ cx (j / 6) ≤ x ∧ x ≤ cx (j / 6) + ca
      have a : 6 * ((j / 6 : ℕ) : ℝ) ≤ j := by norm_cast; /-> ⊢ 6 * (j / 6) ≤ j -/ omega
      have b : j + 1 ≤ 6 * ((j / 6 : ℕ) : ℝ) + 6 := by norm_cast; /-> ⊢ j + 1 ≤ 6 * (j / 6) + 6 -/ omega
      simp only [n1x, n1a, cx, ca, n1g0, Nat.cast_mul, Nat.cast_ofNat] at h ⊢
      --> h : na / 1 * (↑j - 6 * ↑cg0) ≤ x ∧ x ≤ na / 1 * (↑j - 6 * ↑cg0) + na / 1
      --> ⊢ 6 * na * (↑(j / 6) - ↑cg0) ≤ x ∧ x ≤ 6 * na * (↑(j / 6) - ↑cg0) + 6 * na
      exact ⟨by linear_combination h.1 + na * a, by linear_combination h.2 + na * b⟩
    refine (ccell (by unfold ca; positivity) ne hy (K _ _ X) (K _ _ Z) H (fun p f => En (∑ k ∈ range 1, cJ • gau (rb2 5) p) (pj f) (pj f)) (fun v h => clow h fun _ => b5) fun c m f => ?_).mono (far n p) le_rfl
    --> c : Fin 2 × Fin 2 → Space;  m : Mix p (ca ^ 2 / 2) c;  f : V
    --> ⊢ m.Le (((En (gau (rb2 5) p)) (pj f)) (pj f)) fun i => ((En (∑ k ∈ range 1, cJ • gau (rb2 5) (c i))) (pj f)) (pj f)
    exact m.mono (m.mul (k := 1 + 1 / fs) (by positivity) (m.add (m.mul (rw_nn 5 0) (m.leWf b5 (pj f))) (m.mul e5.le (m.leMf b5 (pj f))))) le_rfl fun i => by simp [En_ap, cJ]
  · exact lev1 ne hy n X Z H

end Numerics
end
noncomputable section namespace Numerics set_option autoImplicit false set_option maxHeartbeats 800000 set_option maxRecDepth 10000 open MeasureTheory Finset Filter Topology open Real (exp) open scoped Real 
open Function (update)
abbrev Cf (n : ℕ) := Fin n → Space
section
variable {α : Type} [MeasureSpace α] {w f g : α → ℝ} {c d : ℝ}
structure HI (w f : α → ℝ) (c : ℝ) : Prop where
  i : Integrable fun x => w x * f x
  e : ∫ x, w x * f x = c
theorem HI.congr (h : HI w f c) (e : ∀ x, g x = f x) : HI w g c := (funext e : g = f) ▸ h
theorem HI.add (h : HI w f c) (k : HI w g d) : HI w (fun x => f x + g x) (c + d) :=
  ⟨by simp only [mul_add]; exact h.i.add k.i, by simp only [mul_add]; /-> ⊢ ∫ (x : α), w x * f x + w x * g x = c + d -/ rw [integral_add h.i k.i, h.e, k.e]⟩
theorem HI.mul (h : HI w f c) (t : ℝ) : HI w (fun x => t * f x) (t * c) :=
  ⟨by simp only [mul_left_comm _ t]; exact h.i.const_mul t, by simp only [mul_left_comm _ t]; /-> ⊢ ∫ (x : α), t * (w x * f x) = t * c -/ rw [integral_const_mul, h.e]⟩
theorem HI.sub (h : HI w f c) (k : HI w g d) : HI w (fun x => f x - g x) (c - d) := by simpa [sub_eq_add_neg] using h.add (k.mul (-1))
theorem HI.zero : HI w (fun _ => 0) 0 := ⟨by simp, by simp⟩
theorem HI.sum {ι} (s : Finset ι) {f : ι → α → ℝ} {c : ι → ℝ} (h : ∀ i ∈ s, HI w (f i) (c i)) : HI w (fun x => ∑ i ∈ s, f i x) (∑ i ∈ s, c i) := by
  induction s using Finset.cons_induction with
  --> h : ∀ i ∈ ∅, HI w (f i) (c i)  ⊢ HI w (fun x => ∑ i ∈ ∅, f i x) (∑ i ∈ ∅, c i)
  | empty => simpa using HI.zero
  --> a : ι;  h✝ : a ∉ s;  ih : (∀ i ∈ s, HI w (f i) (c i)) → HI w (fun x => ∑ i ∈ s, f i x) (∑ i ∈ s, c i)
  --> h : ∀ i ∈ cons a s h✝, HI w (f i) (c i)
  --> ⊢ HI w (fun x => ∑ i ∈ cons a s h✝, f i x) (∑ i ∈ cons a s h✝, c i)
  | cons a s _ ih => simp only [sum_cons]; /-> ⊢ HI w (fun x => f a x + ∑ i ∈ s, f i x) (c a + ∑ i ∈ s, c i) -/ exact (h a (by simp)).add (ih fun i hi => h i (by simp [hi]))
theorem HI.le (h : HI w f c) (k : HI w g d) (p : ∀ x, 0 ≤ w x) (l : ∀ᵐ x, f x ≤ g x) : c ≤ d := by
  rw [← h.e, ← k.e]; /-> ⊢ ∫ (x : α), w x * f x ≤ ∫ (x : α), w x * g x -/ exact integral_mono_ae h.i k.i (l.mono fun x hx => mul_le_mul_of_nonneg_left hx (p x))
end
theorem gfeat0 {a : ℝ} (h : 0 < a) : ∃ φ : Space → Fn Space, ∀ x y, ip (φ x) (φ y) = exp (-a * ‖x - y‖ ^ 2) := by
  have v : 0 < a⁻¹ / 2 := by positivity
  have s : 0 < √(π * a⁻¹) := by positivity
  obtain ⟨f, hf⟩ : ∃ f : ℝ → Fn ℝ, ∀ x y, ip (f x) (f y) = exp (-a * (x - y) ^ 2) := by
    refine ⟨fun x => √(√(π * a⁻¹)) • nd 0 (a⁻¹ / 2) x, fun x y => ?_⟩
    --> x y : ℝ
    --> ⊢ (ip ((fun x => √√(π * a⁻¹) • nd 0 (a⁻¹ / 2) x) x)) ((fun x => √√(π * a⁻¹) • nd 0 (a⁻¹ / 2) x) y) = rexp (-a * (x - y) ^ 2)
    simp only [map_smul, LinearMap.smul_apply, smul_eq_mul, ip_nd v v zero_le_one zero_le_one, add_halves, add_zero, ND, if_true, NN, one_mul]
    --> ⊢ √√(π * a⁻¹) * (√√(π * a⁻¹) * (rexp (-((x - y) * (x - y)) / a⁻¹) / √(π * a⁻¹))) = rexp (-a * (x - y) ^ 2)
    rw [← mul_assoc, Real.mul_self_sqrt s.le, mul_div_cancel₀ _ s.ne']; congr 1; /-> ⊢ -((x - y) * (x - y)) / a⁻¹ = -a * (x - y) ^ 2 -/ field_simp
  refine ⟨fun x => t3 (f (x 0)) (f (x 1)) (f (x 2)), fun x y => ?_⟩
  --> x y : Space
  --> ⊢ (ip ((fun x => t3 (f (x.ofLp 0)) (f (x.ofLp 1)) (f (x.ofLp 2))) x)) ((fun x => t3 (f (x.ofLp 0)) (f (x.ofLp 1)) (f (x.ofLp 2))) y) = rexp (-a * ‖x - y‖ ^ 2)
  simp only [ip_t3, hf, nsq, mul_add, Real.exp_add, PiLp.sub_apply]
theorem ex_u0 : ∃ u : Fn Space, ip u u = 1 := by obtain ⟨f, h⟩ := gfeat0 one_pos; /-> f : Space → Fn Space;  h : ∀ (x y : Space), (ip (f x)) (f y) = rexp (-1 * ‖x - y‖ ^ 2) -/ exact ⟨f 0, by simp [h]⟩
def u00 : Fn Space := ex_u0.choose
@[simp] theorem u00_ip : ip u00 u00 = 1 := ex_u0.choose_spec
theorem gfeat {a : ℝ} (h : 0 ≤ a) : ∃ φ : Space → Fn Space, ∀ x y, ip (φ x) (φ y) = exp (-a * ‖x - y‖ ^ 2) := by
  rcases h.eq_or_lt with rfl | h
  --> h : 0 ≤ 0  ⊢ ∃ φ, ∀ (x y : Space), (ip (φ x)) (φ y) = rexp (-0 * ‖x - y‖ ^ 2)
  exacts [⟨fun _ => u00, by simp⟩, gfeat0 h]
variable {n : ℕ} {a b : Fin n}
theorem mp_perm (σ : Equiv.Perm (Fin n)) : MeasurePreserving (fun X : Cf n => X ∘ σ) :=
  volume_preserving_arrowCongr' σ.symm (MeasurableEquiv.refl Space) (MeasurePreserving.id _)
theorem mp_sw (a : Fin n) : MeasurePreserving (fun p : Space × Cf n => (p.2 a, update p.2 a p.1)) (volume.prod volume) (volume.prod volume) := by
  have e := volume_preserving_piFinSuccAbove (fun _ : Fin (n + 1) => Space) 0
  have := e.comp ((mp_perm (Equiv.swap 0 a.succ)).comp e.symm)
  convert! this using 1
  funext p; refine Prod.ext ?_ (funext fun j => ?_)
  · simp [Fin.insertNthEquiv]
  · by_cases h : j = a <;> simp [Fin.insertNthEquiv, Fin.tail, Equiv.swap_apply_def, h]
theorem mp_int {α} [MeasurableSpace α] {μ : Measure α} {u : α → α} (m : MeasurePreserving u μ μ) {f : α → ℝ} (h : Integrable f μ) : ∫ x, f (u x) ∂μ = ∫ x, f x ∂μ := by
  rw [← integral_map m.measurable.aemeasurable (by rw [m.map_eq]; exact h.1), m.map_eq]
theorem keyI (a : Fin n) (u : Fn Space) (Φ : Fn (Cf n)) : HI (fun X : Cf n => u (X a)) (fun X => ∫ y, Φ (update X a y)) (In u * In Φ) := by
  have i := u.p.i.mul_prod Φ.p.i
  --> i : Integrable (fun z => u z.1 * Φ z.2) (volume.prod volume)
  have j := (mp_sw a).integrable_comp_of_integrable i
  --> j : Integrable ((fun z => u z.1 * Φ z.2) ∘ fun p => (p.2 a, update p.2 a p.1)) (volume.prod volume)
  refine ⟨by simpa [integral_const_mul] using j.integral_prod_right, ?_⟩
  --> ⊢ ∫ (x : Cf n), u (x a) * ∫ (y : Space), Φ (update x a y) = In u * In Φ
  have := (integral_prod_symm _ j).symm.trans (mp_int (mp_sw a) i)
  --> this : ∫ (y : Cf n) (x : Space), ((fun z => u z.1 * Φ z.2) ∘ fun p => (p.2 a, update p.2 a p.1)) (x, y) = ∫ (x : Space × Cf n), u x.1 * Φ x.2 ∂volume.prod volume
  rw [integral_prod_mul] at this
  --> this : … = (∫ (x : Space), u x) * ∫ (y : Cf n), Φ y
  simpa [integral_const_mul, In_def] using this
theorem ae_neq (a : Fin n) {q : Cf n → Space} (m : Measurable q) (h : ∀ X y, q (update X a y) = q X) : ∀ᵐ X : Cf n, X a ≠ q X := by
  have : ∀ᵐ p : Space × Cf n ∂(volume.prod volume), p.1 ≠ q p.2 := by
    have k : MeasurableSet {p : Space × Cf n | p.1 = q p.2} := measurableSet_eq_fun measurable_fst (m.comp measurable_snd)
    simp only [ae_iff, ne_eq, not_not]; rw [Measure.prod_apply_symm k]; simp
  obtain ⟨y, hy⟩ := (Measure.ae_ae_of_ae_prod ((mp_sw a).quasiMeasurePreserving.ae this)).exists
  simpa [h] using hy
abbrev Av (a : Fin n) := HI fun X : Cf n => u00 (X a) * u00 (X a)
theorem av0 (a : Fin n) (Φ Ψ : Fn (Cf n)) : Av a (fun X => ∫ y, Φ (update X a y) * Ψ (update X a y)) (ip Φ Ψ) := by simpa using keyI a (pm u00 u00) (pm Φ Ψ)
theorem av_le {f g c d} (h : Av a f c) (k : Av a g d) (l : ∀ X, f X ≤ g X) : c ≤ d := h.le k (fun _ => mul_self_nonneg _) (.of_forall l)
theorem bd_sl (Φ : Fn (Cf n)) (a X) : Bd fun y => Φ (update X a y) := Φ.p.bd.comp (measurable_update X)
def lf1 (a : Fin n) : BF Space →ₗ[ℝ] BF (Cf n) := ⟨⟨fun w => .mk _ (w.p.comp (measurable_pi_apply a)), fun _ _ => rfl⟩, fun _ _ => rfl⟩
def lf2 (a b : Fin n) (K : BF (Space × Space)) : BF (Cf n) := .mk (fun X => K (X a, X b)) (K.p.comp (by fun_prop))
@[simp] theorem lf1_ap (w X) : lf1 a w X = w (X a) := rfl
@[simp] theorem lf2_ap (w X) : lf2 a b w X = w (X a, X b) := rfl
def cof (a : Fin n) (g : Fn Space) (Φ : Fn (Cf n)) : BF (Cf n) := .mk (fun X => ∫ y, Φ (update X a y) * g y) (bd_conv (K := fun p : Cf n × Space => Φ (update p.1 a p.2)) (Φ.p.bd.comp measurable_update') g)
theorem cof_ap (g Φ X) : cof a g Φ X = ∫ y, Φ (update X a y) * g y := rfl
@[simp] theorem cof_up (g Φ X y) : cof a g Φ (update X a y) = cof a g Φ X := by simp [cof_ap]
def Eo (a : Fin n) (f g : Fn Space) (Φ : Fn (Cf n)) : Fn (Cf n) := .mk (fun X => f (X a) * cof a g Φ X) ⟨(f.p.bd.comp (measurable_pi_apply a)).mul (cof a g Φ).p, by
  --> ⊢ Integrable (fun X => f (X a) * (cof a g Φ) X) volume
  simpa [cof_ap, mul_comm (g _)] using (keyI a f (ml (lf1 a g.b) Φ)).i⟩
theorem Eo_ap (f g Φ X) : Eo a f g Φ X = f (X a) * cof a g Φ X := rfl
theorem av_E (a : Fin n) (f g Φ Ψ) : Av a (fun X => cof a g Φ X * cof a f Ψ X) (ip (Eo a f g Φ) Ψ) := (av0 a _ _).congr fun X => by
  --> ⊢ (cof a g Φ) X * (cof a f Ψ) X = ∫ (y : Space), (Eo a f g Φ) (update X a y) * Ψ (update X a y)
  rw [cof_ap f, ← integral_const_mul]; /-> ⊢ ∫ (a_1 : Space), (cof a g Φ) X * (Ψ (update X a a_1) * f a_1) = … -/ exact icongr fun y => by simp [Eo_ap]; /-> y : Space  ⊢ (cof a g Φ) X * (Ψ (update X a y) * f y) = f y * (cof a g Φ) X * Ψ (update X a y) -/ ring
theorem Eo_adj (f g Φ Ψ) : ip (Eo a f g Φ) Ψ = ip Φ (Eo a g f Ψ) := by
  rw [ip_comm Φ, ← (av_E a f g Φ Ψ).e, ← (av_E a g f Ψ Φ).e]; /-> ⊢ ∫ (x : Cf n), u00 (x a) * u00 (x a) * ((cof a g Φ) x * (cof a f Ψ) x) = ∫ (x : Cf n), u00 (x a) * u00 (x a) * ((cof a f Ψ) x * (cof a g Φ) x) -/ exact icongr fun _ => by ring
theorem Eo_mul (f g h k Φ) : Eo a f g (Eo a h k Φ) = ip h g • Eo a f k Φ := by
  ext X; rw [Fn.smul_ap, Eo_ap, Eo_ap, cof_ap, ip_def, ← integral_mul_const, ← integral_const_mul]; /-> X : Cf n  ⊢ ∫ (a_1 : Space), f (X a) * ((Eo a h k Φ) (update X a a_1) * g a_1) = ∫ (a_1 : Space), h a_1 * g a_1 * (f (X a) * (cof a k Φ) X) -/ exact icongr fun y => by simp [Eo_ap]; /-> y : Space  ⊢ f (X a) * (h y * (cof a k Φ) X * g y) = h y * g y * (f (X a) * (cof a k Φ) X) -/ ring
theorem Eo_ip (f g h k Φ Ψ) : ip (Eo a f g Φ) (Eo a h k Ψ) = ip f h * ip (Eo a k g Φ) Ψ := by rw [← Eo_adj, Eo_mul]; /-> ⊢ (ip ((ip f) h • Eo a k g Φ)) Ψ = (ip f) h * (ip (Eo a k g Φ)) Ψ -/ simp
theorem Eo_neg (f g Φ) : Eo a f g (-Φ) = -Eo a f g Φ := by ext X; /-> X : Cf n  ⊢ (Eo a f g (-Φ)) X = (-Eo a f g Φ) X -/ simp [Eo_ap, cof_ap, integral_neg]
theorem Eo_lc (f m c e Φ) : Eo a f (lc m c e) Φ = lc m c fun i => Eo a f (e i) Φ := by
  ext X; simp only [Eo_ap, cof_ap, lc, Fn.sum_ap, Fn.smul_ap, mul_sum, mul_left_comm _ (c _)]
  --> X : Cf n
  --> ⊢ f (X a) * ∫ (y : Space), ∑ x ∈ range m, c x * (Φ (update X a y) * (e x) y) = ∑ i ∈ range m, c i * (f (X a) * ∫ (y : Space), Φ (update X a y) * (e i) y)
  rw [integral_finsetSum _ fun i _ => ((bd_sl Φ a X).imul (e i).p.i).const_mul _, mul_sum]; sc1; rw [integral_const_mul]; /-> x✝ : x✝¹ ∈ range m  ⊢ f (X a) * (c x✝¹ * ∫ (a_1 : Space), Φ (update X a a_1) * (e x✝¹) a_1) = c x✝¹ * (f (X a) * ∫ (y : Space), Φ (update X a y) * (e x✝¹) y) -/ ring
theorem Eo_lc' (f g m c) (e : ℕ → Fn (Cf n)) : Eo a f g (lc m c e) = lc m c fun i => Eo a f g (e i) := by
  ext X; simp only [Eo_ap, cof_ap, lc, Fn.sum_ap, Fn.smul_ap, sum_mul, mul_assoc]
  --> X : Cf n
  --> ⊢ f (X a) * ∫ (y : Space), ∑ x ∈ range m, c x * ((e x) (update X a y) * g y) = ∑ i ∈ range m, c i * (f (X a) * ∫ (y : Space), (e i) (update X a y) * g y)
  rw [integral_finsetSum _ fun i _ => ((bd_sl (e i) a X).imul g.p.i).const_mul _, mul_sum]; sc1; rw [integral_const_mul]; /-> x✝ : x✝¹ ∈ range m  ⊢ f (X a) * (c x✝¹ * ∫ (a_1 : Space), (e x✝¹) (update X a a_1) * g a_1) = c x✝¹ * (f (X a) * ∫ (y : Space), (e x✝¹) (update X a y) * g y) -/ ring
def cof2 (a b : Fin n) (g k : Fn Space) (Φ : Fn (Cf n)) (X : Cf n) : ℝ := ∫ y, (∫ z, Φ (update (update X a y) b z) * k z) * g y
theorem EE_ap (ne : a ≠ b) (f g h k Φ X) : Eo a f g (Eo b h k Φ) X = f (X a) * (h (X b) * cof2 a b g k Φ X) := by
  rw [Eo_ap, cof_ap, cof2]; congr 1; rw [← integral_const_mul]; /-> ⊢ ∫ (y : Space), (Eo b h k Φ) (update X a y) * g y = ∫ (a_1 : Space), h (X b) * ((∫ (z : Space), Φ (update (update X a a_1) b z) * k z) * g a_1) -/ exact icongr fun y => by simp [Eo_ap, cof_ap, ne.symm, mul_assoc]
theorem cof2_eq (g k Φ) {X Y : Cf n} (h : ∀ c, c ≠ a → c ≠ b → X c = Y c) : cof2 a b g k Φ X = cof2 a b g k Φ Y := by
  have : ∀ y z, update (update X a y) b z = update (update Y a y) b z := fun y z => by funext c; simp only [Function.update_apply]; /-> y z : Space;  c : Fin n  ⊢ (if c = b then z else if c = a then y else X c) = if c = b then z else if c = a then y else Y c -/ grind
  simp only [cof2, this]
theorem Eo_comm (ne : a ≠ b) (f g h k Φ) : Eo a f g (Eo b h k Φ) = Eo b h k (Eo a f g Φ) := by
  ext X; rw [EE_ap ne, EE_ap ne.symm, mul_left_comm]; congr 2; simp only [cof2, ← integral_mul_const]
  --> X : Cf n
  --> ⊢ ∫ (y : Space) (a_1 : Space), Φ (update (update X a y) b a_1) * k a_1 * g y = ∫ (y : Space) (a_1 : Space), Φ (update (update X b y) a a_1) * g a_1 * k y
  rw [integral_integral_swap]
  --> ⊢ ∫ (y : Space) (x : Space), Φ (update (update X a x) b y) * k y * g x = …
  · exact icongr fun _ => icongr fun _ => by rw [Function.update_comm ne]; /-> x✝¹ x✝ : Space  ⊢ Φ (update (update X b x✝¹) a x✝) * k x✝¹ * g x✝ = Φ (update (update X b x✝¹) a x✝) * g x✝ * k x✝¹ -/ ring
  --> ⊢ Integrable (Function.uncurry fun y a_1 => Φ (update (update X a y) b a_1) * k a_1 * g y) (volume.prod volume)
  · simp only [mul_assoc]
    --> ⊢ Integrable (Function.uncurry fun y a_1 => Φ (update (update X a y) b a_1) * (k a_1 * g y)) (volume.prod volume)
    exact (Φ.p.bd.comp (u := fun p : Space × Space => update (update X a p.1) b p.2) (by fun_prop)).imul (g := fun p => k p.2 * g p.1) ((tp g k).p.congr fun _ => mul_comm _ _).i
def Sw (a b : Fin n) : Fn (Cf n) →ₗ[ℝ] Fn (Cf n) := ⟨⟨fun Φ => .mk (fun X => Φ (X ∘ Equiv.swap a b)) ⟨Φ.p.bd.comp (mp_perm _).measurable, (mp_perm _).integrable_comp_of_integrable Φ.p.i⟩, fun _ _ => rfl⟩, fun _ _ => rfl⟩
theorem Sw_ap (Φ X) : Sw a b Φ X = Φ (X ∘ Equiv.swap a b) := rfl
theorem Sw_ip (a b : Fin n) (Φ Ψ) : ip (Sw a b Φ) (Sw a b Ψ) = ip Φ Ψ := mp_int (mp_perm _) (pm Φ Ψ).p.i
@[simp] theorem Sw_Sw (Φ) : Sw a b (Sw a b Φ) = Φ := by ext X; /-> X : Cf n  ⊢ ((Sw a b) ((Sw a b) Φ)) X = Φ X -/ simp [Sw_ap, Function.comp_def]
theorem Sw_E (c f g Φ) : Sw a b (Eo c f g Φ) = Eo (Equiv.swap a b c) f g (Sw a b Φ) := by
  ext X; /-> X : Cf n  ⊢ ((Sw a b) (Eo c f g Φ)) X = (Eo ((Equiv.swap a b) c) f g ((Sw a b) Φ)) X -/ simp [Sw_ap, Eo_ap, cof_ap, Function.update_comp_equiv]
theorem Sw_EE (ne : a ≠ b) (f g h k Φ) : Eo a f g (Eo b h k (Sw a b Φ)) = Eo a f k (Eo b h g Φ) := by
  have : Sw a b (Eo a h k (Eo b f g Φ)) = Eo a f k (Eo b h g Φ) := by
    ext X; rw [Sw_ap, EE_ap ne, EE_ap ne, cof2_eq (Y := X) _ _ _ fun c p q => by simp [Equiv.swap_apply_of_ne_of_ne p q]]; /-> X : Cf n  ⊢ h ((X ∘ ⇑(Equiv.swap a b)) a) * (f ((X ∘ ⇑(Equiv.swap a b)) b) * cof2 a b k g Φ X) = f (X a) * (h (X b) * cof2 a b k g Φ X) -/ simp [mul_left_comm]
  rw [← this, Eo_comm ne]; /-> ⊢ Eo b h k (Eo a f g ((Sw a b) Φ)) = (Sw a b) (Eo a h k (Eo b f g Φ)) -/ simp [Sw_E]
theorem EE_ker (ne : a ≠ b) (K f g h k f' g' h' k' Φ) : ip (ml (lf2 a b K) (Eo a f g (Eo b h k Φ))) (Eo a f' g' (Eo b h' k' Φ)) = KF K (pm f f') (pm h' h) * ip (Eo a g' g (Eo b k' k Φ)) Φ := by
  rw [← Eo_adj, ← Eo_adj, ← Eo_comm ne, ← smul_eq_mul, ← LinearMap.smul_apply, ← map_smul]; congr 2
  --> ⊢ Eo a g' f' (Eo b k' h' …) = ((KF K) (pm f f')) (pm h' h) • Eo a g' g (Eo b k' k Φ)
  ext X; rw [Fn.smul_ap, EE_ap ne, EE_ap ne, mul_left_comm (KF _ _ _), mul_left_comm (KF _ _ _)]; congr 2
  --> X : Cf n
  --> ⊢ cof2 a b f' h' ((ml (lf2 a b K)) (Eo a f g (Eo b h k Φ))) X = ((KF K) (pm f f')) (pm h' h) * cof2 a b g k Φ X
  rw [cof2, KF_ap]; simp only [← integral_mul_const]; refine icongr fun y => icongr fun z => ?_
  --> y z : Space
  --> ⊢ … (update (update X a y) b z) * h' z * f' y = K (y, z) * (pm h' h) z * (pm f f') y * cof2 a b g k Φ X
  rw [ml_ap, EE_ap ne, cof2_eq (Y := X) _ _ _ fun c p q => by simp [p, q]]; simp [ne]; /-> ⊢ K (y, z) * (f y * (h z * cof2 a b g k Φ X)) * h' z * f' y = K (y, z) * (h' z * h z) * (f y * f' y) * cof2 a b g k Φ X -/ ring
def PP (f : Fin n → Fin n → ℝ) : ℝ := ∑ a, ∑ b ∈ univ.erase a, f a b
theorem PP_eq (f : Fin n → Fin n → ℝ) : PP f = ∑ a, ∑ b, f a b - ∑ a, f a a := by simp [PP]
theorem PP_le {f g : Fin n → Fin n → ℝ} (h : ∀ a b, a ≠ b → f a b ≤ g a b) : PP f ≤ PP g := sum_le_sum fun a _ => sum_le_sum fun b k => h a b (ne_of_mem_erase k).symm
theorem PP_congr {f g : Fin n → Fin n → ℝ} (h : ∀ a b, a ≠ b → f a b = g a b) : PP f = PP g := (PP_le fun a b k => (h a b k).le).antisymm (PP_le fun a b k => (h a b k).ge)
theorem PP_Iio {f : Fin n → Fin n → ℝ} (h : ∀ a b, f a b = f b a) : ∑ a, ∑ b ∈ Iio a, f a b = PP f / 2 := …  -- left out, as it's proved elsewhere
def LD (v : Fn (Cf n)) (d : Fin n → Fin 3 → Fn (Cf n)) : Prop := ∀ a k X, HasDerivAt (fun t : ℝ => v (X + t • (_root_.Pi.single a (ee k) : Cf n))) (d a k X) 0
structure St (n : ℕ) where
  v : Fn (Cf n)
  d : Fin n → Fin 3 → Fn (Cf n)
  cd : ContDiff ℝ (⊤ : ℕ∞) v
  cs : HasCompactSupport v
  hd : LD v d
theorem line_d {f : Cf n → ℝ} (h : ContDiff ℝ (⊤ : ℕ∞) f) (X u) : HasDerivAt (fun t : ℝ => f (X + t • u)) (fderiv ℝ f X u) 0 :=
  ((h.differentiable (by simp)) X).hasFDerivAt.hasLineDerivAt u
theorem nice_cs {α : Type} [NormedAddCommGroup α] [MeasureSpace α] [BorelSpace α] [IsFiniteMeasureOnCompacts (volume : Measure α)] {f : α → ℝ} (c : Continuous f) (s : HasCompactSupport f) : Nice f :=
  ⟨⟨c.measurable, c.bounded_above_of_compact_support s⟩, c.integrable_of_hasCompactSupport s⟩
theorem St.ex {f : Cf n → ℝ} (h : ContDiff ℝ (⊤ : ℕ∞) f) (s : HasCompactSupport f) : ∃ ψ : St n, ⇑ψ.v = f :=
  ⟨⟨.mk f (nice_cs h.continuous s), fun a k => .mk (fun X => fderiv ℝ f X (_root_.Pi.single a (ee k))) (nice_cs ((h.continuous_fderiv (by simp)).clm_apply continuous_const) (s.fderiv_apply ℝ _)), h, s, fun a k X => line_d h X _⟩, rfl⟩
variable (ψ : St n)
theorem St.de (a k) : ⇑(ψ.d a k) = fun X => fderiv ℝ ψ.v X (_root_.Pi.single a (ee k)) := funext fun X => (ψ.hd a k X).unique (line_d ψ.cd X _)
theorem St.dc (a k) : Continuous (ψ.d a k) := by rw [ψ.de]; /-> ⊢ Continuous fun X => (fderiv ℝ (⇑ψ.v) X) (Pi.single a (ee k)) -/ exact (ψ.cd.continuous_fderiv (by simp)).clm_apply continuous_const
theorem St.ds (a k) : HasCompactSupport (ψ.d a k) := by rw [ψ.de]; /-> ⊢ HasCompactSupport fun X => (fderiv ℝ (⇑ψ.v) X) (Pi.single a (ee k)) -/ exact ψ.cs.fderiv_apply ℝ _
theorem nice_sl {f : Cf n → ℝ} (c : Continuous f) (s : HasCompactSupport f) (a X) : Nice fun y => f (update X a y) :=
  nice_cs (c.comp (by fun_prop)) (s.comp_isClosedEmbedding (isClosedEmbedding_update X a))
def St.sl (a : Fin n) (X : Cf n) : V := V.mk (.mk _ (nice_sl ψ.cd.continuous ψ.cs a X)) (fun k => .mk _ (nice_sl (ψ.dc a k) (ψ.ds a k) a X)) fun k y => by
  --> ⊢ HasDerivAt (fun t => (Fn.mk (fun y => ψ.v (update X a y)) ⋯) (y + t • ee k)) ((Fn.mk (fun y => (ψ.d a k) (update X a y)) ⋯) y) 0
  have e : ∀ t : ℝ, update X a (y + t • ee k) = update X a y + t • (_root_.Pi.single a (ee k) : Cf n) := fun t => by funext c; /-> t : ℝ;  c : Fin n  ⊢ update X a (y + t • ee k) c = (update X a y + t • Pi.single a (ee k)) c -/ by_cases h : c = a <;> simp [h]
  simp only [Fn.mk_ap, e]; /-> ⊢ HasDerivAt (fun t => ψ.v (update X a y + t • Pi.single a (ee k))) ((ψ.d a k) (update X a y)) 0 -/ exact ψ.hd a k _
@[simp] theorem St.slv (a X y) : val (ψ.sl a X) y = ψ.v (update X a y) := rfl
@[simp] theorem St.sld (a X y k) : der k (ψ.sl a X) y = ψ.d a k (update X a y) := rfl
def St.T (a : Fin n) : ℝ := (∑ k, ip (ψ.d a k) (ψ.d a k)) / 2
def St.X (W : BF (Cf n)) : ℝ := ip (ml W ψ.v) ψ.v
theorem St.avT (a) : Av a (fun X => Mf one (ψ.sl a X) (ψ.sl a X)) (ψ.T a) := by
  rw [St.T, div_eq_inv_mul]; /-> ⊢ Av a (fun X => ((Mf one) (ψ.sl a X)) (ψ.sl a X)) (2⁻¹ * ∑ k, (ip (ψ.d a k)) (ψ.d a k)) -/ exact ((HI.sum univ fun k _ => av0 a _ _).mul _).congr fun X => by simp [Mf_ap, ip_def, div_eq_inv_mul]
theorem St.avW (a) (w : Cf n → BF Space) (W : BF (Cf n)) (h : ∀ X y, w X y = W (update X a y)) : Av a (fun X => Wf (w X) (ψ.sl a X) (ψ.sl a X)) (ψ.X W) :=
  (av0 a _ _).congr fun X => by simp [Wf_ap, ip_def, h]
theorem St.avE (a f g) : Av a (fun X => ip f (val (ψ.sl a X)) * ip g (val (ψ.sl a X))) (ip (Eo a f g ψ.v) ψ.v) :=
  (av_E a _ _ _ _).congr fun X => by simp [ip_def, cof_ap, mul_comm]
abbrev St.H := HI fun X => ψ.v X ^ 2
theorem St.hX (W : BF (Cf n)) : ψ.H W (ψ.X W) := ⟨((pm (ml W ψ.v) ψ.v).p.congr fun _ => by simp; ring).i, by rw [St.X, ip_def]; /-> ⊢ ∫ (x : Cf n), ψ.v x ^ 2 * W x = ∫ (x : Cf n), ((ml W) ψ.v) x * ψ.v x -/ exact icongr fun _ => by simp; /-> x✝ : Cf n  ⊢ ψ.v x✝ ^ 2 * W x✝ = W x✝ * ψ.v x✝ * ψ.v x✝ -/ ring⟩
theorem St.hc (c : ℝ) : ψ.H (fun _ => c) (c * ip ψ.v ψ.v) := by simpa [St.X] using (ψ.hX one).mul c
theorem St.le {f g c d} (h : ψ.H f c) (k : ψ.H g d) (l : ∀ᵐ X, f X ≤ g X) : c ≤ d := h.le k (fun _ => sq_nonneg _) l
def St.C (a : Fin n) (q : Cf n → Space) : ℝ := ∫ X, ψ.v X ^ 2 * (1 / ‖X a - q X‖)
theorem ct_lim (r) : Tendsto (fun m => ct m r) atTop (𝓝 (1 / r)) := tendsto_const_nhds.congr' ((tendsto_natCast_atTop_atTop.eventually_ge_atTop (1 / r)).mono fun m h => (min_eq_left h).symm)
theorem ct_mo (r c : ℝ) : Monotone fun m => c ^ 2 * ct m r := fun i j h => by dsimp only [ct]; /-> ⊢ c ^ 2 * min (1 / r) ↑i ≤ c ^ 2 * min (1 / r) ↑j -/ gcongr
variable [FF0]
theorem St.cou (a) {q : Cf n → Space} (m : Measurable q) (h : ∀ X y, q (update X a y) = q X) : ψ.H (fun X => 1 / ‖X a - q X‖) (ψ.C a q) ∧ ψ.C a q ≤ (∫ X, ψ.v X ^ 2 * rG 6 ‖X a - q X‖) + re 6 * ψ.T a := by
  have u : Measurable fun X : Cf n => X a - q X := by fun_prop
  let W := fun k => BF.mk _ (bd_ct k u)
  let G := BF.mk (fun X : Cf n => rG 6 ‖X a - q X‖) (((rGf 6 0).p.comp u).congr fun _ => by simp [rGf_ap])
  have := fatou (f := fun X => ψ.v X ^ 2 * (1 / ‖X a - q X‖)) (fun k X => ψ.v X ^ 2 * W k X) ((∫ X, ψ.v X ^ 2 * G X) + re 6 * ψ.T a) (fun k => (ψ.hX (W k)).i) (fun k X => by simp only [W, BF.mk_ap, ct]; positivity) (fun X => ct_mo _ _) (fun X => (ct_lim _).const_mul _) fun k => by
    --> k : ℕ  ⊢ ∫ (x : Cf n), ψ.v x ^ 2 * (W k) x ≤ (∫ (X : Cf n), ψ.v X ^ 2 * G X) + re 6 * ψ.T a
    rw [(ψ.hX _).e, (ψ.hX _).e]
    --> ⊢ ψ.X (W k) ≤ ψ.X G + re 6 * ψ.T a
    refine av_le (ψ.avW a (fun X => Numerics.cou k (q X)) _ (by simp [W, h])) ((ψ.avW a (fun X => rGf 6 (q X)) _ (by simp [G, h, rGf_ap])).add ((ψ.avT a).mul _)) fun X => ?_
    --> X : Cf n
    --> ⊢ ((Wf (Numerics.cou k (q X))) (ψ.sl a X)) (ψ.sl a X) ≤ ((Wf (rGf 6 (q X))) (ψ.sl a X)) (ψ.sl a X) + re 6 * ((Mf one) (ψ.sl a X)) (ψ.sl a X)
    have b := vp_le (q := 6) (by norm_num) k (q X) (ψ.sl a X)
    --> b : ((Wf (vp k 6 (q X))) (ψ.sl a X)) (ψ.sl a X) ≤ ((Wf (rGf 6 (q X))) (ψ.sl a X)) (ψ.sl a X) + re 6 * ((Mf (gau (rb2 6) (q X))) (ψ.sl a X)) (ψ.sl a X)
    have c := cou_le k 6 (q X) (ψ.sl a X)
    --> c : ((Wf (Numerics.cou k (q X))) (ψ.sl a X)) (ψ.sl a X) - ((Wf (rKf 6 (q X))) (ψ.sl a X)) (ψ.sl a X) ≤ ((Wf (vp k 6 (q X))) (ψ.sl a X)) (ψ.sl a X)
    simp [f_up.2.1, f_up.2.2.1, rKf, rK] at b c; /-> b : … ≤ … + re 6 * ((Mf one) (ψ.sl a X)) (ψ.sl a X);  c : ((Wf (Numerics.cou k (q X))) (ψ.sl a X)) (ψ.sl a X) ≤ ((Wf (vp k 6 (q X))) (ψ.sl a X)) (ψ.sl a X) -/ linarith
  --> this : Integrable (fun X => ψ.v X ^ 2 * (1 / ‖X a - q X‖)) volume ∧ ∫ (x : Cf n), ψ.v x ^ 2 * (1 / ‖x a - q x‖) ≤ (∫ (X : Cf n), ψ.v X ^ 2 * G X) + re 6 * ψ.T a
  exact ⟨⟨this.1, rfl⟩, this.2⟩
theorem St.cp (a p) : ψ.H (fun X => 1 / ‖X a - p‖) (ψ.C a fun _ => p) := (ψ.cou a measurable_const fun _ _ => rfl).1
theorem St.cb (ne : a ≠ b) : ψ.H (fun X => 1 / ‖X a - X b‖) (ψ.C a fun X => X b) := (ψ.cou a (measurable_pi_apply b) (by simp [ne.symm])).1
theorem St.clim (a p) : Tendsto (fun k => ψ.X (lf1 a (Numerics.cou k p))) atTop (𝓝 (ψ.C a fun _ => p)) := by
  simp only [← (ψ.hX _).e]
  --> ⊢ Tendsto (fun k => ∫ (x : Cf n), ψ.v x ^ 2 * ((lf1 a) (Numerics.cou k p)) x) atTop (𝓝 (ψ.C a fun x => p))
  exact integral_tendsto_of_tendsto_of_monotone (fun k => (ψ.hX _).i) (ψ.cp a p).i (.of_forall fun X => ct_mo _ _) (.of_forall fun X => (ct_lim _).const_mul _)
theorem nuc_eq : nuclei = [(ZN 0, oz (RZ 0)), (ZN 1, oz (RZ 1)), (ZN 2, oz (RZ 2))] := by simp [nuclei, ZN, RZ, oz]
theorem oz_n (x y) : ‖oz x - oz y‖ = |x - y| := by rw [← sq_eq_sq₀ (norm_nonneg _) (abs_nonneg _), nsq]; /-> ⊢ (oz x - oz y).ofLp 0 ^ 2 + (oz x - oz y).ofLp 1 ^ 2 + (oz x - oz y).ofLp 2 ^ 2 = |x - y| ^ 2 -/ simp [ax]
def NRep (p : Space) : ℝ := 28 / 3.033 + 7 / 5.532 + 4 / 2.499 + ∑ A ∈ range 3, ZN A / ‖oz (RZ A) - p‖
theorem St.energy (p) : (molecule n 6 ((1, p) :: nuclei)).energy ψ.v = ∑ a, ψ.T a + (PP (fun a b => ψ.C a fun X => X b) / 2 - ∑ a, (ψ.C a (fun _ => p) + ∑ A ∈ range 3, ZN A * ψ.C a fun _ => oz (RZ A)) + NRep p * ip ψ.v ψ.v) := by
  have r : nuclearRepulsion ((1, p) :: nuclei) = NRep p := by
    simp [nuc_eq, nuclearRepulsion, NRep, oz_n, sum_range_succ, norm_sub_rev p]; norm_num [ZN, RZ]; /-> ⊢ 7 / ‖oz (184 / 125) - p‖ + (4 / ‖oz (-(1561 / 1000)) - p‖ + ‖oz (-(203 / 50)) - p‖⁻¹) + 14090433250 / 1164711429 = 14090433250 / 1164711429 + (7 / ‖oz (184 / 125) - p‖ + 4 / ‖oz (-(1561 / 1000)) - p‖ + ‖oz (-(203 / 50)) - p‖⁻¹) -/ ring
  have h := ((HI.sum univ fun a _ => HI.sum (Iio a) fun b k => ψ.cb (mem_Iio.1 k).ne').sub (HI.sum univ fun a _ => (ψ.cp a p).add (HI.sum (range 3) fun A _ => (ψ.cp a (oz (RZ A))).mul (ZN A)))).add (ψ.hc (NRep p))
  --> h : HI (fun X => ψ.v X ^ 2) (fun x => ∑ i, ∑ i_1 < i, 1 / ‖x i - x i_1‖ - ∑ i, (1 / ‖x i - p‖ + ∑ i_1 ∈ range 3, ZN i_1 * (1 / ‖x i - oz (RZ i_1)‖)) + NRep p) ((∑ i, ∑ i_1 < i, ψ.C i fun X => X i_1) - ∑ i, ((ψ.C i fun x => p) + ∑ i_1 ∈ range 3, ZN i_1 * ψ.C i fun x => oz (RZ i_1)) + NRep p * (ip ψ.v) ψ.v)
  rw [PP_Iio (f := fun a b => ψ.C a fun X => X b) fun a b => icongr fun X => by rw [norm_sub_rev]] at h
  --> h : HI (fun X => ψ.v X ^ 2) … ((PP fun a b => ψ.C a fun X => X b) / 2 - … + NRep p * (ip ψ.v) ψ.v)
  let K : Fn (Cf n) := ∑ a, (2⁻¹ : ℝ) • ∑ k, pm (ψ.d a k) (ψ.d a k)
  have k : ∑ a, ψ.T a = In K := by simp [K, St.T, div_eq_inv_mul]
  rw [← h.e, k, In_def, ← integral_add K.p.i h.i]; refine icongr fun X => ?_
  --> X : Fin n → Space
  --> ⊢ kinetic (molecule n 6 ((1, p) :: nuclei)).mass (⇑ψ.v) X + (molecule n 6 ((1, p) :: nuclei)).potential X * ψ.v X ^ 2 = K X + ψ.v X ^ 2 * (∑ i, ∑ i_1 < i, 1 / ‖X i - X i_1‖ - ∑ i, (1 / ‖X i - p‖ + ∑ i_1 ∈ range 3, ZN i_1 * (1 / ‖X i - oz (RZ i_1)‖)) + NRep p)
  congr 1
  --> ⊢ kinetic (molecule n 6 ((1, p) :: nuclei)).mass (⇑ψ.v) X = K X
  · simp [K, kinetic, molecule, ψ.de, ee, mul_sum, div_eq_inv_mul, sq]
  --> ⊢ (molecule n 6 ((1, p) :: nuclei)).potential X * ψ.v X ^ 2 = ψ.v X ^ 2 * (∑ i, ∑ i_1 < i, 1 / ‖X i - X i_1‖ - ∑ i, (1 / ‖X i - p‖ + ∑ i_1 ∈ range 3, ZN i_1 * (1 / ‖X i - oz (RZ i_1)‖)) + NRep p)
  · rw [mul_comm]; congr 1; simp only [molecule, r, coulomb, sum_sub_distrib]; congr 2; sc1; simp [nuc_eq, sum_range_succ]; /-> x✝¹ : Fin n;  x✝ : x✝¹ ∈ univ  ⊢ ZN 0 / ‖X x✝¹ - oz (RZ 0)‖ + (ZN 1 / ‖X x✝¹ - oz (RZ 1)‖ + ZN 2 / ‖X x✝¹ - oz (RZ 2)‖) = ZN 0 * ‖X x✝¹ - oz (RZ 0)‖⁻¹ + ZN 1 * ‖X x✝¹ - oz (RZ 1)‖⁻¹ + ZN 2 * ‖X x✝¹ - oz (RZ 2)‖⁻¹ -/ ring

end Numerics
end
noncomputable section namespace Numerics set_option autoImplicit false set_option maxHeartbeats 800000 set_option maxRecDepth 10000 open MeasureTheory Finset Filter Topology open Real (exp) open scoped Real 
def S4 (f : ℕ → ℕ → ℕ → ℕ → ℝ) : ℝ := ∑ i ∈ range M, ∑ j ∈ range M, ∑ k ∈ range M, ∑ l ∈ range M, f i j k l
theorem S4a (f) : S4 f = S4 fun i j k l => f j i k l := sum_comm
theorem S4b (f) : S4 f = S4 fun i j k l => f i k j l := sum_congr rfl fun _ _ => sum_comm
theorem S4c (f) : S4 f = S4 fun i j k l => f i j l k := sum_congr rfl fun _ _ => sum_congr rfl fun _ _ => sum_comm
theorem S4t (f) : S4 f = S4 fun i j k l => f k l i j := (S4b _).trans ((S4a _).trans ((S4c _).trans (S4b _)))
abbrev T4 := ℕ → ℕ → ℕ → ℕ → ℝ
variable {n : ℕ} {a b : Fin n} (P : ℕ → Fn Space) (ψ : Fn (Cf n))
def dd2 (a b : Fin n) (i j k l : ℕ) : ℝ := ip (Eo a (P i) (P k) (Eo b (P j) (P l) ψ)) ψ
def DD2 (m : T4) (a b : Fin n) : ℝ := S4 fun i j k l => m i j k l * dd2 P ψ a b i j k l
def DD1 (m : ℕ → ℕ → ℝ) (a : Fin n) : ℝ := ∑ j ∈ range M, ∑ l ∈ range M, m j l * ip (Eo a (P j) (P l) ψ) ψ
def SubO : Prop := psd M fun a b => (if a = b then 1 else 0) - ip (P a) (P b)
def Anti : Prop := ∀ a b : Fin n, a ≠ b → (a.val < 6 ↔ b.val < 6) → Sw a b ψ = -ψ
variable {P}
theorem contr (h : SubO P) (a) (g : ℕ → Fn Space) : ip (∑ p ∈ range M, Eo a (P p) (g p) ψ) (∑ p ∈ range M, Eo a (P p) (g p) ψ) ≤ ∑ p ∈ range M, ip (Eo a (g p) (g p) ψ) ψ := by
  have := psd.gram h fun p => Eo a u00 (g p) ψ
  --> this : 0 ≤ ∑ i ∈ range M, ∑ j ∈ range M, ((if i = j then 1 else 0) - (ip (P i)) (P j)) * (ip (Eo a u00 (g i) ψ)) (Eo a u00 (g j) ψ)
  simp only [Eo_ip, u00_ip, one_mul, sub_mul, sum_sub_distrib, ite_mul, zero_mul, sum_ite_eq, sum_ite_mem, inter_self] at this
  --> this : 0 ≤ ∑ x ∈ range M, (ip (Eo a (g x) (g x) ψ)) ψ - ∑ x ∈ range M, ∑ x_1 ∈ range M, (ip (P x)) (P x_1) * (ip (Eo a (g x_1) (g x) ψ)) ψ
  rw [LinearMap.map_sum₂]; simp only [map_sum, Eo_ip]; /-> ⊢ ∑ x ∈ range M, ∑ x_1 ∈ range M, (ip (P x)) (P x_1) * (ip (Eo a (g x_1) (g x) ψ)) ψ ≤ … -/ linarith
theorem bessel (h : SubO P) (a) : ∑ p ∈ range M, ip (Eo a (P p) (P p) ψ) ψ ≤ ip ψ ψ := by
  have := contr ψ h a P
  --> this : (ip (∑ p ∈ range M, Eo a (P p) (P p) ψ)) (∑ p ∈ range M, Eo a (P p) (P p) ψ) ≤ ∑ p ∈ range M, (ip (Eo a (P p) (P p) ψ)) ψ
  rw [← LinearMap.map_sum₂] at *
  --> this : … ≤ (ip (∑ i ∈ range M, Eo a (P i) (P i) ψ)) ψ
  --> ⊢ (ip (∑ i ∈ range M, Eo a (P i) (P i) ψ)) ψ ≤ (ip ψ) ψ
  generalize ∑ p ∈ range M, Eo a (P p) (P p) ψ = u at *
  --> u : Fn (Cf n);  this : (ip u) u ≤ (ip u) ψ  ⊢ (ip u) ψ ≤ (ip ψ) ψ
  have k := ip_nn (u - ψ); simp only [map_sub, LinearMap.sub_apply, ip_comm ψ u] at k; /-> k : 0 ≤ (ip u) u - (ip u) ψ - ((ip u) ψ - (ip ψ) ψ) -/ linarith
theorem pauli1 (A : Anti ψ) (h : Fn Space) (s : Finset (Fin n)) (hs : ∀ a ∈ s, ∀ b ∈ s, (a.val < 6 ↔ b.val < 6)) (N : ip ψ ψ = 1) : ∑ a ∈ s, ip (Eo a h h ψ) ψ ≤ ip h h := by
  have e : ip (∑ a ∈ s, Eo a h h ψ) (∑ a ∈ s, Eo a h h ψ) = ip h h * ∑ a ∈ s, ip (Eo a h h ψ) ψ := by
    rw [map_sum, mul_sum]; refine sum_congr rfl fun a ha => ?_
    --> a : Fin n;  ha : a ∈ s  ⊢ (ip (∑ a ∈ s, Eo a h h ψ)) (Eo a h h ψ) = (ip h) h * (ip (Eo a h h ψ)) ψ
    rw [LinearMap.map_sum₂, sum_eq_single_of_mem a ha, Eo_ip]
    --> ⊢ ∀ b ∈ s, b ≠ a → (ip (Eo b h h ψ)) (Eo a h h ψ) = 0
    intro b hb ne
    --> b : Fin n;  hb : b ∈ s;  ne : b ≠ a
    have := congrArg (ip · ψ) (Sw_EE ne.symm h h h h ψ)
    --> this : (ip (Eo a h h (Eo b h h ((Sw a b) ψ)))) ψ = (ip (Eo a h h (Eo b h h ψ))) ψ
    simp only [A a b ne.symm (hs a ha b hb), Eo_neg, map_neg, LinearMap.neg_apply] at this
    --> this : -(ip (Eo a h h (Eo b h h ψ))) ψ = (ip (Eo a h h (Eo b h h ψ))) ψ
    rw [← Eo_adj]; /-> ⊢ (ip (Eo a h h (Eo b h h ψ))) ψ = 0 -/ linarith
  rw [← LinearMap.map_sum₂] at *
  --> e : (ip (∑ a ∈ s, Eo a h h ψ)) (∑ a ∈ s, Eo a h h ψ) = (ip h) h * (ip (∑ i ∈ s, Eo i h h ψ)) ψ
  --> ⊢ (ip (∑ i ∈ s, Eo i h h ψ)) ψ ≤ (ip h) h
  generalize ∑ a ∈ s, Eo a h h ψ = u at *
  --> u : Fn (Cf n);  e : (ip u) u = (ip h) h * (ip u) ψ  ⊢ (ip u) ψ ≤ (ip h) h
  have k := ip_nn (u - ip u ψ • ψ); simp only [map_sub, map_smul, LinearMap.smul_apply, smul_eq_mul, LinearMap.sub_apply, ip_comm ψ u, e, N] at k
  --> k : 0 ≤ (ip h) h * (ip u) ψ - (ip u) ψ * (ip u) ψ - (ip u) ψ * ((ip u) ψ - (ip u) ψ * 1)
  by_contra! c; /-> c : (ip h) h < (ip u) ψ  ⊢ False -/ nlinarith [mul_pos ((ip_nn h).trans_lt c) (sub_pos.2 c)]
theorem pauli2 (A : Anti ψ) (N : ip ψ ψ = 1) (h : Fn Space) : ∑ a, ip (Eo a h h ψ) ψ ≤ 2 * ip h h := by
  rw [← sum_filter_add_sum_filter_not univ (fun a : Fin n => a.val < 6), two_mul]
  --> ⊢ ∑ x with ↑x < 6, (ip (Eo x h h ψ)) ψ + ∑ x with ¬↑x < 6, (ip (Eo x h h ψ)) ψ ≤ (ip h) h + (ip h) h
  exact add_le_add (pauli1 ψ A h _ (by grind) N) (pauli1 ψ A h _ (by grind) N)
theorem flip_le (s : Finset (Fin n)) (ha : a ∉ s) (A : ∀ b ∈ s, ∀ c ∈ s, b ≠ c → Sw b c ψ = -ψ) : ∑ b ∈ s, ip (Sw a b ψ) ψ ≤ ip ψ ψ := by
  have e : ∀ c ∈ s, ∀ b ∈ s, ip (Sw a b ψ) (Sw a c ψ) = (if b = c then ip ψ ψ + ip (Sw a c ψ) ψ else 0) - ip (Sw a b ψ) ψ := fun c hc b hb => by
    --> c : Fin n;  hc : c ∈ s;  b : Fin n;  hb : b ∈ s
    --> ⊢ (ip ((Sw a b) ψ)) ((Sw a c) ψ) = (if b = c then (ip ψ) ψ + (ip ((Sw a c) ψ)) ψ else 0) - (ip ((Sw a b) ψ)) ψ
    split_ifs with h
    --> h : b = c  ⊢ (ip ((Sw a b) ψ)) ((Sw a c) ψ) = (ip ψ) ψ + (ip ((Sw a c) ψ)) ψ - (ip ((Sw a b) ψ)) ψ
    · simp [h, Sw_ip]
    --> h : ¬b = c  ⊢ (ip ((Sw a b) ψ)) ((Sw a c) ψ) = 0 - (ip ((Sw a b) ψ)) ψ
    have : Sw a c (Sw a b ψ) = Sw a b (Sw b c ψ) := by
      have p : a ≠ b := by grind
      have q : a ≠ c := by grind
      ext X; simp only [Sw_ap]; congr 1; funext i; simp only [Function.comp]; congr 1; clear A; simp only [Equiv.swap_apply_def]; /-> X : Cf n;  i : Fin n  ⊢ (if (if i = a then b else if i = b then a else i) = a then c else if (if i = a then b else if i = b then a else i) = c then a else if i = a then b else if i = b then a else i) = if (if i = b then c else if i = c then b else i) = a then b else if (if i = b then c else if i = c then b else i) = b then a else if i = b then c else if i = c then b else i -/ grind
    rw [← Sw_ip a c, this, A b hb c hc h]; /-> ⊢ (ip ((Sw a b) (-ψ))) ((Sw a c) ((Sw a c) ψ)) = 0 - (ip ((Sw a b) ψ)) ψ -/ simp
  have f : ip (∑ b ∈ s, Sw a b ψ) (∑ b ∈ s, Sw a b ψ) = ∑ c ∈ s, (ip ψ ψ + ip (Sw a c ψ) ψ - ∑ b ∈ s, ip (Sw a b ψ) ψ) := by
    rw [map_sum]; refine sum_congr rfl fun c hc => ?_; rw [LinearMap.map_sum₂, sum_congr rfl (e c hc)]; /-> c : Fin n;  hc : c ∈ s  ⊢ ∑ x ∈ s, ((if x = c then (ip ψ) ψ + (ip ((Sw a c) ψ)) ψ else 0) - (ip ((Sw a x) ψ)) ψ) = (ip ψ) ψ + (ip ((Sw a c) ψ)) ψ - ∑ b ∈ s, (ip ((Sw a b) ψ)) ψ -/ simp [hc]
  have k := ip_nn (∑ b ∈ s, Sw a b ψ - ψ)
  --> k : 0 ≤ (ip (∑ b ∈ s, (Sw a b) ψ - ψ)) (∑ b ∈ s, (Sw a b) ψ - ψ)
  simp only [map_sub, LinearMap.sub_apply, f, ip_comm ψ (∑ b ∈ s, _)] at k
  --> k : 0 ≤ ∑ c ∈ s, ((ip ψ) ψ + (ip ((Sw a c) ψ)) ψ - ∑ b ∈ s, (ip ((Sw a b) ψ)) ψ) - (ip (∑ b ∈ s, (Sw a b) ψ)) ψ - ((ip (∑ b ∈ s, (Sw a b) ψ)) ψ - (ip ψ) ψ)
  simp only [LinearMap.map_sum₂, sum_sub_distrib, sum_add_distrib, sum_const, nsmul_eq_mul] at k
  --> k : 0 ≤ ↑(#s) * (ip ψ) ψ + ∑ b ∈ s, (ip ((Sw a b) ψ)) ψ - ↑(#s) * ∑ b ∈ s, (ip ((Sw a b) ψ)) ψ - ∑ b ∈ s, (ip ((Sw a b) ψ)) ψ - (∑ b ∈ s, (ip ((Sw a b) ψ)) ψ - (ip ψ) ψ)
  by_contra! c; /-> c : (ip ψ) ψ < ∑ b ∈ s, (ip ((Sw a b) ψ)) ψ  ⊢ False -/ nlinarith [mul_nonneg (Nat.cast_nonneg (α := ℝ) s.card) (sub_pos.2 c).le]
variable (P) in
def uC (C : ℕ → ℕ → ℝ) (a : Fin n) : Fn (Cf n) := ∑ p ∈ range M, lc M (C p) fun q => Eo a (P p) (P q) ψ
theorem uC_l (C a Φ) : ip (uC P ψ C a) Φ = ∑ p ∈ range M, ∑ q ∈ range M, C p q * ip (Eo a (P p) (P q) ψ) Φ := by rw [uC, LinearMap.map_sum₂]; /-> ⊢ ∑ i ∈ range M, (ip (lc M (C i) fun q => Eo a (P i) (P q) ψ)) Φ = … -/ simp only [lc_l]
theorem uC_sw (C c) : Sw a b (uC P ψ C c) = uC P (Sw a b ψ) C (Equiv.swap a b c) := by simp only [uC, map_sum, lc_map, Sw_E]
theorem uC_neg (C c) : uC P (-ψ) C c = - uC P ψ C c := by simp [uC, lc, Eo_neg]
theorem uC_n (h : SubO P) (C a) : ip (uC P ψ C a) (uC P ψ C a) ≤ DD1 P ψ (fun j l => ∑ i ∈ range M, C i j * C i l) a := by
  simp only [uC, ← Eo_lc]; refine (contr ψ h a _).trans_eq ?_
  --> ⊢ ∑ p ∈ range M, (ip (Eo a (lc M (C p) P) (lc M (C p) P) ψ)) ψ = …
  simp only [DD1, sum_mul]; rw [sum_congr rfl fun j _ => sum_comm, sum_comm]; sc1
  --> x✝ : x✝¹ ∈ range M
  --> ⊢ (ip (Eo a (lc M (C x✝¹) P) (lc M (C x✝¹) P) ψ)) ψ = ∑ x ∈ range M, ∑ x_1 ∈ range M, C x✝¹ x * C x✝¹ x_1 * (ip (Eo a (P x) (P x_1) ψ)) ψ
  rw [Eo_adj, Eo_lc, lc_r]; sc1; rw [← Eo_adj, Eo_lc, lc_l, mul_sum]; sc1; /-> x✝⁴ : x✝⁵ ∈ range M;  x✝² : x✝³ ∈ range M  ⊢ C x✝⁵ x✝³ * (C x✝⁵ x✝¹ * (ip (Eo a (P x✝³) (P x✝¹) ψ)) ψ) = C x✝⁵ x✝³ * C x✝⁵ x✝¹ * (ip (Eo a (P x✝³) (P x✝¹) ψ)) ψ -/ ring
theorem uC_2 (C Φ) : ip (uC P Φ C b) (uC P ψ C a) = S4 fun i j k l => C k i * C j l * ip (Eo a (P i) (P k) (Eo b (P j) (P l) Φ)) ψ := by
  rw [S4b, S4a, ip_comm, uC_l, S4]; sc1; sc1; rw [ip_comm, uC_l]; /-> x✝² : x✝³ ∈ range M;  x✝ : x✝¹ ∈ range M  ⊢ C x✝³ x✝¹ * ∑ p ∈ range M, ∑ q ∈ range M, C p q * (ip (Eo b (P p) (P q) Φ)) (Eo a (P x✝³) (P x✝¹) ψ) = ∑ k ∈ range M, ∑ l ∈ range M, C x✝³ x✝¹ * C k l * (ip (Eo a (P x✝¹) (P x✝³) (Eo b (P k) (P l) Φ))) ψ -/ simp only [mul_sum, ← Eo_adj, mul_assoc]
theorem uC_g (C) : ip (uC P ψ C b) (uC P ψ C a) = DD2 P ψ (fun i j k l => C k i * C j l) a b := uC_2 ψ C ψ
theorem uC_t (ne : a ≠ b) (C) : ip (Sw a b (uC P ψ C a)) (uC P ψ C a) = DD2 P ψ (fun i j k l => C l i * C j k) a b := by
  rw [uC_sw, Equiv.swap_apply_left, uC_2, S4c]; simp only [Sw_EE ne]; /-> ⊢ (S4 fun i j k l => C l i * C j k * (ip (Eo a (P i) (P k) (Eo b (P j) (P l) ψ))) ψ) = … -/ rfl
variable (P) in
def Val2 (m : T4) (u : ℕ → ℕ → ℝ) (c : ℝ) : Prop := 0 ≤ PP (DD2 P ψ m) + ∑ a, DD1 P ψ u a + c
theorem Gs_ok (h : SubO P) (N : ip ψ ψ = 1) (C : ℕ → ℕ → ℝ) (c : ℝ) : Val2 P ψ (fun i j k l => C k i * C j l) (fun j l => ∑ i ∈ range M, C i j * C i l - 2 * (c * C j l)) (c ^ 2) := by
  have k := ip_nn (∑ a, uC P ψ C a - c • ψ)
  --> k : 0 ≤ (ip (∑ a, uC P ψ C a - c • ψ)) (∑ a, uC P ψ C a - c • ψ)
  simp only [map_sub, map_smul, LinearMap.smul_apply, smul_eq_mul, LinearMap.sub_apply, ip_comm ψ (∑ a, _), N] at k
  --> k : 0 ≤ (ip (∑ a, uC P ψ C a)) (∑ a, uC P ψ C a) - c * (ip (∑ a, uC P ψ C a)) ψ - c * ((ip (∑ a, uC P ψ C a)) ψ - c * 1)
  simp only [map_sum, LinearMap.sum_apply] at k
  --> k : 0 ≤ ∑ x, ∑ d, (ip (uC P ψ C d)) (uC P ψ C x) - c * ∑ d, (ip (uC P ψ C d)) ψ - c * (∑ d, (ip (uC P ψ C d)) ψ - c * 1)
  have l := sum_le_sum (s := univ) fun a _ => uC_n ψ h C a
  --> l : ∑ i, (ip (uC P ψ C i)) (uC P ψ C i) ≤ ∑ i, DD1 P ψ (fun j l => ∑ i ∈ range M, C i j * C i l) i
  have e : ∀ a, DD1 P ψ (fun j l => ∑ i ∈ range M, C i j * C i l - 2 * (c * C j l)) a = DD1 P ψ (fun j l => ∑ i ∈ range M, C i j * C i l) a - 2 * c * ip (uC P ψ C a) ψ := fun a => by
    --> a : Fin n
    --> ⊢ DD1 P ψ … a = DD1 P ψ (fun j l => ∑ i ∈ range M, C i j * C i l) a - 2 * c * (ip (uC P ψ C a)) ψ
    simp only [DD1, uC_l, sub_mul, sum_sub_distrib, mul_sum, mul_assoc]
  rw [Val2, ← PP_congr fun a b _ => uC_g ψ C, PP_eq]; simp only [e, sum_sub_distrib, ← mul_sum]; /-> ⊢ 0 ≤ ∑ a, ∑ b, (ip (uC P ψ C b)) (uC P ψ C a) - ∑ a, (ip (uC P ψ C a)) (uC P ψ C a) + (∑ x, DD1 P ψ (fun j l => ∑ i ∈ range M, C i j * C i l) x - 2 * c * ∑ i, (ip (uC P ψ C i)) ψ) + c ^ 2 -/ linarith
theorem Gt_ok (h : SubO P) (A : Anti ψ) (C : ℕ → ℕ → ℝ) : Val2 P ψ (fun i j k l => -(C k i * C j l) - 2 * (C l i * C j k)) (fun j l => 3 * ∑ i ∈ range M, C i j * C i l) 0 := by
  let s : Fin n → ℝ := fun a => if a.val < 6 then 1 else -1
  set u := uC P ψ C with hu
  have k : 0 ≤ ∑ a, ∑ b, s a * (s b * ip (u b) (u a)) := by
    simpa only [map_sum, LinearMap.sum_apply, map_smul, LinearMap.smul_apply, smul_eq_mul, mul_sum] using ip_nn (∑ a, s a • u a)
  have l := sum_le_sum (s := univ) fun a _ => uC_n ψ h C a
  --> l : ∑ i, (ip (uC P ψ C i)) (uC P ψ C i) ≤ ∑ i, DD1 P ψ (fun j l => ∑ i ∈ range M, C i j * C i l) i
  have f := sum_le_sum (s := univ) fun a _ => flip_le (a := a) (u a) (univ.filter fun b => ¬(a.val < 6 ↔ b.val < 6)) (by simp) fun b hb c hc ne => by
    --> a : Fin n;  x✝ : a ∈ univ;  b : Fin n;  hb : b ∈ {b | ¬(↑a < 6 ↔ ↑b < 6)};  c : Fin n
    --> hc : c ∈ {b | ¬(↑a < 6 ↔ ↑b < 6)};  ne : b ≠ c  ⊢ (Sw b c) (u a) = -u a
    simp only [mem_filter, mem_univ, true_and] at hb hc
    --> hb : ¬(↑a < 6 ↔ ↑b < 6);  hc : ¬(↑a < 6 ↔ ↑c < 6)
    rw [hu, uC_sw, A b c ne (by omega), uC_neg, Equiv.swap_apply_of_ne_of_ne] <;> rintro rfl <;> simp at hb hc
  --> f : ∑ i, ∑ b with ¬(↑i < 6 ↔ ↑b < 6), (ip ((Sw i b) (u i))) (u i) ≤ ∑ i, (ip (u i)) (u i)
  have e : PP (DD2 P ψ fun i j k l => -(C k i * C j l) - 2 * (C l i * C j k)) = PP fun a b => s a * (s b * ip (u b) (u a)) - 2 * if ¬(a.val < 6 ↔ b.val < 6) then ip (Sw a b (u a)) (u a) else 0 := PP_congr fun a b ne => by
    --> a b : Fin n;  ne : a ≠ b
    --> ⊢ DD2 P ψ … a b = s a * (s b * (ip (u b)) (u a)) - 2 * if ¬(↑a < 6 ↔ ↑b < 6) then (ip ((Sw a b) (u a))) (u a) else 0
    trans -ip (u b) (u a) - 2 * ip (Sw a b (u a)) (u a)
    --> ⊢ … = -(ip (u b)) (u a) - 2 * (ip ((Sw a b) (u a))) (u a)
    · rw [hu, uC_t ψ ne, uC_g]; /-> ⊢ … = -DD2 P ψ (fun i j k l => C k i * C j l) a b - 2 * DD2 P ψ (fun i j k l => C l i * C j k) a b -/ simp only [DD2, S4, sub_mul, neg_mul, sum_sub_distrib, sum_neg_distrib, mul_sum, mul_assoc]
    --> ⊢ -(ip (u b)) (u a) - 2 * (ip ((Sw a b) (u a))) (u a) = …
    by_cases q : (a.val < 6 ↔ b.val < 6)
    --> q : ↑a < 6 ↔ ↑b < 6
    · have : Sw a b (u a) = - u b := by rw [hu, uC_sw, A a b ne q, uC_neg, Equiv.swap_apply_left]
      rw [if_neg (not_not.2 q), this]; simp only [s, q, map_neg, LinearMap.neg_apply]; /-> ⊢ -(ip (u b)) (u a) - 2 * -(ip (u b)) (u a) = (if ↑b < 6 then 1 else -1) * ((if ↑b < 6 then 1 else -1) * (ip (u b)) (u a)) - 2 * 0 -/ split_ifs <;> ring
    --> q : ¬(↑a < 6 ↔ ↑b < 6)
    · rw [if_pos q]; simp only [s]; /-> ⊢ … = (if ↑a < 6 then 1 else -1) * ((if ↑b < 6 then 1 else -1) * (ip (u b)) (u a)) - 2 * (ip ((Sw a b) (u a))) (u a) -/ split_ifs <;> first | omega | ring
  have s2 : ∀ a x, s a * (s a * x) = x := fun a x => by simp only [s]; /-> a : Fin n;  x : ℝ  ⊢ (if ↑a < 6 then 1 else -1) * ((if ↑a < 6 then 1 else -1) * x) = x -/ split_ifs <;> ring
  have d : ∀ a, DD1 P ψ (fun j l => 3 * ∑ i ∈ range M, C i j * C i l) a = 3 * DD1 P ψ (fun j l => ∑ i ∈ range M, C i j * C i l) a := fun a => by simp only [DD1, mul_assoc, ← mul_sum]
  rw [Val2, e, PP_eq]; simp only [sum_filter] at f
  --> f : (∑ x, ∑ a, if ¬(↑x < 6 ↔ ↑a < 6) then (ip ((Sw x a) (u x))) (u x) else 0) ≤ ∑ i, (ip (u i)) (u i)
  --> ⊢ 0 ≤ ∑ a, ∑ b, (s a * (s b * (ip (u b)) (u a)) - 2 * if ¬(↑a < 6 ↔ ↑b < 6) then (ip ((Sw a b) (u a))) (u a) else 0) - ∑ a, (s a * (s a * (ip (u a)) (u a)) - 2 * if ¬(↑a < 6 ↔ ↑a < 6) then (ip ((Sw a a) (u a))) (u a) else 0) + ∑ a, DD1 P ψ … a + 0
  simp only [s2, d, not_true, if_false, mul_zero, sub_zero, sum_sub_distrib, ← mul_sum _ _ (2 : ℝ), ← mul_sum _ _ (3 : ℝ)]; rw [← hu] at l; /-> l : ∑ i, (ip (u i)) (u i) ≤ ∑ i, DD1 P ψ (fun j l => ∑ i ∈ range M, C i j * C i l) i  ⊢ 0 ≤ (∑ x, ∑ x_1, s x * (s x_1 * (ip (u x_1)) (u x)) - 2 * ∑ i, ∑ i_1, if ¬(↑i < 6 ↔ ↑i_1 < 6) then (ip ((Sw i i_1) (u i))) (u i) else 0) - ∑ x, (ip (u x)) (u x) + 3 * ∑ i, DD1 P ψ (fun j l => ∑ i ∈ range M, C i j * C i l) i + 0 -/ linarith
theorem Ct_ok (ψ : Fn (Cf 12)) (h : SubO P) (r : ℕ → ℝ) : Val2 P ψ (fun i j k l => -if i = k then r j * r l else 0) (fun j l => 11 * (r j * r l)) 0 := by
  have : PP (fun a b => -DD1 P ψ (fun j l => r j * r l) b) ≤ PP (DD2 P ψ fun i j k l => -if i = k then r j * r l else 0) := PP_le fun a b ne => by
    --> a b : Fin 12;  ne : a ≠ b
    --> ⊢ -DD1 P ψ (fun j l => r j * r l) b ≤ DD2 P ψ (fun i j k l => -if i = k then r j * r l else 0) a b
    have := bessel (lc M r fun j => Eo b u00 (P j) ψ) h a
    --> this : ∑ p ∈ range M, (ip (Eo a (P p) (P p) (lc M r fun j => Eo b u00 (P j) ψ))) (lc M r fun j => Eo b u00 (P j) ψ) ≤ (ip (lc M r fun j => Eo b u00 (P j) ψ)) (lc M r fun j => Eo b u00 (P j) ψ)
    simp only [Eo_lc', Eo_comm ne, lc_r] at this; simp only [lc_l, Eo_ip, u00_ip, one_mul, mul_sum] at this
    --> this : ∑ x ∈ range M, ∑ x_1 ∈ range M, ∑ i ∈ range M, r x_1 * (r i * (ip (Eo b (P x_1) (P i) (Eo a (P x) (P x) ψ))) ψ) ≤ ∑ x ∈ range M, ∑ i ∈ range M, r x * (r i * (ip (Eo b (P x) (P i) ψ)) ψ)
    simp only [DD2, DD1, S4, neg_mul, sum_neg_distrib, neg_le_neg_iff, mul_assoc]
    --> ⊢ ∑ x ∈ range M, ∑ x_1 ∈ range M, ∑ x_2 ∈ range M, ∑ x_3 ∈ range M, (if x = x_2 then r x_1 * r x_3 else 0) * dd2 P ψ a b x x_1 x_2 x_3 ≤ ∑ x ∈ range M, ∑ x_1 ∈ range M, r x * (r x_1 * (ip (Eo b (P x) (P x_1) ψ)) ψ)
    refine le_of_eq_of_le (sum_congr rfl fun i hi => ?_) this
    --> i : ℕ;  hi : i ∈ range M
    --> ⊢ ∑ x ∈ range M, ∑ x_1 ∈ range M, ∑ x_2 ∈ range M, (if i = x_1 then r x * r x_2 else 0) * dd2 P ψ a b i x x_1 x_2 = ∑ x ∈ range M, ∑ i_1 ∈ range M, r x * (r i_1 * (ip (Eo b (P x) (P i_1) (Eo a (P i) (P i) ψ))) ψ)
    simp only [ite_mul, zero_mul, sum_ite_irrel, sum_const_zero, sum_ite_eq, hi, if_true, dd2, Eo_comm ne, mul_assoc]
  have d : ∀ a, DD1 P ψ (fun j l => 11 * (r j * r l)) a = 11 * DD1 P ψ (fun j l => r j * r l) a := fun a => by simp only [DD1, mul_assoc, mul_sum]
  rw [PP_eq] at this; simp only [Val2, d, ← mul_sum]; simp at this; /-> this : ∑ x, DD1 P ψ (fun j l => r j * r l) x ≤ 12 * ∑ x, DD1 P ψ (fun j l => r j * r l) x + …  ⊢ 0 ≤ PP (DD2 P ψ fun i j k l => -if i = k then r j * r l else 0) + 11 * ∑ i, DD1 P ψ (fun j l => r j * r l) i + 0 -/ linarith
theorem DD1_nn {u} (h : psd M u) : Val2 P ψ (fun _ _ _ _ => 0) u 0 := by
  have : ∀ a, 0 ≤ DD1 P ψ u a := fun a => by
    --> a : Fin n  ⊢ 0 ≤ DD1 P ψ u a
    refine (h.gram fun p => Eo a u00 (P p) ψ).trans_eq ?_
    --> ⊢ ∑ i ∈ range M, ∑ j ∈ range M, u i j * (ip (Eo a u00 (P i) ψ)) (Eo a u00 (P j) ψ) = DD1 P ψ u a
    unfold DD1; scs; rw [ip_comm, Eo_ip]; /-> x✝² : x✝³ ∈ range M;  x✝ : x✝¹ ∈ range M  ⊢ u x✝³ x✝¹ * ((ip u00) u00 * (ip (Eo a (P x✝³) (P x✝¹) ψ)) ψ) = u x✝³ x✝¹ * (ip (Eo a (P x✝³) (P x✝¹) ψ)) ψ -/ simp
  simpa [Val2, PP, DD2, S4] using sum_nonneg fun a _ => this a
theorem sum_dm (m k : ℕ) (f : ℕ → ℕ → ℝ) : ∑ I ∈ range (k * m), f (I / m) (I % m) = ∑ i ∈ range k, ∑ j ∈ range m, f i j := by
  induction k with
  | zero => simp
  | succ k ih =>
    rw [add_mul, one_mul, sum_range_add, ih, sum_range_succ]; congr 1; refine rcongr fun j h => ?_
    rw [add_comm, Nat.add_mul_div_right _ _ (by omega), Nat.add_mul_mod_self_right, Nat.div_eq_of_lt h, Nat.mod_eq_of_lt h, zero_add]
theorem DD2_nn {m : T4} (h : psd (M * M) fun I J => m (J / M) (J % M) (I / M) (I % M) + m (J % M) (J / M) (I % M) (I / M)) : Val2 P ψ (fun i j k l => m k l i j) (fun _ _ => 0) 0 := by
  have : PP (fun _ _ : Fin n => 0) ≤ PP fun a b => DD2 P ψ (fun i j k l => m k l i j) a b + DD2 P ψ (fun i j k l => m k l i j) b a := PP_le fun a b ne => by
    --> a b : Fin n;  ne : a ≠ b
    --> ⊢ 0 ≤ DD2 P ψ (fun i j k l => m k l i j) a b + DD2 P ψ (fun i j k l => m k l i j) b a
    have g := h.gram fun I => Eo a u00 (P (I / M)) (Eo b u00 (P (I % M)) ψ)
    --> g : 0 ≤ ∑ i ∈ range (M * M), ∑ j ∈ range (M * M), (m (j / M) (j % M) (i / M) (i % M) + m (j % M) (j / M) (i % M) (i / M)) * (ip (Eo a u00 (P (i / M)) (Eo b u00 (P (i % M)) ψ))) (Eo a u00 (P (j / M)) (Eo b u00 (P (j % M)) ψ))
    have e : ∀ i j k l, ip (Eo a u00 (P i) (Eo b u00 (P j) ψ)) (Eo a u00 (P k) (Eo b u00 (P l) ψ)) = dd2 P ψ a b i j k l := fun i j k l => by
      --> i j k l : ℕ
      --> ⊢ (ip (Eo a u00 (P i) (Eo b u00 (P j) ψ))) (Eo a u00 (P k) (Eo b u00 (P l) ψ)) = dd2 P ψ a b i j k l
      rw [ip_comm, Eo_ip, Eo_comm ne, Eo_ip, ← Eo_comm ne]; /-> ⊢ (ip u00) u00 * ((ip u00) u00 * (ip (Eo a (P i) (P k) (Eo b (P j) (P l) ψ))) ψ) = dd2 P ψ a b i j k l -/ simp [dd2]
    simp only [e] at g; refine g.trans_eq ?_
    --> g : 0 ≤ ∑ x ∈ range (M * M), ∑ x_1 ∈ range (M * M), (m (x_1 / M) (x_1 % M) (x / M) (x % M) + m (x_1 % M) (x_1 / M) (x % M) (x / M)) * dd2 P ψ a b (x / M) (x % M) (x_1 / M) (x_1 % M)
    --> ⊢ ∑ x ∈ range (M * M), ∑ x_1 ∈ range (M * M), (m (x_1 / M) (x_1 % M) (x / M) (x % M) + m (x_1 % M) (x_1 / M) (x % M) (x / M)) * dd2 P ψ a b (x / M) (x % M) (x_1 / M) (x_1 % M) = …
    trans S4 fun i j k l => (m k l i j + m l k j i) * dd2 P ψ a b i j k l
    --> ⊢ … = S4 fun i j k l => (m k l i j + m l k j i) * dd2 P ψ a b i j k l
    · rw [S4, ← sum_dm M M]; sc1; /-> x✝ : x✝¹ ∈ range (M * M)  ⊢ ∑ x ∈ range (M * M), (m (x / M) (x % M) (x✝¹ / M) (x✝¹ % M) + m (x % M) (x / M) (x✝¹ % M) (x✝¹ / M)) * dd2 P ψ a b (x✝¹ / M) (x✝¹ % M) (x / M) (x % M) = ∑ k ∈ range M, ∑ l ∈ range M, (m k l (x✝¹ / M) (x✝¹ % M) + m l k (x✝¹ % M) (x✝¹ / M)) * dd2 P ψ a b (x✝¹ / M) (x✝¹ % M) k l -/ rw [← sum_dm M M]
    --> ⊢ (S4 fun i j k l => (m k l i j + m l k j i) * dd2 P ψ a b i j k l) = …
    conv_rhs => arg 2; rw [DD2, S4a, S4c]
    --> ⊢ … = … + S4 fun i j k l => m l k j i * dd2 P ψ b a j i l k
    simp only [DD2, S4, dd2, Eo_comm ne, add_mul, sum_add_distrib]
  --> this : (PP fun x x_1 => 0) ≤ PP fun a b => DD2 P ψ (fun i j k l => m k l i j) a b + DD2 P ψ (fun i j k l => m k l i j) b a
  simp only [PP_eq, sum_add_distrib, sum_const_zero] at this
  --> this : 0 - 0 ≤ ∑ x, ∑ x_1, DD2 P ψ (fun i j k l => m k l i j) x x_1 + ∑ x, ∑ x_1, DD2 P ψ (fun i j k l => m k l i j) x_1 x - (∑ x, DD2 P ψ (fun i j k l => m k l i j) x x + ∑ x, DD2 P ψ (fun i j k l => m k l i j) x x)
  have c := sum_comm (s := univ) (t := univ) (f := DD2 P ψ (fun i j k l => m k l i j))
  --> c : ∑ x, ∑ y, DD2 P ψ (fun i j k l => m k l i j) x y = ∑ y, ∑ x, DD2 P ψ (fun i j k l => m k l i j) x y
  simp only [Val2, PP_eq, DD1, zero_mul, sum_const_zero]; /-> ⊢ 0 ≤ ∑ a, ∑ b, DD2 P ψ (fun i j k l => m k l i j) a b - ∑ a, DD2 P ψ (fun i j k l => m k l i j) a a + 0 + 0 -/ linarith
variable {ψ}
theorem Val2.add {m m' u u' c c'} (h : Val2 P ψ m u c) (k : Val2 P ψ m' u' c') : Val2 P ψ (fun i j k l => m i j k l + m' i j k l) (fun j l => u j l + u' j l) (c + c') := by
  simp only [Val2, PP, DD2, DD1, S4, add_mul, sum_add_distrib] at *; linarith
theorem Val2.sum (N : ℕ) {m : ℕ → T4} {u : ℕ → ℕ → ℕ → ℝ} {c : ℕ → ℝ} (h : ∀ r, Val2 P ψ (m r) (u r) (c r)) : Val2 P ψ (fun i j k l => ∑ r ∈ range N, m r i j k l) (fun j l => ∑ r ∈ range N, u r j l) (∑ r ∈ range N, c r) := by
  induction N with
  --> ⊢ Val2 P ψ (fun i j k l => ∑ r ∈ range 0, m r i j k l) (fun j l => ∑ r ∈ range 0, u r j l) (∑ r ∈ range 0, c r)
  | zero => simp [Val2, PP, DD2, DD1, S4]
  --> k : ℕ
  --> ih : Val2 P ψ (fun i j k_1 l => ∑ r ∈ range k, m r i j k_1 l) (fun j l => ∑ r ∈ range k, u r j l) (∑ r ∈ range k, c r)
  --> ⊢ Val2 P ψ (fun i j k_1 l => ∑ r ∈ range (k + 1), m r i j k_1 l) (fun j l => ∑ r ∈ range (k + 1), u r j l) (∑ r ∈ range (k + 1), c r)
  | succ k ih => simp only [sum_range_succ]; /-> ⊢ Val2 P ψ (fun i j k_1 l => ∑ r ∈ range k, m r i j k_1 l + m k i j k_1 l) (fun j l => ∑ r ∈ range k, u r j l + u k j l) (∑ r ∈ range k, c r + c k) -/ exact ih.add (h k)
theorem Val2.congr {m m' u u' c c'} (h : Val2 P ψ m u c) (a : ∀ i < M, ∀ j < M, ∀ k < M, ∀ l < M, m i j k l = m' i j k l) (b : ∀ j < M, ∀ l < M, u j l = u' j l) (d : c ≤ c') : Val2 P ψ m' u' c' := by
  have x : DD2 P ψ m = DD2 P ψ m' := by funext _ _; /-> x✝¹ x✝ : Fin n  ⊢ DD2 P ψ m x✝¹ x✝ = DD2 P ψ m' x✝¹ x✝ -/ exact rcongr fun i p => rcongr fun j q => rcongr fun k r => rcongr fun l s => by simp only [a i p j q k r l s]
  have y : DD1 P ψ u = DD1 P ψ u' := by funext _; /-> x✝ : Fin n  ⊢ DD1 P ψ u x✝ = DD1 P ψ u' x✝ -/ exact rcongr fun i p => rcongr fun j q => by rw [b i p j q]
  unfold Val2 at *; rw [← x, ← y]; /-> h : 0 ≤ PP (DD2 P ψ m) + ∑ a, DD1 P ψ u a + c  ⊢ 0 ≤ PP (DD2 P ψ m) + ∑ a, DD1 P ψ u a + c' -/ linarith
variable [FF0]
theorem sos {ψ : Fn (Cf 12)} (h : SubO P) (A : Anti ψ) (N : ip ψ ψ = 1) : Val2 P ψ (fun i j k l => XS i j k l - XwX i j k l / 2) (fun j l => -U j l) L2 := by
  obtain ⟨B, -, l2, p1, p2⟩ := f_two
  --> B : ∀ i < M, ∀ j < M, blk i j < 4;  l2 : ∑ b ∈ range 4, ∑ r ∈ range (rk b), Gc b r ^ 2 ≤ L2
  --> p1 : psd M fun j l => -UU j l - U j l
  --> p2 : psd (M * M) fun I J => rem (J / M) (J % M) (I / M) (I % M) + rem (J % M) (J / M) (I % M) (I / M)
  obtain ⟨C, hC⟩ : ∃ C : ℕ → T4, ∀ s b r p q, C s b r p q = if blk p q = b then GF s p q r else 0 := ⟨_, fun _ _ _ _ _ => rfl⟩
  have one : ∀ s (f : ℕ → ℕ → ℝ), ∀ i < M, ∀ j < M, ∑ b ∈ range 4, ∑ r ∈ range (rk b), C s b r i j * f b r = ∑ r ∈ range (rk (blk i j)), GF s i j r * f (blk i j) r := fun s f i p j q => by
    --> s : ℕ;  f : ℕ → ℕ → ℝ;  i : ℕ;  p : i < M;  j : ℕ;  q : j < M
    --> ⊢ ∑ b ∈ range 4, ∑ r ∈ range (rk b), C s b r i j * f b r = ∑ r ∈ range (rk (blk i j)), GF s i j r * f (blk i j) r
    simp only [hC, ite_mul, zero_mul, sum_ite_irrel, sum_const_zero, sum_ite_eq, mem_range, B i p j q, if_true]
  have gg : ∀ s k l, ∀ i < M, ∀ j < M, ∑ b ∈ range 4, ∑ r ∈ range (rk b), C s b r i j * C s b r k l = GG s i j k l := fun s k l i p j q => by
    --> s k l i : ℕ;  p : i < M;  j : ℕ;  q : j < M
    --> ⊢ ∑ b ∈ range 4, ∑ r ∈ range (rk b), C s b r i j * C s b r k l = GG s i j k l
    rw [one s _ i p j q]; simp only [hC, GG, eq_comm (a := blk k l)]; /-> ⊢ (∑ x ∈ range (rk (blk i j)), GF s i j x * if blk i j = blk k l then GF s k l x else 0) = if blk i j = blk k l then ∑ r ∈ range (rk (blk i j)), GF s i j r * GF s k l r else 0 -/ split_ifs <;> simp
  have g2 : ∀ s l, ∀ j < M, ∑ b ∈ range 4, ∑ r ∈ range (rk b), ∑ i ∈ range M, C s b r i j * C s b r i l = ∑ i ∈ range M, GG s i j i l := fun s l j q => by
    --> s l j : ℕ;  q : j < M
    --> ⊢ ∑ b ∈ range 4, ∑ r ∈ range (rk b), ∑ i ∈ range M, C s b r i j * C s b r i l = ∑ i ∈ range M, GG s i j i l
    rw [sum_congr rfl fun j _ => sum_comm, sum_comm]; /-> ⊢ ∑ y ∈ range M, ∑ x ∈ range 4, ∑ x_1 ∈ range (rk x), C s x x_1 y j * C s x x_1 y l = ∑ i ∈ range M, GG s i j i l -/ exact rcongr fun i p => gg _ _ _ i p j q
  refine (((((Val2.sum 4 fun b => Val2.sum (rk b) fun r => Gs_ok ψ h N (C 0 b r) (Gc b r)).add (Val2.sum 4 fun b => Val2.sum (rk b) fun r => Gt_ok ψ h A (C 1 b r))).add (Val2.sum M fun r => Ct_ok ψ h (RF r))).add (DD1_nn ψ p1)).add (DD2_nn ψ p2)).congr (fun i p j q k r l s => ?_) (fun j q l s => ?_) (by simpa using l2)
  --> i : ℕ;  p : i < M;  j : ℕ;  q : j < M;  k : ℕ;  r : k < M;  l : ℕ;  s : l < M
  --> ⊢ (∑ r ∈ range 4, ∑ r_1 ∈ range (rk r), C 0 r r_1 k i * C 0 r r_1 j l + ∑ r ∈ range 4, ∑ r_1 ∈ range (rk r), (-(C 1 r r_1 k i * C 1 r r_1 j l) - 2 * (C 1 r r_1 l i * C 1 r r_1 j k)) + ∑ r ∈ range M, -if i = k then RF r j * RF r l else 0) + 0 + rem k l i j = XS i j k l - XwX i j k l / 2
  · simp only [sum_sub_distrib, sum_neg_distrib, ← mul_sum _ _ (2 : ℝ), gg _ _ _ k r i p, gg _ _ _ l s i p, rem, RR, sum_ite_irrel, sum_const_zero]; /-> ⊢ (GG 0 k i j l + (-GG 1 k i j l - 2 * GG 1 l i j k) + -if i = k then ∑ x ∈ range M, RF x j * RF x l else 0) + 0 + (XS i j k l - XwX i j k l / 2 - (GG 0 k i j l - GG 1 k i j l - 2 * GG 1 l i j k - if i = k then ∑ x ∈ range M, RF x j * RF x l else 0)) = XS i j k l - XwX i j k l / 2 -/ ring
  --> j : ℕ;  q : j < M;  l : ℕ;  s : l < M
  --> ⊢ ∑ r ∈ range 4, ∑ r_1 ∈ range (rk r), (∑ i ∈ range M, C 0 r r_1 i j * C 0 r r_1 i l - 2 * (Gc r r_1 * C 0 r r_1 j l)) + ∑ r ∈ range 4, ∑ r_1 ∈ range (rk r), 3 * ∑ i ∈ range M, C 1 r r_1 i j * C 1 r r_1 i l + ∑ r ∈ range M, 11 * (RF r j * RF r l) + (-UU j l - U j l) + 0 = -U j l
  · simp only [sum_sub_distrib, sum_add_distrib, ← mul_sum _ _ (2 : ℝ), ← mul_sum _ _ (3 : ℝ), ← mul_sum _ _ (11 : ℝ), g2 _ _ j q, mul_comm (Gc _ _), one _ _ j q l s, UU, RR]; /-> ⊢ ∑ i ∈ range M, GG 0 i j i l - 2 * ∑ r ∈ range (rk (blk j l)), GF 0 j l r * Gc (blk j l) r + 3 * ∑ i ∈ range M, GG 1 i j i l + 11 * ∑ i ∈ range M, RF i j * RF i l + (-(∑ i ∈ range M, GG 0 i j i l + 3 * ∑ i ∈ range M, GG 1 i j i l - 2 * ∑ r ∈ range (rk (blk j l)), GF 0 j l r * Gc (blk j l) r + 11 * ∑ i ∈ range M, RF i j * RF i l) - U j l) + 0 = -U j l -/ ring
theorem bazley (ψ : Fn (Cf n)) (ne : a ≠ b) (K : BF (Space × Space)) (W : BF (Cf n)) (pos : ∀ p, 0 < K p) (hW : ∀ X, W X = 1 / K (X a, X b))
    (e : ∀ a < M, ∀ b < M, ∀ c < M, ∀ d < M, KF K (pm (P a) (P b)) (pm (P c) (P d)) = tA4 b c d a) : DD2 P ψ (fun i j k l => XS i j k l - XwX i j k l / 2) a b ≤ ip (ml W ψ) ψ / 2 := by
  have B := fun i p j q => f_two.2.1 _ (f_two.1 i p j q)
  --> B : ∀ i < M, ∀ j < M, ∀ r < bn (blk i j), b1 (blk i j) r < M ∧ b2 (blk i j) r < M
  let y := fun k l => lc (bn (blk k l)) (XX k l) fun r => Eo a (P (b1 (blk k l) r)) (P k) (Eo b (P (b2 (blk k l) r)) (P l) ψ)
  obtain ⟨Y, hY⟩ : ∃ Y, Y = ∑ k ∈ range M, ∑ l ∈ range M, y k l := ⟨_, rfl⟩
  have h1 : ip Y ψ = DD2 P ψ XS a b := by
    rw [DD2, S4t, hY]; simp only [LinearMap.map_sum₂]; refine rcongr fun k p => rcongr fun l q => ?_
    --> k : ℕ;  p : k < M;  l : ℕ;  q : l < M
    --> ⊢ (ip (y k l)) ψ = ∑ k_1 ∈ range M, ∑ l_1 ∈ range M, (fun i j k l => XS k l i j * dd2 P ψ a b k l i j) k l k_1 l_1
    simp only [y, lc_l, XS, sum_mul]; rw [sum_congr rfl fun j _ => sum_comm, sum_comm]; refine rcongr fun r s => ?_
    --> r : ℕ;  s : r < bn (blk k l)
    --> ⊢ XX k l r * (ip (Eo a (P (b1 (blk k l) r)) (P k) (Eo b (P (b2 (blk k l) r)) (P l) ψ))) ψ = ∑ x ∈ range M, ∑ x_1 ∈ range M, (if b1 (blk k l) r = x ∧ b2 (blk k l) r = x_1 then XX k l r else 0) * dd2 P ψ a b x x_1 k l
    simp [ite_and, B k p l q r s, dd2]
  have h2 : ip (ml (lf2 a b K) Y) Y = DD2 P ψ XwX a b := by
    simp only [hY, map_sum, LinearMap.sum_apply]; refine rcongr fun i p => rcongr fun j q => rcongr fun k r => rcongr fun l s => ?_
    --> i : ℕ;  p : i < M;  j : ℕ;  q : j < M;  k : ℕ;  r : k < M;  l : ℕ;  s : l < M
    --> ⊢ (ip ((ml (lf2 a b K)) (y k l))) (y i j) = (fun i j k l => XwX i j k l * dd2 P ψ a b i j k l) i j k l
    simp only [y]; rw [lc_r, lc_map, XwX, sum_mul]; refine rcongr fun t u => ?_
    --> t : ℕ;  u : t < bn (blk i j)
    --> ⊢ XX i j t * (ip (lc (bn (blk k l)) (XX k l) fun i => (ml (lf2 a b K)) (Eo a (P (b1 (blk k l) i)) (P k) (Eo b (P (b2 (blk k l) i)) (P l) ψ)))) (Eo a (P (b1 (blk i j) t)) (P i) (Eo b (P (b2 (blk i j) t)) (P j) ψ)) = XX i j t * wX k l (b1 (blk i j) t) (b2 (blk i j) t) * dd2 P ψ a b i j k l
    rw [lc_l, mul_assoc, wX, sum_mul]; congr 1; refine rcongr fun v w => ?_
    --> v : ℕ;  w : v < bn (blk k l)
    --> ⊢ XX k l v * (ip ((ml (lf2 a b K)) (Eo a (P (b1 (blk k l) v)) (P k) (Eo b (P (b2 (blk k l) v)) (P l) ψ)))) … = XX k l v * tA4 (b1 (blk i j) t) (b2 (blk i j) t) (b2 (blk k l) v) (b1 (blk k l) v) * dd2 P ψ a b i j k l
    rw [EE_ker ne, e _ (B k r l s v w).1 _ (B i p j q t u).1 _ (B i p j q t u).2 _ (B k r l s v w).2, dd2]; /-> ⊢ XX k l v * (… * (ip (Eo a (P i) (P k) (Eo b (P j) (P l) ψ))) ψ) = XX k l v * tA4 (b1 (blk i j) t) (b2 (blk i j) t) (b2 (blk k l) v) (b1 (blk k l) v) * (ip (Eo a (P i) (P k) (Eo b (P j) (P l) ψ))) ψ -/ ring
  have := In_mono ((2 : ℝ) • pm Y ψ) (pm (ml (lf2 a b K) Y) Y + pm (ml W ψ) ψ) fun X => by
    --> X : Cf n  ⊢ (2 • pm Y ψ) X ≤ (pm ((ml (lf2 a b K)) Y) Y + pm ((ml W) ψ) ψ) X
    have p := pos (X a, X b)
    --> p : 0 < K (X a, X b)
    have : 0 ≤ (K (X a, X b) * Y X - ψ X) ^ 2 / K (X a, X b) := by positivity
    rw [← sub_nonneg]; refine this.trans_eq ?_; simp [hW]; field_simp; /-> ⊢ (K (X a, X b) * Y X - ψ X) ^ 2 = K (X a, X b) ^ 2 * Y X ^ 2 + ψ X ^ 2 - K (X a, X b) * Y X * ψ X * 2 -/ ring
  --> this : In (2 • pm Y ψ) ≤ In (pm ((ml (lf2 a b K)) Y) Y + pm ((ml W) ψ) ψ)
  simp only [map_add, map_smul, In_pm, h1, h2, smul_eq_mul, DD2, S4] at this
  --> this : 2 * ∑ x ∈ range M, ∑ x_1 ∈ range M, ∑ x_2 ∈ range M, ∑ x_3 ∈ range M, XS x x_1 x_2 x_3 * dd2 P ψ a b x x_1 x_2 x_3 ≤ ∑ x ∈ range M, ∑ x_1 ∈ range M, ∑ x_2 ∈ range M, ∑ x_3 ∈ range M, XwX x x_1 x_2 x_3 * dd2 P ψ a b x x_1 x_2 x_3 + (ip ((ml W) ψ)) ψ
  simp only [DD2, S4, sub_mul, sum_sub_distrib, div_mul_eq_mul_div, ← sum_div]; /-> ⊢ ∑ x ∈ range M, ∑ x_1 ∈ range M, ∑ x_2 ∈ range M, ∑ x_3 ∈ range M, XS x x_1 x_2 x_3 * dd2 P ψ a b x x_1 x_2 x_3 - (∑ i ∈ range M, ∑ i_1 ∈ range M, ∑ i_2 ∈ range M, ∑ i_3 ∈ range M, XwX i i_1 i_2 i_3 * dd2 P ψ a b i i_1 i_2 i_3) / 2 ≤ (ip ((ml W) ψ)) ψ / 2 -/ linarith

end Numerics
end
noncomputable section namespace Numerics set_option autoImplicit false set_option maxHeartbeats 800000 set_option maxRecDepth 10000 open MeasureTheory Finset Filter Topology open Real (exp) open scoped Real 
variable [FF0]
theorem pm_lcl {α} [MeasureSpace α] (n c) (e : ℕ → Fn α) (g) : pm (lc n c e) g = lc n c fun i => pm (e i) g := by ext x; /-> x : α  ⊢ (pm (lc n c e) g) x = (lc n c fun i => pm (e i) g) x -/ simp [lc, sum_mul, mul_assoc]
theorem pm_cm {α} [MeasureSpace α] (f g : Fn α) : pm f g = pm g f := by ext x; /-> x : α  ⊢ (pm f g) x = (pm g f) x -/ simp [mul_comm]
theorem pm_lcr {α} [MeasureSpace α] (n c) (e : ℕ → Fn α) (g) : pm g (lc n c e) = lc n c fun i => pm g (e i) := by simp only [pm_cm g, pm_lcl]
theorem tka_nn (k) : 0 ≤ tka k := by unfold tka; /-> ⊢ 0 ≤ if k < wn then wa k else 0 -/ split_ifs <;> simp [wa_nn, ra_nn]
def tKf : BF (Space × Space) := ∑ k ∈ range (wn + 1), tkw k • gk Space (tka k)
def tppf (u : ℕ) : Fn ℝ := pm (lob 0 (tua u) 0) (lob 0 (tub u) 0)
theorem tpp_eq (u) : tppf u = ∑ a ∈ range (nl (tua u)), lc (nl (tub u)) (tPM u a) fun b => nd 0 (tPV u) (tPZ u a b) := by
  rw [tppf, lob, pm_lcl]; simp only [lob, pm_lcr, pm_nd (LV_pos _) (LV_pos _)]; /-> ⊢ (lc (nl (tua u)) (LM (tua u)) fun i => lc (nl (tub u)) (LM (tub u)) fun i_1 => NN (LV (tua u) + LV (tub u)) (LZ (tua u) i + 0 - (LZ (tub u) i_1 + 0)) • nd 0 (pv (LV (tua u)) (LV (tub u))) (pz (LV (tua u)) (LZ (tua u) i + 0) (LV (tub u)) (LZ (tub u) i_1 + 0))) = … -/ simp only [lc, smul_sum, smul_smul, tPM, tPV, tPZ, mul_assoc]
theorem tE2_eq {u v} (h : tuc u = tuc v) (hv : v ≤ u) (k) : KF (gk ℝ (tka k)) (tppf u) (tppf v) = tE2 u v k := by
  have p : ∀ u, 0 < tPV u := fun u => pv_pos (LV_pos _) (LV_pos _)
  rw [tE2, if_pos h, if_pos hv, tE0, tpp_eq u, map_sum, LinearMap.sum_apply, sum_div]; sc1; rw [lc_l, sum_div]; sc1
  --> x✝² : x✝³ ∈ range (nl (tua u));  x✝ : x✝¹ ∈ range (nl (tub u))
  --> ⊢ tPM u x✝³ x✝¹ * ((KF (gk ℝ (tka k))) (nd 0 (tPV u) (tPZ u x✝³ x✝¹))) (tppf v) = (tPM u x✝³ x✝¹ * ∑ c ∈ range (nl (tua v)), ∑ d ∈ range (nl (tub v)), tPM v c d * rexp (-tka k / (1 + tka k * (tPV u + tPV v)) * (tPZ u x✝³ x✝¹ - tPZ v c d) ^ 2)) / √(1 + tka k * (tPV u + tPV v))
  rw [mul_div_assoc, tpp_eq, map_sum]; /-> ⊢ tPM u x✝³ x✝¹ * ∑ x ∈ range (nl (tua v)), … (lc (nl (tub v)) (tPM v x) fun b => nd 0 (tPV v) (tPZ v x b)) = tPM u x✝³ x✝¹ * ((∑ c ∈ range (nl (tua v)), …) / √(1 + tka k * (tPV u + tPV v))) -/ simp only [lc_r, KF_nd (p _) (p _) (tka_nn k), sum_div, mul_div_assoc]
theorem tE1_eq {u v} (h : tuc u = tuc v) (k) : KF (gk ℝ (tka k)) (tppf u) (tppf v) = tE1 u v k := by
  by_cases c : v ≤ u
  --> c : v ≤ u
  · rw [tE1, if_pos c]; /-> ⊢ ((KF (gk ℝ (tka k))) (tppf u)) (tppf v) = tE2 u v k -/ exact tE2_eq h c k
  --> c : ¬v ≤ u
  · rw [tE1, if_neg c, ← tE2_eq h.symm (by omega) k]
    --> ⊢ ((KF (gk ℝ (tka k))) (tppf u)) (tppf v) = ((KF (gk ℝ (tka k))) (tppf v)) (tppf u)
    exact KF_comm _ (fun x y => by rw [gk1_ap (tka_nn k), gk1_ap (tka_nn k)]; congr 1; ring) _ _
theorem tE3_eq {i j k l} (hi : i < tn) (hj : j < tn) (hk : k < tn) (hl : l < tn) : KF tKf (pm (bv (i) 0) (bv (j) 0)) (pm (bv (k) 0) (bv (l) 0)) = tE3 (tpi i j) (tpi k l) := by
  have A : ∀ i < tn, ∀ j < tn, pm (bv (i) 0) (bv (j) 0) = t3 (tppf (tui (tpi i j) 0)) (tppf (tui (tpi i j) 1)) (tppf (tui (tpi i j) 2)) := fun i hi j hj => by
    --> hi✝ : i✝ < tn;  hj✝ : j✝ < tn
    --> ⊢ pm (bv i 0) (bv j 0) = t3 (tppf (tui (tpi i j) 0)) (tppf (tui (tpi i j) 1)) (tppf (tui (tpi i j) 2))
    have B : ∀ d < 3, tppf (tui (tpi i j) d) = pm (lob 0 (F (i) d) 0) (lob 0 (F (j) d) 0) := fun d hd => by
      --> d : ℕ;  hd : d < 3  ⊢ tppf (tui (tpi i j) d) = pm (lob 0 (F i d) 0) (lob 0 (F j d) 0)
      obtain ⟨a, b⟩ | ⟨a, b⟩ := (f_tpair.2 i hi j hj d hd).1
      --> a : tua (tui (tpi i j) d) = F i d;  b : tub (tui (tpi i j) d) = F j d
      · rw [tppf, a, b]
      --> a : tua (tui (tpi i j) d) = F j d;  b : tub (tui (tpi i j) d) = F i d
      · rw [tppf, a, b, pm_cm]
    ext x; simp [B, bv, t3_ap]; /-> x : Space  ⊢ (lob 0 (F i 0) 0) (x.ofLp 0) * (lob 0 (F i 1) 0) (x.ofLp 1) * (lob 0 (F i 2) 0) (x.ofLp 2) * ((lob 0 (F j 0) 0) (x.ofLp 0) * (lob 0 (F j 1) 0) (x.ofLp 1) * (lob 0 (F j 2) 0) (x.ofLp 2)) = (lob 0 (F i 0) 0) (x.ofLp 0) * (lob 0 (F j 0) 0) (x.ofLp 0) * ((lob 0 (F i 1) 0) (x.ofLp 1) * (lob 0 (F j 1) 0) (x.ofLp 1)) * ((lob 0 (F i 2) 0) (x.ofLp 2) * (lob 0 (F j 2) 0) (x.ofLp 2)) -/ ring
  have B := fun d hd => tE1_eq ((f_tpair.2 i hi j hj d hd).2.trans (f_tpair.2 k hk l hl d hd).2.symm)
  --> B : ∀ d < 3, ∀ (k_1 : ℕ), ((KF (gk ℝ (tka k_1))) (tppf (tui (tpi i j) d))) (tppf (tui (tpi k l) d)) = tE1 (tui (tpi i j) d) (tui (tpi k l) d) k_1
  rw [A i hi j hj, A k hk l hl, KF_In, tKf, map_sum, LinearMap.sum_apply, map_sum, tE3]; sc1
  --> x✝ : x✝¹ ∈ range (wn + 1)
  --> ⊢ In ((ml (tkw x✝¹ • gk Space (tka x✝¹))) (tp (t3 (tppf (tui (tpi i j) 0)) (tppf (tui (tpi i j) 1)) (tppf (tui (tpi i j) 2))) (t3 (tppf (tui (tpi k l) 0)) (tppf (tui (tpi k l) 1)) (tppf (tui (tpi k l) 2))))) = tkw x✝¹ * (tE1 (tui (tpi i j) 0) (tui (tpi k l) 0) x✝¹ * tE1 (tui (tpi i j) 1) (tui (tpi k l) 1) x✝¹ * tE1 (tui (tpi i j) 2) (tui (tpi k l) 2) x✝¹)
  rw [map_smul, LinearMap.smul_apply, map_smul, ← KF_In, KF_t3 (tka_nn _), B 0 (by omega), B 1 (by omega), B 2 (by omega), smul_eq_mul]
def tOr (a : ℕ) : Fn Space := lc (Pn a) (PC a) fun r => bv (Numerics.Pi a r) 0
theorem tA4_eq (a) (ha : a < M) (b) (hb : b < M) (c) (hc : c < M) (d) (hd : d < M) : KF tKf (pm (tOr a) (tOr b)) (pm (tOr c) (tOr d)) = tA4 b c d a := by
  have h := f_tpair.1
  --> h : ∀ a < M, ∀ r < Pn a, Pi a r < tn
  have L : ∀ a g, pm (tOr a) g = _ := fun a g => pm_lcl _ _ _ g
  --> L : ∀ (a : ℕ) (g : Fn Space), pm (tOr a) g = lc (Pn a) (PC a) fun i => pm (bv (Pi a i) 0) g
  have R : ∀ a g, pm g (tOr a) = _ := fun a g => pm_lcr _ _ _ g
  --> R : ∀ (a : ℕ) (g : Fn Space), pm g (tOr a) = lc (Pn a) (PC a) fun i => pm g (bv (Pi a i) 0)
  rw [L a, lc_l, tA4]; refine rcongr fun i hi => ?_; congr 1
  --> i : ℕ;  hi : i < Pn a
  --> ⊢ ((KF tKf) (pm (bv (Pi a i) 0) (tOr b))) (pm (tOr c) (tOr d)) = tA3 (Pi a i) c d b
  rw [R b, lc_l, tA3]; refine rcongr fun j hj => ?_; congr 1
  --> j : ℕ;  hj : j < Pn b
  --> ⊢ ((KF tKf) (pm (bv (Pi a i) 0) (bv (Pi b j) 0))) (pm (tOr c) (tOr d)) = tA2 (tpi (Pi a i) (Pi b j)) c d
  rw [L c, lc_r, tA2]; refine rcongr fun k hk => ?_; congr 1
  --> k : ℕ;  hk : k < Pn c  ⊢ … (pm (bv (Pi c k) 0) (tOr d)) = tA1 (tpi (Pi a i) (Pi b j)) (Pi c k) d
  rw [R d, lc_r, tA1]; refine rcongr fun l hl => ?_
  --> l : ℕ;  hl : l < Pn d
  --> ⊢ PC d l * … (pm (bv (Pi c k) 0) (bv (Pi d l) 0)) = PC d l * tE3 (tpi (Pi a i) (Pi b j)) (tpi (Pi c k) (Pi d l))
  rw [tE3_eq (h a ha i hi) (h b hb j hj) (h c hc k hk) (h d hd l hl)]
theorem eka_nn (k) : 0 ≤ eka k := by unfold eka; /-> ⊢ 0 ≤ if k < rn 6 then ra 6 k else 0 -/ split_ifs <;> simp [wa_nn, ra_nn]
def eKf : BF (Space × Space) := ∑ k ∈ range (eK + 1), ekw k • gk Space (eka k)
def eppf (u : ℕ) : Fn ℝ := pm (lob 0 (eua u) 0) (lob 0 (eub u) 0)
theorem epp_eq (u) : eppf u = ∑ a ∈ range (nl (eua u)), lc (nl (eub u)) (ePM u a) fun b => nd 0 (ePV u) (ePZ u a b) := by
  rw [eppf, lob, pm_lcl]; simp only [lob, pm_lcr, pm_nd (LV_pos _) (LV_pos _)]; /-> ⊢ (lc (nl (eua u)) (LM (eua u)) fun i => lc (nl (eub u)) (LM (eub u)) fun i_1 => NN (LV (eua u) + LV (eub u)) (LZ (eua u) i + 0 - (LZ (eub u) i_1 + 0)) • nd 0 (pv (LV (eua u)) (LV (eub u))) (pz (LV (eua u)) (LZ (eua u) i + 0) (LV (eub u)) (LZ (eub u) i_1 + 0))) = … -/ simp only [lc, smul_sum, smul_smul, ePM, ePV, ePZ, mul_assoc]
theorem eE2_eq {u v} (h : euc u = euc v) (hv : v ≤ u) (k) : KF (gk ℝ (eka k)) (eppf u) (eppf v) = eE2 u v k := by
  have p : ∀ u, 0 < ePV u := fun u => pv_pos (LV_pos _) (LV_pos _)
  rw [eE2, if_pos h, if_pos hv, eE0, epp_eq u, map_sum, LinearMap.sum_apply, sum_div]; sc1; rw [lc_l, sum_div]; sc1
  --> x✝² : x✝³ ∈ range (nl (eua u));  x✝ : x✝¹ ∈ range (nl (eub u))
  --> ⊢ ePM u x✝³ x✝¹ * ((KF (gk ℝ (eka k))) (nd 0 (ePV u) (ePZ u x✝³ x✝¹))) (eppf v) = (ePM u x✝³ x✝¹ * ∑ c ∈ range (nl (eua v)), ∑ d ∈ range (nl (eub v)), ePM v c d * rexp (-eka k / (1 + eka k * (ePV u + ePV v)) * (ePZ u x✝³ x✝¹ - ePZ v c d) ^ 2)) / √(1 + eka k * (ePV u + ePV v))
  rw [mul_div_assoc, epp_eq, map_sum]; /-> ⊢ ePM u x✝³ x✝¹ * ∑ x ∈ range (nl (eua v)), … (lc (nl (eub v)) (ePM v x) fun b => nd 0 (ePV v) (ePZ v x b)) = ePM u x✝³ x✝¹ * ((∑ c ∈ range (nl (eua v)), …) / √(1 + eka k * (ePV u + ePV v))) -/ simp only [lc_r, KF_nd (p _) (p _) (eka_nn k), sum_div, mul_div_assoc]
theorem eE1_eq {u v} (h : euc u = euc v) (k) : KF (gk ℝ (eka k)) (eppf u) (eppf v) = eE1 u v k := by
  by_cases c : v ≤ u
  --> c : v ≤ u
  · rw [eE1, if_pos c]; /-> ⊢ ((KF (gk ℝ (eka k))) (eppf u)) (eppf v) = eE2 u v k -/ exact eE2_eq h c k
  --> c : ¬v ≤ u
  · rw [eE1, if_neg c, ← eE2_eq h.symm (by omega) k]
    --> ⊢ ((KF (gk ℝ (eka k))) (eppf u)) (eppf v) = ((KF (gk ℝ (eka k))) (eppf v)) (eppf u)
    exact KF_comm _ (fun x y => by rw [gk1_ap (eka_nn k), gk1_ap (eka_nn k)]; congr 1; ring) _ _
theorem eE3_eq {i j k l} (hi : i < en) (hj : j < en) (hk : k < en) (hl : l < en) : KF eKf (pm (bv (eo + i) 0) (bv (eo + j) 0)) (pm (bv (eo + k) 0) (bv (eo + l) 0)) = eE3 (epi i j) (epi k l) := by
  have A : ∀ i < en, ∀ j < en, pm (bv (eo + i) 0) (bv (eo + j) 0) = t3 (eppf (eui (epi i j) 0)) (eppf (eui (epi i j) 1)) (eppf (eui (epi i j) 2)) := fun i hi j hj => by
    --> hi✝ : i✝ < en;  hj✝ : j✝ < en
    --> ⊢ pm (bv (eo + i) 0) (bv (eo + j) 0) = t3 (eppf (eui (epi i j) 0)) (eppf (eui (epi i j) 1)) (eppf (eui (epi i j) 2))
    have B : ∀ d < 3, eppf (eui (epi i j) d) = pm (lob 0 (F (eo + i) d) 0) (lob 0 (F (eo + j) d) 0) := fun d hd => by
      --> d : ℕ;  hd : d < 3  ⊢ eppf (eui (epi i j) d) = pm (lob 0 (F (eo + i) d) 0) (lob 0 (F (eo + j) d) 0)
      obtain ⟨a, b⟩ | ⟨a, b⟩ := (f_epair.2 i hi j hj d hd).1
      --> a : eua (eui (epi i j) d) = F (eo + i) d;  b : eub (eui (epi i j) d) = F (eo + j) d
      · rw [eppf, a, b]
      --> a : eua (eui (epi i j) d) = F (eo + j) d;  b : eub (eui (epi i j) d) = F (eo + i) d
      · rw [eppf, a, b, pm_cm]
    ext x; simp [B, bv, t3_ap]; /-> x : Space  ⊢ (long) -/ ring
  have B := fun d hd => eE1_eq ((f_epair.2 i hi j hj d hd).2.trans (f_epair.2 k hk l hl d hd).2.symm)
  --> B : ∀ d < 3, ∀ (k_1 : ℕ), ((KF (gk ℝ (eka k_1))) (eppf (eui (epi i j) d))) (eppf (eui (epi k l) d)) = eE1 (eui (epi i j) d) (eui (epi k l) d) k_1
  rw [A i hi j hj, A k hk l hl, KF_In, eKf, map_sum, LinearMap.sum_apply, map_sum, eE3]; sc1
  --> x✝ : x✝¹ ∈ range (eK + 1)
  --> ⊢ In ((ml (ekw x✝¹ • gk Space (eka x✝¹))) (tp (t3 (eppf (eui (epi i j) 0)) (eppf (eui (epi i j) 1)) (eppf (eui (epi i j) 2))) (t3 (eppf (eui (epi k l) 0)) (eppf (eui (epi k l) 1)) (eppf (eui (epi k l) 2))))) = ekw x✝¹ * (eE1 (eui (epi i j) 0) (eui (epi k l) 0) x✝¹ * eE1 (eui (epi i j) 1) (eui (epi k l) 1) x✝¹ * eE1 (eui (epi i j) 2) (eui (epi k l) 2) x✝¹)
  rw [map_smul, LinearMap.smul_apply, map_smul, ← KF_In, KF_t3 (eka_nn _), B 0 (by omega), B 1 (by omega), B 2 (by omega), smul_eq_mul]
def eOr (a : ℕ) : Fn Space := lc en (eC a) fun r => bv (eo + r) 0
theorem eA4_eq (a) (ha : a < 12) (b) (hb : b < 12) (c) (hc : c < 12) (d) (hd : d < 12) : KF eKf (pm (eOr a) (eOr b)) (pm (eOr c) (eOr d)) = eA4 b c d a := by
  have h := f_epair.1
  --> h : ∀ a < 12, ∀ r < en, r < en
  have L : ∀ a g, pm (eOr a) g = _ := fun a g => pm_lcl _ _ _ g
  --> L : ∀ (a : ℕ) (g : Fn Space), pm (eOr a) g = lc en (eC a) fun i => pm (bv (eo + i) 0) g
  have R : ∀ a g, pm g (eOr a) = _ := fun a g => pm_lcr _ _ _ g
  --> R : ∀ (a : ℕ) (g : Fn Space), pm g (eOr a) = lc en (eC a) fun i => pm g (bv (eo + i) 0)
  rw [L a, lc_l, eA4]; refine rcongr fun i hi => ?_; congr 1
  --> i : ℕ;  hi : i < en  ⊢ ((KF eKf) (pm (bv (eo + i) 0) (eOr b))) (pm (eOr c) (eOr d)) = eA3 i c d b
  rw [R b, lc_l, eA3]; refine rcongr fun j hj => ?_; congr 1
  --> j : ℕ;  hj : j < en
  --> ⊢ ((KF eKf) (pm (bv (eo + i) 0) (bv (eo + j) 0))) (pm (eOr c) (eOr d)) = eA2 (epi i j) c d
  rw [L c, lc_r, eA2]; refine rcongr fun k hk => ?_; congr 1
  --> k : ℕ;  hk : k < en
  --> ⊢ ((KF eKf) (pm (bv (eo + i) 0) (bv (eo + j) 0))) (pm (bv (eo + k) 0) (eOr d)) = eA1 (epi i j) k d
  rw [R d, lc_r, eA1]; refine rcongr fun l hl => ?_
  --> l : ℕ;  hl : l < en
  --> ⊢ eC d l * … (pm (bv (eo + k) 0) (bv (eo + l) 0)) = eC d l * eE3 (epi i j) (epi k l)
  rw [eE3_eq (h a ha i hi) (h b hb j hj) (h c hc k hk) (h d hd l hl)]
theorem tKf_ap (p) : tKf p = wf ‖p.1 - p.2‖ := by
  simp only [tKf, BF.sum_ap, BF.smul_ap, gk_ap (tka_nn _)]; rw [sum_range_succ, wf, add_comm]; congr 1
  --> ⊢ tkw wn * rexp (-tka wn * ‖p.1 - p.2‖ ^ 2) = wc
  · simp [tkw, tka]
  --> ⊢ ∑ x ∈ range wn, tkw x * rexp (-tka x * ‖p.1 - p.2‖ ^ 2) = ∑ k ∈ range wn, ww k * rexp (-wa k * ‖p.1 - p.2‖ ^ 2)
  · exact rcongr fun i h => by simp [tkw, tka, h]
theorem eKf_ap (p) : eKf p = rG 6 ‖p.1 - p.2‖ := by
  simp only [eKf, BF.sum_ap, BF.smul_ap, gk_ap (eka_nn _), eK]; rw [sum_range_succ, rG, add_comm]; congr 1
  --> ⊢ ekw (rn 6) * rexp (-eka (rn 6) * ‖p.1 - p.2‖ ^ 2) = r0 6
  · simp [ekw, eka]
  --> ⊢ ∑ x ∈ range (rn 6), ekw x * rexp (-eka x * ‖p.1 - p.2‖ ^ 2) = ∑ k ∈ range (rn 6), rw 6 k * rexp (-ra 6 k * ‖p.1 - p.2‖ ^ 2)
  · exact rcongr fun i h => by simp [ekw, eka, h]

end Numerics
end
noncomputable section namespace Numerics set_option autoImplicit false set_option maxHeartbeats 800000 set_option maxRecDepth 10000 open MeasureTheory Finset Filter Topology open Real (exp) open scoped Real 
variable [FF0]
open Function (update)
theorem onsager (X : Cf 12) (p : Space) (k) : ∑ a, (∑ A ∈ range 3, rho A k * exp (-ka k * ‖X a - oz (RZ A)‖ ^ 2) + kq k * exp (-ka k * ‖X a - p‖ ^ 2)) ≤
    PP (fun a b => exp (-ka k * ‖X a - X b‖ ^ 2)) / 2 + (6 + kq k ^ 2 / 2 + (∑ A ∈ range 3, ∑ B ∈ range 3, rho A k * rho B k * exp (-ka k * (RZ A - RZ B) ^ 2)) / 2) + ∑ A ∈ range 3, kq k * rho A k * exp (-ka k * ‖oz (RZ A) - p‖ ^ 2) := by
  obtain ⟨φ, h⟩ := gfeat (ka_nn k)
  --> φ : Space → Fn Space;  h : ∀ (x y : Space), (ip (φ x)) (φ y) = rexp (-ka k * ‖x - y‖ ^ 2)
  have e : ∀ x y, (x - y) ^ 2 = ‖oz x - oz y‖ ^ 2 := fun x y => by rw [oz_n, sq_abs]
  have o : ∀ x, ip (φ x) (φ x) = 1 := fun x => by simp [h]
  simp only [e, ← h, PP_eq, o]
  --> ⊢ ∑ x, (∑ x_1 ∈ range 3, rho x_1 k * (ip (φ (X x))) (φ (oz (RZ x_1))) + kq k * (ip (φ (X x))) (φ p)) ≤ (∑ a, ∑ b, (ip (φ (X a))) (φ (X b)) - ∑ x, 1) / 2 + (6 + kq k ^ 2 / 2 + (∑ x ∈ range 3, ∑ x_1 ∈ range 3, rho x k * rho x_1 k * (ip (φ (oz (RZ x)))) (φ (oz (RZ x_1)))) / 2) + ∑ x ∈ range 3, kq k * rho x k * (ip (φ (oz (RZ x)))) (φ p)
  have s : ∀ g, ∑ a, ip (φ (X a)) g = ip (∑ a, φ (X a)) g := fun g => by simp
  simp only [sum_range_succ, sum_range_zero, zero_add, sum_add_distrib, ← mul_sum, ← map_sum, s]
  generalize ∑ a, φ (X a) = u
  --> u : Fn Space  ⊢ (long)
  have := ip_nn (u - (rho 0 k • φ (oz (RZ 0)) + rho 1 k • φ (oz (RZ 1)) + rho 2 k • φ (oz (RZ 2)) + kq k • φ p))
  --> this : 0 ≤ (ip (u - (rho 0 k • φ (oz (RZ 0)) + rho 1 k • φ (oz (RZ 1)) + rho 2 k • φ (oz (RZ 2)) + kq k • φ p))) (u - (rho 0 k • φ (oz (RZ 0)) + rho 1 k • φ (oz (RZ 1)) + rho 2 k • φ (oz (RZ 2)) + kq k • φ p))
  --> ⊢ (long)
  simp only [map_sub, map_add, map_smul, LinearMap.sub_apply, LinearMap.add_apply, LinearMap.smul_apply, smul_eq_mul, ip_comm (φ _) u, ip_comm (φ p) (φ (oz _)), o, sum_const, card_univ, Fintype.card_fin, nsmul_eq_mul] at this ⊢
  push_cast; linarith
def Vo (p : Space) : BF Space := ∑ A ∈ range 3, ZN A • (rKf A (oz (RZ A)) - rc A • one) + (rKf 3 p - rc 3 • one)
def Co (p : Space) : ℝ := ∑ k ∈ range 8, kw k * (6 + kq k ^ 2 / 2 + (∑ A ∈ range 3, ∑ B ∈ range 3, rho A k * rho B k * exp (-ka k * (RZ A - RZ B) ^ 2)) / 2) + ∑ A ∈ range 3, ∑ k ∈ range 8, kw k * kq k * rho A k * exp (-ka k * ‖oz (RZ A) - p‖ ^ 2) - 66 * sc 3
theorem onsager2 (X : Cf 12) (p) : ∑ a, Vo p (X a) ≤ 1 / 2 * PP (fun a b => sG 3 ‖X a - X b‖) + Co p := by
  have h := sum_le_sum (s := range 8) fun k _ => mul_le_mul_of_nonneg_left (onsager X p k) (kw_nn k)
  --> h : ∑ i ∈ range 8, kw i * ∑ a, (∑ A ∈ range 3, rho A i * rexp (-ka i * ‖X a - oz (RZ A)‖ ^ 2) + kq i * rexp (-ka i * ‖X a - p‖ ^ 2)) ≤ ∑ i ∈ range 8, kw i * ((PP fun a b => rexp (-ka i * ‖X a - X b‖ ^ 2)) / 2 + (6 + kq i ^ 2 / 2 + (∑ A ∈ range 3, ∑ B ∈ range 3, rho A i * rho B i * rexp (-ka i * (RZ A - RZ B) ^ 2)) / 2) + ∑ A ∈ range 3, kq i * rho A i * rexp (-ka i * ‖oz (RZ A) - p‖ ^ 2))
  have e : ∀ x, Vo p x = ∑ k ∈ range 8, kw k * (∑ A ∈ range 3, rho A k * exp (-ka k * ‖x - oz (RZ A)‖ ^ 2) + kq k * exp (-ka k * ‖x - p‖ ^ 2)) := fun x => by
    --> x : Space
    --> ⊢ (Vo p) x = ∑ k ∈ range 8, kw k * (∑ A ∈ range 3, rho A k * rexp (-ka k * ‖x - oz (RZ A)‖ ^ 2) + kq k * rexp (-ka k * ‖x - p‖ ^ 2))
    simp only [Vo, BF.add_ap, BF.sum_ap, BF.smul_ap, BF.sub_ap, one_ap, rKf_ap, rKK, mul_one, add_sub_cancel_left]
    --> ⊢ ∑ i ∈ range 3, ZN i * ∑ k ∈ range 8, rK i k * rexp (-ka k * ‖x - oz (RZ i)‖ ^ 2) + ∑ k ∈ range 8, rK 3 k * rexp (-ka k * ‖x - p‖ ^ 2) = …
    simp only [mul_add, sum_add_distrib, mul_sum]; congr 1
    --> ⊢ ∑ x_1 ∈ range 3, ∑ i ∈ range 8, ZN x_1 * (rK x_1 i * rexp (-ka i * ‖x - oz (RZ x_1)‖ ^ 2)) = ∑ x_1 ∈ range 8, ∑ i ∈ range 3, kw x_1 * (rho i x_1 * rexp (-ka x_1 * ‖x - oz (RZ i)‖ ^ 2))
    · rw [sum_comm]; sc1; refine rcongr fun A h => ?_; have := ZN_pos A; rw [rK, if_pos h]; /-> x✝¹ : ℕ;  x✝ : x✝¹ ∈ range 8;  A : ℕ;  h : A < 3;  this : 0 < ZN A  ⊢ ZN A * (kw x✝¹ * rho A x✝¹ / ZN A * rexp (-ka x✝¹ * ‖x - oz (RZ A)‖ ^ 2)) = kw x✝¹ * (rho A x✝¹ * rexp (-ka x✝¹ * ‖x - oz (RZ A)‖ ^ 2)) -/ field_simp
    --> ⊢ … = ∑ x_1 ∈ range 8, kw x_1 * (kq x_1 * rexp (-ka x_1 * ‖x - p‖ ^ 2))
    · simp [rK, mul_assoc]
  have f : PP (fun a b => sG 3 ‖X a - X b‖) = 132 * sc 3 + ∑ k ∈ range 8, kw k * PP fun a b => exp (-ka k * ‖X a - X b‖ ^ 2) := by
    simp only [PP, sG, sum_add_distrib, mul_sum]; congr 1
    --> ⊢ ∑ x, ∑ x ∈ univ.erase x, sc 3 = 132 * sc 3
    · simp; /-> ⊢ 12 * (11 * sc 3) = 132 * sc 3 -/ ring
    --> ⊢ (∑ x, ∑ x_1 ∈ univ.erase x, if 3 = 4 then ∑ k ∈ range un, uw k * rexp (-ua k * ‖X x - X x_1‖ ^ 2) else ∑ x_2 ∈ range 8, (if True then kw x_2 else kw x_2 * kq x_2 * rho 3 x_2 / ZN 3) * rexp (-ka x_2 * ‖X x - X x_1‖ ^ 2)) = ∑ x ∈ range 8, ∑ x_1, ∑ i ∈ univ.erase x_1, kw x * rexp (-ka x * ‖X x_1 - X i‖ ^ 2)
    · rw [sum_comm (s := range 8)]; sc1; rw [sum_comm (s := range 8)]; sc1; /-> x✝³ : Fin 12;  x✝² : x✝³ ∈ univ;  x✝¹ : Fin 12;  x✝ : x✝¹ ∈ univ.erase x✝³  ⊢ (if 3 = 4 then ∑ k ∈ range un, uw k * rexp (-ua k * ‖X x✝³ - X x✝¹‖ ^ 2) else ∑ x ∈ range 8, (if True then kw x else kw x * kq x * rho 3 x / ZN 3) * rexp (-ka x * ‖X x✝³ - X x✝¹‖ ^ 2)) = ∑ x ∈ range 8, kw x * rexp (-ka x * ‖X x✝³ - X x✝¹‖ ^ 2) -/ simp
  simp only [e]; rw [sum_comm]; simp only [← mul_sum]; refine h.trans (le_of_eq ?_)
  --> ⊢ ∑ i ∈ range 8, kw i * ((PP fun a b => rexp (-ka i * ‖X a - X b‖ ^ 2)) / 2 + (6 + kq i ^ 2 / 2 + (∑ A ∈ range 3, ∑ B ∈ range 3, rho A i * rho B i * rexp (-ka i * (RZ A - RZ B) ^ 2)) / 2) + ∑ A ∈ range 3, kq i * rho A i * rexp (-ka i * ‖oz (RZ A) - p‖ ^ 2)) = …
  rw [f, Co, sum_comm (s := range 3) (t := range 8)]; simp only [sum_range_succ, sum_range_zero]; ring
theorem gP_sp : gP = ∑ A ∈ range 3, ZN A • (rGf A (oz (RZ A)) + rc A • one) + (mu + (1 - eN) * kB) • one := by
  have a : ∀ k < rn 0, gw k • gau (ga k) (oz (gz k)) = ZN 0 • «rw» 0 k • gau (ra 0 k) (oz (RZ 0)) := fun k h => by simp [gw, ga, gz, h, smul_smul]
  have b : ∀ k < rn 1, gw (rn 0 + k) • gau (ga (rn 0 + k)) (oz (gz (rn 0 + k))) = ZN 1 • «rw» 1 k • gau (ra 1 k) (oz (RZ 1)) := fun k h => by simp [gw, ga, gz, h, smul_smul]
  have c : ∀ k < rn 2, gw (rn 0 + rn 1 + k) • gau (ga (rn 0 + rn 1 + k)) (oz (gz (rn 0 + rn 1 + k))) = ZN 2 • «rw» 2 k • gau (ra 2 k) (oz (RZ 2)) := fun k h => by
    --> k : ℕ;  h : k < rn 2
    --> ⊢ gw (rn 0 + rn 1 + k) • gau (ga (rn 0 + rn 1 + k)) (oz (gz (rn 0 + rn 1 + k))) = ZN 2 • rw 2 k • gau (ra 2 k) (oz (RZ 2))
    simp [gw, ga, gz, h, smul_smul, show ¬ rn 0 + rn 1 + k < rn 0 by omega]
  rw [gP, lc, gK, sum_range_succ, sum_range_add, sum_range_add, rcongr a, rcongr b, rcongr c]
  --> ⊢ ∑ i ∈ range (rn 0), ZN 0 • rw 0 i • gau (ra 0 i) (oz (RZ 0)) + ∑ i ∈ range (rn 1), ZN 1 • rw 1 i • gau (ra 1 i) (oz (RZ 1)) + ∑ i ∈ range (rn 2), ZN 2 • rw 2 i • gau (ra 2 i) (oz (RZ 2)) + gw (rn 0 + rn 1 + rn 2) • gau (ga (rn 0 + rn 1 + rn 2)) (oz (gz (rn 0 + rn 1 + rn 2))) = …
  simp only [← smul_sum, gw, ga, show ¬ rn 0 + rn 1 + rn 2 < rn 0 by omega, show ¬ rn 0 + rn 1 + rn 2 < rn 0 + rn 1 by omega, lt_irrefl, if_false, gau_0, sum_range_succ, sum_range_zero, rGf]
  module
theorem A0_le (n p f) : A0 f - Wf (vp n 3 p) f f ≤ Mf one f f + Wf (Vo p) f f + Uf f f - (mu - rc 3) * Wf one f f - (Wf (cou n p) f f + ∑ A ∈ range 3, ZN A * Wf (cou n (oz (RZ A))) f f) := by
  have z : ∀ A < 3, rb2 A = 0 := by have := f_far; /-> this : 0 < na ∧ 0 < fs ∧ (1 + fs) * re 4 ≤ thp ∧ (1 + fs) * r0 4 ≤ thp * kB ∧ rn 4 = 0 ∧ rb2 4 = 0 ∧ rn 5 = 1 ∧ ra 5 0 = rb2 5 ∧ rc 4 = rc 3 ∧ rc 5 = rc 3 ∧ (∀ A < 3, rb2 A = 0) ∧ 0 < og ∧ 0 < od ∧ od < oR ∧ 0 < oC ∧ 1 ≤ oC * (1 - rexp (-og * (oR - od) ^ 2)) ^ 4 -/ tauto
  have h := fun A (h : A < 3) => mul_le_mul_of_nonneg_left ((cou_le n A (oz (RZ A)) f).trans (vp_le (by omega) _ _ _)) (ZN_pos A).le
  --> h : ∀ A < 3, ZN A * (((Wf (cou n (oz (RZ A)))) f) f - ((Wf (rKf A (oz (RZ A)))) f) f) ≤ ZN A * (((Wf (rGf A (oz (RZ A)))) f) f + re A * ((Mf (gau (rb2 A) (oz (RZ A)))) f) f)
  have a := h 0 (by omega); have b := h 1 (by omega); have c := h 2 (by omega); rw [z _ (by omega), gau_0] at a b c
  --> a : ZN 0 * (((Wf (cou n (oz (RZ 0)))) f) f - ((Wf (rKf 0 (oz (RZ 0)))) f) f) ≤ ZN 0 * (((Wf (rGf 0 (oz (RZ 0)))) f) f + re 0 * ((Mf one) f) f)
  --> b : ZN 1 * (((Wf (cou n (oz (RZ 1)))) f) f - ((Wf (rKf 1 (oz (RZ 1)))) f) f) ≤ ZN 1 * (((Wf (rGf 1 (oz (RZ 1)))) f) f + re 1 * ((Mf one) f) f)
  --> c : ZN 2 * (((Wf (cou n (oz (RZ 2)))) f) f - ((Wf (rKf 2 (oz (RZ 2)))) f) f) ≤ ZN 2 * (((Wf (rGf 2 (oz (RZ 2)))) f) f + re 2 * ((Mf one) f) f)
  have d := cou_le n 3 p f
  --> d : ((Wf (cou n p)) f) f - ((Wf (rKf 3 p)) f) f ≤ ((Wf (vp n 3 p)) f) f
  simp only [A0, gP_sp, Vo, eN, sum_range_succ, sum_range_zero, zero_add, Wf_add, Wf_sub, Wf_smul, Bk_ap]; linarith
theorem wf_lo {x : ℝ} (hx : 0 ≤ x) : 0.0001 ≤ wf x := by
  obtain ⟨A, B, C⟩ := f_rad2 3 (by omega)
  --> A : (1e-4 ≤ if 3 = 3 then wlo (↑(0 ^ 2)) (grid (sN 3) 0 ^ 2 - ↑(0 ^ 2)) else 1000000000) ∧ (sG 3 0 + 1 / if 3 = 3 then wlo (↑(0 ^ 2)) (grid (sN 3) 0 ^ 2 - ↑(0 ^ 2)) else 1000000000) ≤ 1 / grid (sN 3) 0
  --> B : (1e-4 ≤ if 3 = 3 then wc - ∑ k ∈ range wn, |ww k| * rexp (-wa k * grid (sN 3) (sN 3) ^ 2) else 1000000000) ∧ (sG 3 (grid (sN 3) (sN 3)) + 1 / if 3 = 3 then wc - ∑ k ∈ range wn, |ww k| * rexp (-wa k * grid (sN 3) (sN 3) ^ 2) else 1000000000) ≤ 0
  --> C : ∀ i < sN 3, (1e-4 ≤ if 3 = 3 then wlo (grid (sN 3) i ^ 2) (grid (sN 3) (i + 1) ^ 2 - grid (sN 3) i ^ 2) else 1000000000) ∧ (sG 3 (grid (sN 3) i) + 1 / if 3 = 3 then wlo (grid (sN 3) i ^ 2) (grid (sN 3) (i + 1) ^ 2 - grid (sN 3) i ^ 2) else 1000000000) ≤ 1 / grid (sN 3) (i + 1)
  rcases cover (grid (sN 3)) (sN 3) x with l | l | ⟨i, hi, l, m⟩
  --> l : x ≤ grid (sN 3) 0
  · exact le_trans (by simpa using A.1) (wlo_le le_rfl hx l)
  --> l : grid (sN 3) (sN 3) ≤ x
  · refine B.1.trans ?_
    --> ⊢ (if 3 = 3 then wc - ∑ k ∈ range wn, |ww k| * rexp (-wa k * grid (sN 3) (sN 3) ^ 2) else 1000000000) ≤ wf x
    rw [if_pos rfl, wf, sub_eq_add_neg, add_le_add_iff_left, ← sum_neg_distrib]; refine sum_le_sum fun k _ => ?_
    --> k : ℕ;  x✝ : k ∈ range wn
    --> ⊢ -(|ww k| * rexp (-wa k * grid (sN 3) (sN 3) ^ 2)) ≤ ww k * rexp (-wa k * x ^ 2)
    linear_combination |ww k| * ex_an (wa_nn k) (grid_pos _ _).le l + exp (-wa k * x ^ 2) * neg_abs_le (ww k)
  --> i : ℕ;  hi : i < sN 3;  l : grid (sN 3) i ≤ x;  m : x ≤ grid (sN 3) (i + 1)
  · exact (C i hi).1.trans (wlo_le (grid_pos _ _).le l m)
theorem lower0 (ψ : St 12) (A : Anti ψ.v) (N : ip ψ.v ψ.v = 1) {p : Space} (ne : ∀ A < 3, oz (RZ A) ≠ p) (hy : p 1 = 0) (hx : 0 ≤ p 0) : -76.05001 ≤ (molecule 12 6 ((1, p) :: nuclei)).energy ψ.v := by
  have w := fun a (w : BF Space) => ψ.avW a (fun _ => w) (lf1 a w) (by simp [lf1_ap])
  --> w : ∀ (a : Fin 12) (w : BF Space), Av a (fun X => ((Wf w) (ψ.sl a X)) (ψ.sl a X)) (ψ.X ((lf1 a) w))
  have h1 : ∀ n, L1 - Scal p ≤ ∑ a, (ψ.T a + ψ.X (lf1 a (Vo p)) + DD1 Po ψ.v U a - (mu - rc 3) - (ψ.X (lf1 a (cou n p)) + ∑ A ∈ range 3, ZN A * ψ.X (lf1 a (cou n (oz (RZ A)))))) := fun n => by
    --> n : ℕ
    --> ⊢ L1 - Scal p ≤ ∑ a, (ψ.T a + ψ.X ((lf1 a) (Vo p)) + DD1 Po ψ.v U a - (mu - rc 3) - (ψ.X ((lf1 a) (cou n p)) + ∑ A ∈ range 3, ZN A * ψ.X ((lf1 a) (cou n (oz (RZ A))))))
    obtain ⟨l, c, h⟩ := onebody ne hy hx n
    --> l : List (Fn Space);  c : (List.map (fun h => (ip h) h) l).sum ≤ (Scal p - L1) / 2
    --> h : ∀ (f : V), 0 ≤ (fun f => A0 f - ((Wf (vp n 3 p)) f) f) f + (List.map (fun h => (ip h) (val f) ^ 2) l).sum
    simp only [← Fin.sum_univ_fun_getElem] at c h
    --> c : ∑ i, (ip l[↑i]) l[↑i] ≤ (Scal p - L1) / 2
    --> h : ∀ (f : V), 0 ≤ A0 f - ((Wf (vp n 3 p)) f) f + ∑ i, (ip l[↑i]) (val f) ^ 2
    have u : ∀ a, Av a (fun X => Uf (ψ.sl a X) (ψ.sl a X)) (DD1 Po ψ.v U a) := fun a =>
      (HI.sum (range M) fun j _ => HI.sum (range M) fun l _ => (ψ.avE a (Po j) (Po l)).mul (U j l)).congr fun X => by simp [Uf, fr_ap, mul_sum, mul_left_comm]
    have o : ∀ a, ψ.X (lf1 a one) = 1 := fun a => by rw [← N]; /-> a : Fin 12  ⊢ ψ.X ((lf1 a) one) = (ip ψ.v) ψ.v -/ simp [St.X, ip_def, lf1_ap]
    have k := sum_le_sum (s := univ) fun a _ => av_le (a := a) HI.zero ((((((ψ.avT a).add (w a (Vo p))).add (u a)).sub ((w a one).mul (mu - rc 3))).sub ((w a (cou n p)).add (HI.sum (range 3) fun A _ => (w a (cou n (oz (RZ A)))).mul (ZN A)))).add
      (HI.sum univ fun (i : Fin l.length) _ => ψ.avE a l[i.1] l[i.1])) fun X => by
        --> a : Fin 12;  x✝ : a ∈ univ;  X : Cf 12
        --> ⊢ 0 ≤ ((Mf one) (ψ.sl a X)) (ψ.sl a X) + ((Wf (Vo p)) (ψ.sl a X)) (ψ.sl a X) + (Uf (ψ.sl a X)) (ψ.sl a X) - (mu - rc 3) * ((Wf one) (ψ.sl a X)) (ψ.sl a X) - (((Wf (cou n p)) (ψ.sl a X)) (ψ.sl a X) + ∑ i ∈ range 3, ZN i * ((Wf (cou n (oz (RZ i)))) (ψ.sl a X)) (ψ.sl a X)) + ∑ i, (ip l[↑i]) (val (ψ.sl a X)) * (ip l[↑i]) (val (ψ.sl a X))
        have := h (ψ.sl a X); have := A0_le n p (ψ.sl a X); simp only [← sq]; linarith
    --> k : ∑ i, 0 ≤ ∑ i, (ψ.T i + ψ.X ((lf1 i) (Vo p)) + DD1 Po ψ.v U i - (mu - rc 3) * ψ.X ((lf1 i) one) - (ψ.X ((lf1 i) (cou n p)) + ∑ i_1 ∈ range 3, ZN i_1 * ψ.X ((lf1 i) (cou n (oz (RZ i_1))))) + ∑ i_1, (ip (Eo i l[↑i_1] l[↑i_1] ψ.v)) ψ.v)
    rw [sum_add_distrib, sum_comm (s := (univ : Finset (Fin 12))) (t := univ)] at k; simp only [o, mul_one, sum_const_zero] at k
    --> k : 0 ≤ ∑ x, (ψ.T x + ψ.X ((lf1 x) (Vo p)) + DD1 Po ψ.v U x - (mu - rc 3) - (ψ.X ((lf1 x) (cou n p)) + ∑ i ∈ range 3, ZN i * ψ.X ((lf1 x) (cou n (oz (RZ i)))))) + ∑ y, ∑ x, (ip (Eo x l[↑y] l[↑y] ψ.v)) ψ.v
    have m := sum_le_sum (s := univ) fun (i : Fin l.length) _ => pauli2 _ A N l[i.1]
    --> m : ∑ i, ∑ a, (ip (Eo a l[↑i] l[↑i] ψ.v)) ψ.v ≤ ∑ i, 2 * (ip l[↑i]) l[↑i]
    rw [← mul_sum] at m; /-> m : ∑ i, ∑ a, (ip (Eo a l[↑i] l[↑i] ψ.v)) ψ.v ≤ 2 * ∑ i, (ip l[↑i]) l[↑i] -/ linarith
  have h2 := ge_of_tendsto' (tendsto_finset_sum univ fun a _ => tendsto_const_nhds.sub ((ψ.clim a p).add (tendsto_finset_sum (range 3) fun A _ => (ψ.clim a (oz (RZ A))).const_mul (ZN A)))) h1
  --> h2 : L1 - Scal p ≤ ∑ c, (ψ.T c + ψ.X ((lf1 c) (Vo p)) + DD1 Po ψ.v U c - (mu - rc 3) - ((ψ.C c fun x => p) + ∑ c_1 ∈ range 3, ZN c_1 * ψ.C c fun x => oz (RZ c_1)))
  have wp : ∀ r, 0 ≤ r → 0 < wf r := fun r h => by simpa using (rad2 (q := 3) (by omega) h).1
  have Bi : Bd fun p : Space × Space => 1 / tKf p := ⟨measurable_const.div tKf.meas, 10000, fun p => by
    --> ne : ∀ A < 3, oz (RZ A) ≠ p✝;  hy : p✝.ofLp 1 = 0;  hx : 0 ≤ p✝.ofLp 0
    --> h1 : ∀ (n : ℕ), L1 - Scal p✝ ≤ ∑ a, (ψ.T a + ψ.X ((lf1 a) (Vo p✝)) + DD1 Po ψ.v U a - (mu - rc 3) - (ψ.X ((lf1 a) (cou n p✝)) + …))
    --> h2 : L1 - Scal p✝ ≤ ∑ c, (ψ.T c + ψ.X ((lf1 c) (Vo p✝)) + DD1 Po ψ.v U c - (mu - rc 3) - ((ψ.C c fun x => p✝) + …))
    --> p : Space × Space  ⊢ |1 / tKf p| ≤ 10000
    have := wf_lo (norm_nonneg (p.1 - p.2)); rw [tKf_ap, abs_of_pos (by positivity), div_le_iff₀ (by positivity)]; /-> this : 1e-4 ≤ wf ‖p.1 - p.2‖  ⊢ 1 ≤ 10000 * wf ‖p.1 - p.2‖ -/ linarith⟩
  let W := fun a b : Fin 12 => lf2 a b (.mk _ Bi)
  have h3 := PP_le fun a b ne => bazley (P := Po) ψ.v ne tKf (W a b) (fun p => by rw [tKf_ap]; exact wp _ (norm_nonneg _)) (fun _ => rfl) tA4_eq
  --> h3 : PP (DD2 Po ψ.v fun i j k l => XS i j k l - XwX i j k l / 2) ≤ PP fun a b => (ip ((ml (W a b)) ψ.v)) ψ.v / 2
  have h4 := sos Po_le A N
  --> h4 : Val2 Po ψ.v (fun i j k l => XS i j k l - XwX i j k l / 2) (fun j l => -U j l) L2
  have h5 := ψ.le (HI.sum univ fun a _ => ψ.hX (lf1 a (Vo p))) (((HI.sum univ fun a _ => HI.sum (univ.erase a) fun b h => (ψ.cb (ne_of_mem_erase h).symm).sub (ψ.hX (W a b))).mul (1 / 2)).add (ψ.hc (Co p))) (by
    --> ⊢ ∀ᵐ (X : Cf 12), ∑ i, ((lf1 i) (Vo p)) X ≤ 1 / 2 * ∑ i, ∑ i_1 ∈ univ.erase i, (1 / ‖X i - X i_1‖ - (W i i_1) X) + Co p
    have : ∀ᵐ X : Cf 12, ∀ a b, a ≠ b → X a ≠ X b := by
      simp only [eventually_all]; /-> ⊢ ∀ (i i_1 : Fin 12), i ≠ i_1 → ∀ᵐ (x : Cf 12), x i ≠ x i_1 -/ exact fun a b h => ae_neq a (measurable_pi_apply b) fun X y => by simp [h.symm]
    filter_upwards [this] with X h; refine (onsager2 X p).trans ?_; gcongr
    --> X : Cf 12;  h : ∀ (a b : Fin 12), a ≠ b → X a ≠ X b
    --> ⊢ (PP fun a b => sG 3 ‖X a - X b‖) ≤ ∑ i, ∑ i_1 ∈ univ.erase i, (1 / ‖X i - X i_1‖ - (W i i_1) X)
    refine PP_le fun a b ne => ?_
    --> a b : Fin 12;  ne : a ≠ b  ⊢ sG 3 ‖X a - X b‖ ≤ 1 / ‖X a - X b‖ - (W a b) X
    have := (rad2 (q := 3) (by omega) (norm_nonneg (X a - X b))).2 (norm_pos_iff.2 (sub_ne_zero.2 (h a b ne)))
    --> this : (sG 3 ‖X a - X b‖ + 1 / if 3 = 3 then wf ‖X a - X b‖ else 1000000000) ≤ 1 / ‖X a - X b‖
    simp only [if_true] at this; simp only [W, lf2_ap, BF.mk_ap, tKf_ap]; /-> this : sG 3 ‖X a - X b‖ + 1 / wf ‖X a - X b‖ ≤ 1 / ‖X a - X b‖  ⊢ sG 3 ‖X a - X b‖ ≤ 1 / ‖X a - X b‖ - 1 / wf ‖X a - X b‖ -/ linarith)
  --> h5 : ∑ i, ψ.X ((lf1 i) (Vo p)) ≤ 1 / 2 * ∑ i, ∑ i_1 ∈ univ.erase i, ((ψ.C i fun X => X i_1) - ψ.X (W i i_1)) + Co p * (ip ψ.v) ψ.v
  have h6 := f_low
  --> h6 : -76.05001 ≤ L1 - L2 + 12 * (mu - rc 3) + 66 * sc 3 + 28 / 3.033 + 7 / 5.532 + 4 / 2.499 - ∑ k ∈ range 8, kw k * (6 + kq k ^ 2 / 2 + (∑ A ∈ range 3, ∑ B ∈ range 3, rho A k * rho B k * rexp (-ka k * (RZ A - RZ B) ^ 2)) / 2)
  have e : ∀ a, DD1 Po ψ.v (fun j l => -U j l) a = -DD1 Po ψ.v U a := fun a => by simp [DD1]
  rw [ψ.energy, N, NRep]
  --> ⊢ -76.05001 ≤ ∑ a, ψ.T a + ((PP fun a b => ψ.C a fun X => X b) / 2 - ∑ a, ((ψ.C a fun x => p) + ∑ A ∈ range 3, ZN A * ψ.C a fun x => oz (RZ A)) + (28 / 3.033 + 7 / 5.532 + 4 / 2.499 + ∑ A ∈ range 3, ZN A / ‖oz (RZ A) - p‖) * 1)
  simp only [St.X, Val2, e, PP, sum_sub_distrib, sum_add_distrib, sum_neg_distrib, ← sum_div, N, Co, Scal, sum_const, card_univ, Fintype.card_fin, nsmul_eq_mul] at h2 h3 h4 h5 ⊢
  --> h2 : L1 - (∑ x ∈ range 3, ZN x / ‖oz (RZ x) - p‖ - ∑ x ∈ range 3, ∑ k ∈ range 8, kw k * kq k * rho x k * rexp (-ka k * ‖oz (RZ x) - p‖ ^ 2)) ≤ ∑ x, ψ.T x + ∑ x, (ip ((ml ((lf1 x) (Vo p))) ψ.v)) ψ.v + ∑ x, DD1 Po ψ.v U x - (↑12 * mu - ↑12 * rc 3) - ((∑ x, ψ.C x fun x => p) + ∑ x, ∑ c ∈ range 3, ZN c * ψ.C x fun x => oz (RZ c))
  --> h3 : ∑ a, ∑ b ∈ univ.erase a, DD2 Po ψ.v (fun i j k l => XS i j k l - XwX i j k l / 2) a b ≤ (∑ i, ∑ i_1 ∈ univ.erase i, (ip ((ml (W i i_1)) ψ.v)) ψ.v) / 2
  --> h4 : 0 ≤ ∑ a, ∑ b ∈ univ.erase a, DD2 Po ψ.v … a b + -∑ x, DD1 Po ψ.v U x + L2
  --> h5 : ∑ i, (ip ((ml ((lf1 i) (Vo p))) ψ.v)) ψ.v ≤ 1 / 2 * ((∑ x, ∑ x_1 ∈ univ.erase x, ψ.C x fun X => X x_1) - ∑ x, ∑ x_1 ∈ univ.erase x, (ip ((ml (W x x_1)) ψ.v)) ψ.v) + (∑ k ∈ range 8, kw k * (6 + kq k ^ 2 / 2 + (∑ A ∈ range 3, ∑ B ∈ range 3, rho A k * rho B k * rexp (-ka k * (RZ A - RZ B) ^ 2)) / 2) + ∑ A ∈ range 3, ∑ k ∈ range 8, kw k * kq k * rho A k * rexp (-ka k * ‖oz (RZ A) - p‖ ^ 2) - 66 * sc 3) * 1
  --> ⊢ -76.05001 ≤ ∑ a, ψ.T a + ((∑ x, ∑ x_1 ∈ univ.erase x, ψ.C x fun X => X x_1) / 2 - ((∑ x, ψ.C x fun x => p) + ∑ x, ∑ A ∈ range 3, ZN A * ψ.C x fun x => oz (RZ A)) + …)
  push_cast at h2; /-> h2 : … ≤ … - (12 * mu - 12 * rc 3) - … -/ linarith

end Numerics
end
noncomputable section namespace Numerics set_option autoImplicit false set_option maxHeartbeats 800000 set_option maxRecDepth 10000 open MeasureTheory Finset Filter Topology open Real (exp) open scoped Real 
open Function (update)
variable [FF0] {n : ℕ} {a b : Fin n}
theorem bd_prod {ι} (s : Finset ι) {f : ι → Cf n → ℝ} (h : ∀ i, Bd (f i)) : Bd fun X => ∏ i ∈ s, f i X := by
  classical
  induction s using Finset.induction with
  --> ⊢ Bd fun X => ∏ i ∈ ∅, f i X
  | empty => exact Bd.const 1
  --> i : ι;  m : i ∉ s;  k : Bd fun X => ∏ i ∈ s, f i X  ⊢ Bd fun X => ∏ i ∈ insert i s, f i X
  | insert i s m k => simpa [prod_insert m] using (h i).mul k
def Pr (f : Fin n → Fn Space) : Fn (Cf n) := .mk (fun X => ∏ a, f a (X a)) ⟨bd_prod _ fun a => (f a).p.bd.comp (measurable_pi_apply a), Integrable.fintype_prod fun a => (f a).p.i⟩
theorem Pr_ap (f : Fin n → Fn Space) (X) : Pr f X = ∏ a, f a (X a) := rfl
theorem Pr_ip (f g : Fin n → Fn Space) : ip (Pr f) (Pr g) = ∏ a, ip (f a) (g a) := by
  simp only [ip_def, Pr_ap, ← prod_mul_distrib]; /-> ⊢ ∫ (x : Cf n), ∏ x_1, (f x_1) (x x_1) * (g x_1) (x x_1) = ∏ a, ∫ (x : Space), (f a) x * (g a) x -/ exact integral_fintype_prod_eq_prod fun a x => f a x * g a x
theorem prod_at (a : Fin n) {s : Finset (Fin n)} (m : a ∈ s) {f g : Fin n → ℝ} (h : ∀ c, c ≠ a → f c = g c) : ∏ c ∈ s, f c = f a * ∏ c ∈ s.erase a, g c := by
  rw [← mul_prod_erase _ _ m]; congr 1; /-> ⊢ ∏ x ∈ s.erase a, f x = ∏ c ∈ s.erase a, g c -/ exact prod_congr rfl fun c k => h c (ne_of_mem_erase k)
theorem Pr_up (f : Fin n → Fn Space) (u X) : Pr (update f a u) X = u (X a) * ∏ c ∈ univ.erase a, f c (X c) := by
  rw [Pr_ap, prod_at a (mem_univ a) (g := fun c => f c (X c)) (by simp +contextual)]; /-> ⊢ (update f a u a) (X a) * ∏ c ∈ univ.erase a, (f c) (X c) = u (X a) * ∏ c ∈ univ.erase a, (f c) (X c) -/ simp
theorem Pr_1 (f g : Fin n → Fn Space) (u v) : ip (Pr (update f a u)) (Pr (update g a v)) = (∏ c ∈ univ.erase a, ip (f c) (g c)) * ip u v := by
  rw [Pr_ip, prod_at a (mem_univ a) (g := fun c => ip (f c) (g c)) (by simp +contextual)]; /-> ⊢ (ip (update f a u a)) (update g a v a) * ∏ c ∈ univ.erase a, (ip (f c)) (g c) = … -/ simp [mul_comm]
theorem Pr_w (f g : Fin n → Fn Space) (w) : ip (ml (lf1 a w) (Pr f)) (Pr g) = (∏ c ∈ univ.erase a, ip (f c) (g c)) * ip (ml w (f a)) (g a) := by
  rw [← Pr_1, Function.update_eq_self a g]; congr 2; ext X; rw [Pr_up, ml_ap, Pr_ap, ← mul_prod_erase _ _ (mem_univ a)]; /-> X : Cf n  ⊢ ((lf1 a) w) X * ((f a) (X a) * ∏ x ∈ univ.erase a, (f x) (X x)) = ((ml w) (f a)) (X a) * ∏ c ∈ univ.erase a, (f c) (X c) -/ simp [lf1_ap, mul_assoc]
theorem Pr_E (f : Fin n → Fn Space) (h : f a = u00) (u) : Eo a u u00 (Pr f) = Pr (update f a u) := by
  ext X; rw [Eo_ap, Pr_up, cof_ap]; congr 1
  --> X : Cf n  ⊢ ∫ (y : Space), (Pr f) (update X a y) * u00 y = ∏ c ∈ univ.erase a, (f c) (X c)
  rw [← mul_one (Finset.prod _ _), ← u00_ip, ip_def, ← integral_const_mul]; refine icongr fun y => ?_
  --> y : Space  ⊢ (Pr f) (update X a y) * u00 y = (∏ c ∈ univ.erase a, (f c) (X c)) * (u00 y * u00 y)
  rw [Pr_ap, prod_at a (mem_univ a) (g := fun c => f c (X c)) (by simp +contextual)]; simp [h]; /-> ⊢ (u00 y * ∏ c ∈ univ.erase a, (f c) (X c)) * u00 y = (∏ c ∈ univ.erase a, (f c) (X c)) * (u00 y * u00 y) -/ ring
theorem EE_ker2 (ne : a ≠ b) (K f g h k f' g' h' k' Φ Ψ) : ip (ml (lf2 a b K) (Eo a f g (Eo b h k Φ))) (Eo a f' g' (Eo b h' k' Ψ)) = KF K (pm f f') (pm h' h) * ip (Eo a g' g (Eo b k' k Φ)) Ψ := by
  rw [← Eo_adj, ← Eo_adj, ← Eo_comm ne, ← smul_eq_mul, ← LinearMap.smul_apply, ← map_smul]; congr 2
  --> ⊢ Eo a g' f' (Eo b k' h' …) = ((KF K) (pm f f')) (pm h' h) • Eo a g' g (Eo b k' k Φ)
  ext X; rw [Fn.smul_ap, EE_ap ne, EE_ap ne, mul_left_comm (KF _ _ _), mul_left_comm (KF _ _ _)]; congr 2
  --> X : Cf n
  --> ⊢ cof2 a b f' h' ((ml (lf2 a b K)) (Eo a f g (Eo b h k Φ))) X = ((KF K) (pm f f')) (pm h' h) * cof2 a b g k Φ X
  rw [cof2, KF_ap]; simp only [← integral_mul_const]; refine icongr fun y => icongr fun z => ?_
  --> y z : Space
  --> ⊢ … (update (update X a y) b z) * h' z * f' y = K (y, z) * (pm h' h) z * (pm f f') y * cof2 a b g k Φ X
  rw [ml_ap, EE_ap ne, cof2_eq (Y := X) _ _ _ fun c p q => by simp [p, q]]; simp [ne]; ring
theorem Pr_2 (ne : a ≠ b) (f g : Fin n → Fn Space) (K) : ip (ml (lf2 a b K) (Pr f)) (Pr g) = (∏ c ∈ (univ.erase a).erase b, ip (f c) (g c)) * KF K (pm (f a) (g a)) (pm (g b) (f b)) := by
  have e : ∀ (f : Fin n → Fn Space) u v, Eo a u u00 (Eo b v u00 (Pr (update (update f b u00) a u00))) = Pr (update (update f b v) a u) := fun f u v => by
    --> u v : Fn Space
    --> ⊢ Eo a u u00 (Eo b v u00 (Pr (update (update f b u00) a u00))) = Pr (update (update f b v) a u)
    rw [Pr_E _ (by simp [ne.symm]), Pr_E _ (by simp [ne])]; congr 1; funext c; simp only [Function.update_apply]; /-> c : Fin n  ⊢ (if c = a then u else if c = b then v else if c = a then u00 else if c = b then u00 else f c) = if c = a then u else if c = b then v else f c -/ split_ifs <;> rfl
  have := EE_ker2 ne K (f a) u00 (f b) u00 (g a) u00 (g b) u00 (Pr (update (update f b u00) a u00)) (Pr (update (update g b u00) a u00))
  --> this : (ip ((ml (lf2 a b K)) (Eo a (f a) u00 (Eo b (f b) u00 (Pr (update (update f b u00) a u00)))))) (Eo a (g a) u00 (Eo b (g b) u00 (Pr (update (update g b u00) a u00)))) = ((KF K) (pm (f a) (g a))) (pm (g b) (f b)) * (ip (Eo a u00 u00 (Eo b u00 u00 (Pr (update (update f b u00) a u00))))) (Pr (update (update g b u00) a u00))
  simp only [e, Function.update_eq_self] at this
  --> this : (ip ((ml (lf2 a b K)) (Pr f))) (Pr g) = … * (ip …) …
  rw [this, Pr_1, prod_at b (by simp [ne.symm]) (g := fun c => ip (f c) (g c)) (by simp +contextual)]; /-> ⊢ … * (((ip (update f b u00 b)) (update g b u00 b) * ∏ c ∈ (univ.erase a).erase b, (ip (f c)) (g c)) * (ip u00) u00) = (∏ c ∈ (univ.erase a).erase b, (ip (f c)) (g c)) * ((KF K) (pm (f a) (g a))) (pm (g b) (f b)) -/ simp [u00_ip, mul_comm]
abbrev Pm (n : ℕ) := Equiv.Perm (Fin n)
def sgn (σ : Pm n) : ℝ := if ∀ a, (σ a).1 / 6 = a.1 / 6 then ((Equiv.Perm.sign σ : ℤ) : ℝ) else 0
theorem sgn_sp {σ : Pm n} (h : sgn σ ≠ 0) : ∀ a, (σ a).1 / 6 = a.1 / 6 := by by_contra k; /-> k : ¬∀ (a : Fin n), ↑(σ a) / 6 = ↑a / 6  ⊢ False -/ exact h (if_neg k)
theorem sgn_sw (ne : a ≠ b) (e : a.1 / 6 = b.1 / 6) (σ : Pm n) : sgn (σ * Equiv.swap a b) = -sgn σ := by
  have s : ∀ c, (Equiv.swap a b c).1 / 6 = c.1 / 6 := fun c => by rw [Equiv.swap_apply_def]; /-> c : Fin n  ⊢ ↑(if c = a then b else if c = b then a else c) / 6 = ↑c / 6 -/ split_ifs <;> simp [*]
  have : (∀ c, ((σ * Equiv.swap a b) c).1 / 6 = c.1 / 6) ↔ ∀ c, (σ c).1 / 6 = c.1 / 6 := ⟨fun h c => by simpa [s] using h (Equiv.swap a b c), fun h c => by simp [h, s]⟩
  simp only [sgn, this]; /-> ⊢ (if ∀ (c : Fin n), ↑(σ c) / 6 = ↑c / 6 then ↑↑(Equiv.Perm.sign (σ * Equiv.swap a b)) else 0) = -if ∀ (a : Fin n), ↑(σ a) / 6 = ↑a / 6 then ↑↑(Equiv.Perm.sign σ) else 0 -/ split_ifs <;> simp [ne]
def SN (n : ℕ) : ℝ := ∑ σ : Pm n, sgn σ ^ 2
theorem SN_pos : 0 < SN n := sum_pos' (fun _ _ => sq_nonneg _) ⟨1, mem_univ _, by simp [sgn]⟩
def Sl (f : Pm n → Fn (Cf n)) : Fn (Cf n) := ∑ σ, sgn σ • f σ
theorem Sl_ip (f g : Pm n → Fn (Cf n)) : ip (Sl f) (Sl g) = ∑ σ, ∑ τ, sgn σ * sgn τ * ip (f σ) (g τ) := by
  rw [Sl, map_sum, LinearMap.sum_apply]; sc1; rw [Sl, map_sum]; sc1; simp; /-> x✝³ : Pm n;  x✝² : x✝³ ∈ univ;  x✝¹ : Pm n;  x✝ : x✝¹ ∈ univ  ⊢ sgn x✝¹ * (sgn x✝³ * (ip (f x✝³)) (g x✝¹)) = sgn x✝³ * sgn x✝¹ * (ip (f x✝³)) (g x✝¹) -/ ring
theorem Sl_ml (w) (f : Pm n → Fn (Cf n)) : ml w (Sl f) = Sl fun σ => ml w (f σ) := by simp [Sl]
def ON (φ : Fin n → V) : Prop := ∀ a b, a.1 / 6 = b.1 / 6 → ip (val (φ a)) (val (φ b)) = if a = b then 1 else 0
variable {φ : Fin n → V}
theorem ON.key (o : ON φ) (S : Finset (Fin n)) (σ τ : Pm n) (m : ℝ) : sgn σ * sgn τ * ((∏ c ∈ S, ip (val (φ (σ c))) (val (φ (τ c)))) * m) = if ∀ c ∈ S, σ c = τ c then sgn σ * sgn τ * m else 0 := by
  by_cases h : sgn σ = 0; /-> h : sgn σ = 0 -/ · simp [h]
  --> h : ¬sgn σ = 0
  by_cases k : sgn τ = 0; /-> k : sgn τ = 0 -/ · simp [k]
  --> k : ¬sgn τ = 0
  rw [prod_congr rfl fun c _ => o _ _ ((sgn_sp h c).trans (sgn_sp k c).symm), prod_boole]; /-> ⊢ sgn σ * sgn τ * ((if ∀ i ∈ S, σ i = τ i then 1 else 0) * m) = … -/ split_ifs <;> simp
theorem pm_one {σ τ : Pm n} (h : ∀ c, c ≠ a → σ c = τ c) : σ = τ := by
  refine Equiv.ext fun c => ?_; obtain ⟨d, e⟩ := τ.surjective (σ c)
  --> c d : Fin n;  e : τ d = σ c  ⊢ σ c = τ c
  have := @Equiv.injective _ _ σ c d; /-> this : σ c = σ d → c = d -/ grind
theorem ON.s1 (o : ON φ) (m : Fin n → Fin n → ℝ) : ∑ a, ∑ σ : Pm n, ∑ τ : Pm n, sgn σ * sgn τ * ((∏ c ∈ univ.erase a, ip (val (φ (σ c))) (val (φ (τ c)))) * m (σ a) (τ a)) = SN n * ∑ a, m a a := by
  have : ∀ (a) (σ τ : Pm n), (∀ c ∈ univ.erase a, σ c = τ c) ↔ σ = τ := fun a σ τ => ⟨fun h => pm_one (a := a) (by simpa using h), by simp +contextual⟩
  simp only [o.key, this, sum_ite_eq, mem_univ, if_true]; rw [sum_comm, SN, sum_mul]; refine sum_congr rfl fun σ _ => ?_
  --> σ : Pm n;  x✝ : σ ∈ univ  ⊢ ∑ x, sgn σ * sgn σ * m (σ x) (σ x) = sgn σ ^ 2 * ∑ a, m a a
  rw [← mul_sum, Equiv.sum_comp σ fun a => m a a, sq]
theorem ON.s2 (o : ON φ) (ne : a ≠ b) (σ : Pm n) (m : Pm n → ℝ) : ∑ τ : Pm n, sgn σ * sgn τ * ((∏ c ∈ (univ.erase a).erase b, ip (val (φ (σ c))) (val (φ (τ c)))) * m τ) =
    sgn σ ^ 2 * (m σ - if (σ a).1 / 6 = (σ b).1 / 6 then m (σ * Equiv.swap a b) else 0) := by
  by_cases h : sgn σ = 0; · simp [h]
  --> h : ¬sgn σ = 0
  simp only [o.key]; rw [Fintype.sum_eq_add σ (σ * Equiv.swap a b) (by simp [ne]), if_pos (by simp), if_pos (by simp +contextual [Equiv.swap_apply_def]), sgn_sp h, sgn_sp h]
  --> ⊢ sgn σ * sgn σ * m σ + sgn σ * sgn (σ * Equiv.swap a b) * m (σ * Equiv.swap a b) = sgn σ ^ 2 * (m σ - if ↑a / 6 = ↑b / 6 then m (σ * Equiv.swap a b) else 0)
  · split_ifs with e
    --> e : ↑a / 6 = ↑b / 6  ⊢ … = sgn σ ^ 2 * (m σ - m (σ * Equiv.swap a b))
    · rw [sgn_sw ne e]; /-> ⊢ sgn σ * sgn σ * m σ + sgn σ * -sgn σ * m (σ * Equiv.swap a b) = sgn σ ^ 2 * (m σ - m (σ * Equiv.swap a b)) -/ ring
    --> e : ¬↑a / 6 = ↑b / 6
    --> ⊢ sgn σ * sgn σ * m σ + sgn σ * sgn (σ * Equiv.swap a b) * m (σ * Equiv.swap a b) = sgn σ ^ 2 * (m σ - 0)
    · have : sgn (σ * Equiv.swap a b) = 0 := by by_contra k; /-> k : ¬sgn (σ * Equiv.swap a b) = 0  ⊢ False -/ exact e (by simpa [sgn_sp h] using sgn_sp k b)
      rw [this]; /-> ⊢ sgn σ * sgn σ * m σ + sgn σ * 0 * m (σ * Equiv.swap a b) = sgn σ ^ 2 * (m σ - 0) -/ ring
  --> ⊢ ∀ (x : Pm n), x ≠ σ ∧ x ≠ σ * Equiv.swap a b → (if ∀ c ∈ (univ.erase a).erase b, σ c = x c then sgn σ * sgn x * m x else 0) = 0
  · rintro τ ⟨p, q⟩; refine if_neg fun k => ?_; simp at k
    --> τ : Pm n;  p : τ ≠ σ;  q : τ ≠ σ * Equiv.swap a b;  k : ∀ (c : Fin n), ¬c = b → ¬c = a → σ c = τ c
    --> ⊢ False
    obtain ⟨d, e⟩ := σ.surjective (τ b)
    --> d : Fin n;  e : σ d = τ b
    by_cases x : d = b; /-> x : d = b -/ · exact p (pm_one (a := a) (by grind))
    --> x : ¬d = b
    by_cases y : d = a
    --> y : d = a
    · exact q (pm_one (a := a) (by simp only [Equiv.Perm.mul_apply, Equiv.swap_apply_def]; /-> ⊢ ∀ (c : Fin n), c ≠ a → τ c = σ (if c = a then b else if c = b then a else c) -/ grind))
    --> y : ¬d = a
    exact x (τ.injective (by grind))
def Sv (φ : Fin n → V) := Sl fun σ : Pm n => Pr fun c => val (φ (σ c))
def Sd (φ : Fin n → V) (a : Fin n) (k : Fin 3) := Sl fun σ : Pm n => Pr (update (fun c => val (φ (σ c))) a (der k (φ (σ a))))
theorem ON.W (o : ON φ) (w) : ∑ a, ip (ml (lf1 a w) (Sv φ)) (Sv φ) = SN n * ∑ a, Wf w (φ a) (φ a) := by
  simp only [Sv, Sl_ml, Sl_ip, Pr_w]; /-> ⊢ ∑ a, ∑ x, ∑ x_1, sgn x * sgn x_1 * ((∏ c ∈ univ.erase a, (ip (val (φ (x c)))) (val (φ (x_1 c)))) * (ip ((ml w) (val (φ (x a))))) (val (φ (x_1 a)))) = SN n * ∑ a, ((Wf w) (φ a)) (φ a) -/ exact o.s1 fun a b => Wf w (φ a) (φ b)
theorem ON.T (o : ON φ) : ∑ a, (∑ k, ip (Sd φ a k) (Sd φ a k)) / 2 = SN n * ∑ a, Mf one (φ a) (φ a) := by
  simp only [Mf_ap, ml_one, ← sum_div, ← mul_div_assoc]; congr 1; rw [sum_comm, sum_comm (s := (univ : Finset (Fin n))), mul_sum]; refine sum_congr rfl fun k _ => ?_
  --> k : Fin 3;  x✝ : k ∈ univ
  --> ⊢ ∑ x, (ip (Sd φ x k)) (Sd φ x k) = SN n * ∑ x, (ip ((der k) (φ x))) ((der k) (φ x))
  simp only [Sd, Sl_ip, Pr_1]; /-> ⊢ ∑ x, ∑ x_1, ∑ x_2, sgn x_1 * sgn x_2 * ((∏ c ∈ univ.erase x, (ip (val (φ (x_1 c)))) (val (φ (x_2 c)))) * (ip ((der k) (φ (x_1 x)))) ((der k) (φ (x_2 x)))) = … -/ exact o.s1 fun a b => ip (der k (φ a)) (der k (φ b))
theorem ON.K (o : ON φ) (K) : PP (fun a b => ip (ml (lf2 a b K) (Sv φ)) (Sv φ)) = SN n * ∑ a, ∑ b, (KF K (pm (val (φ a)) (val (φ a))) (pm (val (φ b)) (val (φ b))) - if a.1 / 6 = b.1 / 6 then KF K (pm (val (φ a)) (val (φ b))) (pm (val (φ a)) (val (φ b))) else 0) := by
  let m := fun a b : Fin n => KF K (pm (val (φ a)) (val (φ a))) (pm (val (φ b)) (val (φ b))) - if a.1 / 6 = b.1 / 6 then KF K (pm (val (φ a)) (val (φ b))) (pm (val (φ a)) (val (φ b))) else 0
  rw [PP_congr (g := fun a b => ∑ σ : Pm n, sgn σ ^ 2 * m (σ a) (σ b)) fun a b ne => by simp only [Sv, Sl_ml, Sl_ip, Pr_2 ne, o.s2 ne]; simp [m], PP_eq]
  --> ⊢ ∑ a, ∑ b, ∑ σ, sgn σ ^ 2 * m (σ a) (σ b) - ∑ a, ∑ σ, sgn σ ^ 2 * m (σ a) (σ a) = …
  have z : ∀ a, m a a = 0 := by simp [m]
  show _ = SN n * ∑ a, ∑ b, m a b
  --> ⊢ ∑ a, ∑ b, ∑ σ, sgn σ ^ 2 * m (σ a) (σ b) - ∑ a, ∑ σ, sgn σ ^ 2 * m (σ a) (σ a) = SN n * ∑ a, ∑ b, m a b
  simp only [z, mul_zero, sum_const_zero, sub_zero, sum_comm (s := (univ : Finset (Fin n))) (t := (univ : Finset (Pm n))), ← mul_sum, SN, sum_mul]; refine sum_congr rfl fun σ _ => ?_
  --> σ : Pm n;  x✝ : σ ∈ univ  ⊢ sgn σ ^ 2 * ∑ i, ∑ i_1, m (σ i) (σ i_1) = sgn σ ^ 2 * ∑ a, ∑ b, m a b
  rw [← Equiv.sum_comp σ fun a => ∑ b, m a b]; /-> ⊢ sgn σ ^ 2 * ∑ i, ∑ i_1, m (σ i) (σ i_1) = sgn σ ^ 2 * ∑ i, ∑ b, m (σ i) b -/ simp only [Equiv.sum_comp σ (m _)]
def An6 (v : Fn (Cf n)) : Prop := ∀ a b : Fin n, a ≠ b → a.1 / 6 = b.1 / 6 → ∀ X, v (X ∘ Equiv.swap a b) = -v X
theorem Sv_an : An6 (Sv φ) := fun a b ne e X => by
  --> ⊢ (Sv φ) (X ∘ ⇑(Equiv.swap a b)) = -(Sv φ) X
  simp only [Sv, Sl, Fn.sum_ap, Fn.smul_ap, Pr_ap, ← sum_neg_distrib]; rw [← Equiv.sum_comp (Equiv.mulRight (Equiv.swap a b))]; refine sum_congr rfl fun σ _ => ?_
  --> σ : Equiv.Perm (Fin n);  x✝ : σ ∈ univ
  --> ⊢ sgn ((Equiv.mulRight (Equiv.swap a b)) σ) * ∏ a_1, (val (φ (((Equiv.mulRight (Equiv.swap a b)) σ) a_1))) ((X ∘ ⇑(Equiv.swap a b)) a_1) = -(sgn σ * ∏ a, (val (φ (σ a))) (X a))
  rw [← Equiv.prod_comp (Equiv.swap a b) fun c => val (φ (σ c)) (X c)]; /-> ⊢ … = -(sgn σ * ∏ i, (val (φ (σ ((Equiv.swap a b) i)))) (X ((Equiv.swap a b) i))) -/ simp [sgn_sw ne e]
theorem Sv_d : LD (Sv φ) (Sd φ) := fun a k X => by
  --> ⊢ HasDerivAt (fun t => (Sv φ) (X + t • Pi.single a (ee k))) ((Sd φ a k) X) 0
  simp only [Sv, Sd, Sl, Fn.sum_ap, Fn.smul_ap]; refine HasDerivAt.fun_sum fun σ _ => HasDerivAt.const_mul _ ?_
  --> σ : Pm n;  x✝ : σ ∈ univ
  --> ⊢ HasDerivAt (fun t => (Pr fun c => val (φ (σ c))) (X + t • Pi.single a (ee k))) ((Pr (update (fun c => val (φ (σ c))) a ((der k) (φ (σ a))))) X) 0
  rw [Pr_up]; refine (((φ (σ a)).pd k (X a)).mul_const _).congr_of_eventuallyEq (.of_forall fun t => ?_)
  --> t : ℝ
  --> ⊢ … t = (fun y => (val (φ (σ a))) (X a + y • ee k) * ∏ c ∈ univ.erase a, (val (φ (σ c))) (X c)) t
  beta_reduce; rw [Pr_ap, prod_at a (mem_univ a) (g := fun c => val (φ (σ c)) (X c)) (by simp +contextual)]; /-> ⊢ (val (φ (σ a))) ((X + t • Pi.single a (ee k)) a) * … = (val (φ (σ a))) (X a + t • ee k) * ∏ c ∈ univ.erase a, (val (φ (σ c))) (X c) -/ simp
theorem Sv_cd (h : ∀ a, ContDiff ℝ (⊤ : ℕ∞) (val (φ a))) : ContDiff ℝ (⊤ : ℕ∞) (Sv φ) := by
  show ContDiff ℝ _ fun X => Sv φ X
  --> ⊢ ContDiff ℝ ↑⊤ fun X => (Sv φ) X
  simp only [Sv, Sl, Fn.sum_ap, Fn.smul_ap, Pr_ap]
  --> ⊢ ContDiff ℝ ↑⊤ fun X => ∑ i, sgn i * ∏ a, (val (φ (i a))) (X a)
  exact ContDiff.sum fun σ _ => contDiff_const.mul (contDiff_prod fun a _ => (h _).comp (contDiff_apply ℝ Space a))
def Qd (κ : ℝ) (W : BF (Cf n)) (v : Fn (Cf n)) (d : Fin n → Fin 3 → Fn (Cf n)) : ℝ := κ * ∑ a, (∑ k, ip (d a k) (d a k)) / 2 + ip (ml W v) v
def dil (c : Fn (Cf n)) (t : ℝ) : BF (Cf n) := .mk (fun X => c (t • X)) (c.p.bd.comp (measurable_const_smul t))
theorem dil_ap (c : Fn (Cf n)) (t X) : dil c t X = c (t • X) := rfl
theorem dil_c {c e : Fn (Cf n)} (h : Continuous c) (k : Continuous e) (f g) : Continuous fun t => ip (ml (dil c t) f) (ml (dil e t) g) := by
  obtain ⟨_, C, hC⟩ := (pm c e).p.bd
  --> m✝ : Measurable ⇑(pm c e);  C : ℝ;  hC : ∀ (x : Cf n), |(pm c e) x| ≤ C
  have : ∀ t, ip (ml (dil c t) f) (ml (dil e t) g) = ∫ X, pm c e (t • X) * pm f g X := fun t => by rw [ip_def]; /-> t : ℝ  ⊢ ∫ (x : Cf n), ((ml (dil c t)) f) x * ((ml (dil e t)) g) x = ∫ (X : Cf n), (pm c e) (t • X) * (pm f g) X -/ exact icongr fun X => by simp [dil_ap]; /-> X : Cf n  ⊢ c (t • X) * f X * (e (t • X) * g X) = c (t • X) * e (t • X) * (f X * g X) -/ ring
  simp only [this]
  --> ⊢ Continuous fun t => ∫ (X : Cf n), (pm c e) (t • X) * (pm f g) X
  refine continuous_of_dominated (bound := fun X => C * ‖pm f g X‖) (fun t => (ml (dil (pm c e) t) (pm f g)).p.i.1) (fun t => .of_forall fun X => ?_) ((pm f g).p.i.norm.const_mul C) (.of_forall fun X => by simp only [pm_ap]; /-> X : Cf n  ⊢ Continuous fun x => c (x • X) * e (x • X) * (f X * g X) -/ fun_prop)
  --> t : ℝ;  X : Cf n  ⊢ ‖(pm c e) (t • X) * (pm f g) X‖ ≤ C * ‖(pm f g) X‖
  rw [norm_mul]; gcongr; /-> ⊢ ‖(pm c e) (t • X)‖ ≤ C -/ exact hC _
theorem cutoff {κ W} {v : Fn (Cf n)} {d} (cd : ContDiff ℝ (⊤ : ℕ∞) v) (hd : LD v d) (an : An6 v) (h : Qd κ W v d < 0) : ∃ ψ : St n, An6 ψ.v ∧ Qd κ W ψ.v ψ.d < 0 := by
  obtain ⟨χ, e⟩ := St.ex (f := fun X : Cf n => Real.smoothTransition (1 - ∑ a, ‖X a‖ ^ 2))
    (Real.smoothTransition.contDiff.comp (contDiff_const.sub (ContDiff.sum fun a _ => (contDiff_apply ℝ Space a).norm_sq ℝ)))
    (HasCompactSupport.intro (isCompact_closedBall 0 1) fun X h => by
      --> X : Cf n;  h : X ∉ Metric.closedBall 0 1  ⊢ (1 - ∑ a, ‖X a‖ ^ 2).smoothTransition = 0
      obtain ⟨a, h⟩ : ∃ a, 1 < ‖X a‖ := by simpa [pi_norm_le_iff_of_nonneg] using h
      have := single_le_sum (f := fun a => ‖X a‖ ^ 2) (fun _ _ => sq_nonneg _) (mem_univ a)
      --> this : ‖X a‖ ^ 2 ≤ ∑ x, ‖X x‖ ^ 2
      exact Real.smoothTransition.zero_of_nonpos (by nlinarith))
  --> χ : St n;  e : ⇑χ.v = fun X => (1 - ∑ a, ‖X a‖ ^ 2).smoothTransition
  let D := fun (t : ℝ) a k => t • ml (dil (χ.d a k) t) v + ml (dil χ.v t) (d a k)
  have c : Continuous fun t => Qd κ W (ml (dil χ.v t) v) (D t) := by
    have m : ∀ w, ml W (ml w v) = ml w (ml W v) := fun w => by ext X; simp; /-> w : BF (Cf n);  X : Cf n  ⊢ W X * (w X * v X) = w X * (W X * v X) -/ ring
    have c := χ.cd.continuous
    --> c : Continuous ⇑χ.v
    simp only [Qd, m, D, map_add, map_smul, LinearMap.add_apply, LinearMap.smul_apply, smul_eq_mul]
    --> ⊢ Continuous fun t => κ * ∑ x, (∑ x_1, (t * (t * (ip ((ml (dil (χ.d x x_1) t)) v)) ((ml (dil (χ.d x x_1) t)) v) + (ip ((ml (dil χ.v t)) (d x x_1))) ((ml (dil (χ.d x x_1) t)) v)) + (t * (ip ((ml (dil (χ.d x x_1) t)) v)) ((ml (dil χ.v t)) (d x x_1)) + (ip ((ml (dil χ.v t)) (d x x_1))) ((ml (dil χ.v t)) (d x x_1))))) / 2 + (ip ((ml (dil χ.v t)) ((ml W) v))) ((ml (dil χ.v t)) v)
    refine (continuous_const.mul (continuous_finset_sum _ fun a _ => (continuous_finset_sum _ fun k _ => ?_).div_const _)).add (dil_c c c _ _)
    --> a : Fin n;  x✝¹ : a ∈ univ;  k : Fin 3;  x✝ : k ∈ univ
    --> ⊢ Continuous fun t => t * (t * (ip ((ml (dil (χ.d a k) t)) v)) ((ml (dil (χ.d a k) t)) v) + (ip ((ml (dil χ.v t)) (d a k))) ((ml (dil (χ.d a k) t)) v)) + (t * (ip ((ml (dil (χ.d a k) t)) v)) ((ml (dil χ.v t)) (d a k)) + (ip ((ml (dil χ.v t)) (d a k))) ((ml (dil χ.v t)) (d a k)))
    have c' := χ.dc a k
    --> c' : Continuous ⇑(χ.d a k)
    have K : ∀ {f g : ℝ → ℝ}, Continuous f → Continuous g → Continuous fun t => t * f t + g t := fun f g => (continuous_id.mul f).add g
    exact K (K (dil_c c' c' v v) (dil_c c c' (d a k) v)) (K (dil_c c' c v (d a k)) (dil_c c c (d a k) (d a k)))
  have z : dil χ.v 0 = one := by ext X; /-> X : Cf n  ⊢ (dil χ.v 0) X = one X -/ simp [dil_ap, e]
  obtain ⟨t, t0, ht⟩ := (c.continuousAt.eventually_lt (continuousAt_const (y := 0)) (x₀ := 0) (by simpa [D, z, ml_one] using h)).exists_gt
  --> t : ℝ;  t0 : 0 < t;  ht : Qd κ W ((ml (dil χ.v t)) v) (D t) < 0
  refine ⟨⟨ml (dil χ.v t) v, D t, (χ.cd.comp (contDiff_const_smul t)).mul cd, (χ.cs.comp_smul t0.ne').mul_right, fun a k X => ?_⟩, fun a b ne s X => ?_, ht⟩
  --> a : Fin n;  k : Fin 3;  X : Cf n
  --> ⊢ HasDerivAt (fun t_1 => ((ml (dil χ.v t)) v) (X + t_1 • Pi.single a (ee k))) ((D t a k) X) 0
  · have := (line_d χ.cd (t • X) (t • (_root_.Pi.single a (ee k) : Cf n))).fun_mul (hd a k X)
    --> this : HasDerivAt (fun i => χ.v (t • X + i • t • Pi.single a (ee k)) * v (X + i • Pi.single a (ee k))) ((fderiv ℝ (⇑χ.v) (t • X)) (t • Pi.single a (ee k)) * v (X + 0 • Pi.single a (ee k)) + χ.v (t • X + 0 • t • Pi.single a (ee k)) * (d a k) X) 0
    simpa [D, dil_ap, χ.de, smul_comm t, mul_assoc] using this
  --> a b : Fin n;  ne : a ≠ b;  s : ↑a / 6 = ↑b / 6;  X : Fin n → Space
  --> ⊢ { v := (ml (dil χ.v t)) v, d := D t, cd := ⋯, cs := ⋯, hd := ⋯ }.v (X ∘ ⇑(Equiv.swap a b)) = -{ v := (ml (dil χ.v t)) v, d := D t, cd := ⋯, cs := ⋯, hd := ⋯ }.v X
  · simp only [ml_ap, dil_ap, an a b ne s, e]; rw [← Equiv.sum_comp (Equiv.swap a b) fun a => ‖(t • X) a‖ ^ 2]; /-> ⊢ (1 - ∑ a_1, ‖(t • X ∘ ⇑(Equiv.swap a b)) a_1‖ ^ 2).smoothTransition * -v X = -((1 - ∑ i, ‖(t • X) ((Equiv.swap a b) i)‖ ^ 2).smoothTransition * v X) -/ simp
theorem St.nrm (ψ : St n) {κ W} (k : 0 ≤ κ) (an : An6 ψ.v) (h : Qd κ W ψ.v ψ.d < 0) : ∃ ψ : St n, An6 ψ.v ∧ Qd κ W ψ.v ψ.d < 0 ∧ ip ψ.v ψ.v = 1 := by
  have p : 0 < ip ψ.v ψ.v := (ip_nn _).lt_of_ne fun z => by
    --> z : 0 = (ip ψ.v) ψ.v  ⊢ False
    obtain ⟨_, C, hC⟩ := W.p
    --> m✝ : Measurable ⇑W;  C : ℝ;  hC : ∀ (x : Cf n), |W x| ≤ C
    have := ip_mono ((-C) • one) W (fun X => by simpa using (abs_le.1 (hC X)).1) ψ.v
    --> this : (ip ((ml (-C • one)) ψ.v)) ψ.v ≤ (ip ((ml W) ψ.v)) ψ.v
    simp [ml_one, ← z] at this
    --> this : 0 ≤ (ip ((ml W) ψ.v)) ψ.v
    exact h.not_ge (add_nonneg (mul_nonneg k (sum_nonneg fun a _ => div_nonneg (sum_nonneg fun _ _ => ip_nn _) zero_le_two)) this)
  obtain ⟨s, s0, e⟩ : ∃ s : ℝ, 0 < s ∧ s * (s * ip ψ.v ψ.v) = 1 := ⟨(√(ip ψ.v ψ.v))⁻¹, by positivity, by field_simp; /-> ⊢ (ip ψ.v) ψ.v = √((ip ψ.v) ψ.v) ^ 2 -/ exact (Real.sq_sqrt p.le).symm⟩
  refine ⟨⟨s • ψ.v, fun a k => s • ψ.d a k, contDiff_const.mul ψ.cd, ψ.cs.mul_left (f := fun _ => s), fun a k X => (ψ.hd a k X).const_mul s⟩, fun a b ne s X => by simp [an a b ne s], ?_, by simpa using e⟩
  --> ⊢ Qd κ W { v := s • ψ.v, d := fun a k => s • ψ.d a k, cd := ⋯, cs := ⋯, hd := ⋯ }.v { v := s • ψ.v, d := fun a k => s • ψ.d a k, cd := ⋯, cs := ⋯, hd := ⋯ }.d < 0
  have := mul_neg_of_pos_of_neg (mul_pos s0 s0) h
  --> this : s * s * Qd κ W ψ.v ψ.d < 0
  simp only [Qd, map_smul, LinearMap.smul_apply, smul_eq_mul, ← mul_sum, ← sum_div] at this ⊢; /-> this : s * s * (κ * ((∑ i, ∑ k, (ip (ψ.d i k)) (ψ.d i k)) / 2) + (ip ((ml W) ψ.v)) ψ.v) < 0  ⊢ κ * (s * (s * ∑ i, ∑ i_1, (ip (ψ.d i i_1)) (ψ.d i i_1)) / 2) + s * (s * (ip ((ml W) ψ.v)) ψ.v) < 0 -/ linarith

end Numerics
end
noncomputable section namespace Numerics set_option autoImplicit false set_option maxHeartbeats 800000 set_option maxRecDepth 10000 open MeasureTheory Finset Filter Topology open Real (exp) open scoped Real 
variable [FF0]
def eb (i : ℕ) : V := bs (eo + i) 0
theorem eG_eq {a} (h : 0 ≤ a) (i j z) : Wf (gau a (oz z)) (eb i) (eb j) = eG i j a z := by simp [eb, Wf_bs h, eG, oz_ap]
theorem eS_eq (i j) : Wf one (eb i) (eb j) = eS i j := by rw [← gau_0 (oz 0), eG_eq le_rfl, eS]
theorem eT_eq (i j) : Mf one (eb i) (eb j) = eT i j := by rw [← gau_0 (oz 0), eb, eb, Mf_bs le_rfl]; simp [eT, oz_ap]
def uV (z : ℝ) : BF Space := sc 4 • one + ∑ k ∈ range un, uw k • gau (ua k) (oz z)
theorem uV_ap (z x) : uV z x = sG 4 ‖x - oz z‖ := by simp [uV, sG, gau_ap (ua_nn _)]
theorem eV_eq (i j z) : Wf (uV z) (eb i) (eb j) = eV i j z := by simp only [uV, Wf_add, Wf_smul, Wf_sum, eS_eq, eG_eq (ua_nn _), eV]
def oo (a : ℕ) : V := lc en (eO a) eb
theorem eS_lc (c d) : Wf one (lc en c eb) (lc en d eb) = ∑ j ∈ range en, c j * ∑ k ∈ range en, d k * eS j k := by rw [lc_l]; /-> ⊢ ∑ i ∈ range en, c i * ((Wf one) (eb i)) (lc en d eb) = ∑ j ∈ range en, c j * ∑ k ∈ range en, d k * eS j k -/ simp only [lc_r, eS_eq]
theorem oo_n (a) : Wf one (oo a) (oo a) = eNr a := eS_lc _ _
theorem oo_rec (a) : oo a = lc en (C0 a) eb - lc a (fun b => if a / 6 = b / 6 then Wf one (lc en (C0 a) eb) (oo b) / eNr b else 0) oo := by
  unfold oo; simp only [eS_lc, eNr]; simp only [lc, smul_sum, smul_smul]; rw [sum_comm, ← sum_sub_distrib]; sc1; /-> x✝ : x✝¹ ∈ range en  ⊢ eO a x✝¹ • eb x✝¹ = C0 a x✝¹ • eb x✝¹ - ∑ x ∈ range a, ((if a / 6 = x / 6 then (∑ j ∈ range en, C0 a j * ∑ k ∈ range en, eO x k * eS j k) / ∑ j ∈ range en, eO x j * ∑ k ∈ range en, eO x k * eS j k else 0) * eO x x✝¹) • eb x✝¹ -/ rw [eO, sub_smul, sum_smul]
theorem oo_o (a) : a < 12 → ∀ b < a, a / 6 = b / 6 → Wf one (oo a) (oo b) = 0 := by
  induction a using Nat.strong_induction_on with | _ a ih =>
  --> ih : ∀ m < a, m < 12 → ∀ b < m, m / 6 = b / 6 → ((Wf one) (oo m)) (oo b) = 0
  intro ha b hb e; have := f_up.2.2.2.1 b (by omega)
  --> ha : a < 12;  b : ℕ;  hb : b < a;  e : a / 6 = b / 6;  this : 0 < eNr b
  rw [oo_rec a, map_sub, LinearMap.sub_apply, lc_l _ a, sum_eq_single_of_mem b (mem_range.2 hb), if_pos e, oo_n]; /-> ⊢ ((Wf one) (lc en (C0 a) eb)) (oo b) - ((Wf one) (lc en (C0 a) eb)) (oo b) / eNr b * eNr b = 0 -/ · field_simp; /-> ⊢ ((Wf one) (lc en (C0 a) eb)) (oo b) * (1 - 1) = 0 -/ ring
  --> ⊢ ∀ b_1 ∈ range a, b_1 ≠ b → (if a / 6 = b_1 / 6 then ((Wf one) (lc en (C0 a) eb)) (oo b_1) / eNr b_1 else 0) * ((Wf one) (oo b_1)) (oo b) = 0
  intro c hc ne; rw [mem_range] at hc; split_ifs with k
  --> c : ℕ;  hc : c < a;  ne : c ≠ b;  k : a / 6 = c / 6
  --> ⊢ ((Wf one) (lc en (C0 a) eb)) (oo c) / eNr c * ((Wf one) (oo c)) (oo b) = 0
  · obtain l | l := ne.lt_or_gt
    --> l : c < b
    · rw [Wf_comm _ (oo c), ih b hb (by omega) c l (by omega), mul_zero]
    --> l : b < c
    · rw [ih c hc (by omega) b l (by omega), mul_zero]
  --> c : ℕ;  hc : c < a;  ne : c ≠ b;  k : ¬a / 6 = c / 6  ⊢ 0 * ((Wf one) (oo c)) (oo b) = 0
  · simp
def ph (a : Fin 12) : V := lc en (eC a) eb
theorem ph_v (a) : val (ph a) = eOr a := lc_map _ _ _ _
theorem ph_on : ON ph := fun a b e => by
  --> ⊢ (ip (val (ph a))) (val (ph b)) = if a = b then 1 else 0
  have s : ∀ a, ph a = (√(eNr a))⁻¹ • oo a := fun a => by simp only [ph, oo, lc, smul_sum, smul_smul, eC, div_eq_inv_mul]
  rw [← ml_one (val (ph a)), ← Wf_ap]; simp only [s, map_smul, LinearMap.smul_apply, smul_eq_mul]
  --> ⊢ (√(eNr ↑b))⁻¹ * ((√(eNr ↑a))⁻¹ * ((Wf one) (oo ↑a)) (oo ↑b)) = if a = b then 1 else 0
  obtain l | rfl | l := lt_trichotomy a b
  --> l : a < b
  · rw [Wf_comm, oo_o b b.2 a l e.symm]; /-> ⊢ (√(eNr ↑b))⁻¹ * ((√(eNr ↑a))⁻¹ * 0) = if a = b then 1 else 0 -/ simp [l.ne]
  --> e : ↑a / 6 = ↑a / 6
  --> ⊢ (√(eNr ↑a))⁻¹ * ((√(eNr ↑a))⁻¹ * ((Wf one) (oo ↑a)) (oo ↑a)) = if a = a then 1 else 0
  · have := f_up.2.2.2.1 a a.2; rw [oo_n, if_pos rfl]; field_simp; /-> this : 0 < eNr ↑a  ⊢ eNr ↑a = √(eNr ↑a) ^ 2 -/ exact (Real.sq_sqrt this.le).symm
  --> l : b < a
  · rw [oo_o a a.2 b l e]; simp [l.ne']
theorem ph_cd (a) : ContDiff ℝ (⊤ : ℕ∞) (val (ph a)) := by
  show ContDiff ℝ _ fun x => val (ph a) x
  --> ⊢ ContDiff ℝ ↑⊤ fun x => (val (ph a)) x
  simp only [ph_v, eOr, lc, Fn.sum_ap, Fn.smul_ap, bv, t3_ap, lob, nd0 (LV_pos _), NN]; fun_prop
theorem upper0 : ∃ ψ : St 12, An6 ψ.v ∧ ip ψ.v ψ.v = 1 ∧ (molecule 12 6 ((1, oz zp) :: nuclei)).energy ψ.v < -69.777 := by
  obtain ⟨z2, -, -, -, h⟩ := f_up
  --> z2 : 2 < zp
  --> h : ∑ a ∈ range 12, ∑ i ∈ range en, eC a i * ∑ j ∈ range en, eC a j * eH i j + (∑ a ∈ range 12, ∑ b ∈ range 12, (eA4 a b b a - if a / 6 = b / 6 then eA4 b a b a else 0)) / 2 + 28 / 3.033 + 7 / 5.532 + 4 / 2.499 + ∑ A ∈ range 3, ZN A / (zp - RZ A) < -69.777
  let c : ℝ := (NRep (oz zp) - (-69.777)) / 12
  let w : BF Space := c • one - (uV zp + ∑ A ∈ range 3, ZN A • uV (RZ A))
  obtain ⟨W, hW⟩ : ∃ W : BF (Cf 12), ∀ v, ip (ml W v) v = ∑ a, ip (ml (lf1 a w) v) v + 1 / 2 * PP fun a b => ip (ml (lf2 a b eKf) v) v :=
    ⟨∑ a, lf1 a w + (1 / 2 : ℝ) • ∑ a, ∑ b ∈ univ.erase a, lf2 a b eKf, fun v => by simp only [PP, map_add, map_sum, map_smul, LinearMap.add_apply, LinearMap.sum_apply, LinearMap.smul_apply, smul_eq_mul]⟩
  have r := (f_rad1 6 (by omega)).1
  --> r : 0 < re 6
  have q : Qd (1 + 11 * re 6 / 2) W (Sv ph) (Sd ph) < 0 := by
    rw [Qd, hW, ph_on.T, ph_on.W, ph_on.K, mul_left_comm, mul_left_comm (1 / 2), ← mul_add, ← mul_add]; refine mul_neg_of_pos_of_neg SN_pos ?_
    --> ⊢ (1 + 11 * re 6 / 2) * ∑ a, ((Mf one) (ph a)) (ph a) + (∑ a, ((Wf w) (ph a)) (ph a) + 1 / 2 * ∑ a, ∑ b, (((KF eKf) (pm (val (ph a)) (val (ph a)))) (pm (val (ph b)) (val (ph b))) - if ↑a / 6 = ↑b / 6 then ((KF eKf) (pm (val (ph a)) (val (ph b)))) (pm (val (ph a)) (val (ph b))) else 0)) < 0
    have a1 : ∀ a, (1 + 11 * re 6 / 2) * Mf one (ph a) (ph a) + Wf w (ph a) (ph a) = c + ∑ i ∈ range en, eC a i * ∑ j ∈ range en, eC a j * eH i j := fun a => by
      --> a : Fin 12
      --> ⊢ (1 + 11 * re 6 / 2) * ((Mf one) (ph a)) (ph a) + ((Wf w) (ph a)) (ph a) = c + ∑ i ∈ range en, eC (↑a) i * ∑ j ∈ range en, eC (↑a) j * eH i j
      let B : Form := (1 + 11 * re 6 / 2) • Mf one - Wf (uV zp + ∑ A ∈ range 3, ZN A • uV (RZ A))
      have e : ∀ i j, eH i j = B (eb i) (eb j) := fun i j => by simp only [B, LinearMap.sub_apply, LinearMap.smul_apply, smul_eq_mul, Wf_add, Wf_sum, Wf_smul, eV_eq, eT_eq, eH]; /-> i j : ℕ  ⊢ (1 + 11 * re 6 / 2) * eT i j - eV i j zp - ∑ A ∈ range 3, ZN A * eV i j (RZ A) = (1 + 11 * re 6 / 2) * eT i j - (eV i j zp + ∑ A ∈ range 3, ZN A * eV i j (RZ A)) -/ ring
      have o : Wf one (ph a) (ph a) = 1 := by rw [Wf_ap, ml_one, ph_on a a rfl, if_pos rfl]
      simp only [e, ← lc_r]; rw [← lc_l, ← ph]; simp only [B, w, LinearMap.sub_apply, LinearMap.smul_apply, smul_eq_mul, Wf_sub, Wf_smul, o]; /-> ⊢ … + (c * 1 - ((Wf (uV zp + ∑ A ∈ range 3, ZN A • uV (RZ A))) (ph a)) (ph a)) = c + ((1 + 11 * re 6 / 2) * ((Mf one) (ph a)) (ph a) - ((Wf (uV zp + ∑ A ∈ range 3, ZN A • uV (RZ A))) (ph a)) (ph a)) -/ ring
    have a2 := fun a b c d : Fin 12 => eA4_eq a a.2 b b.2 c c.2 d d.2
    --> a2 : ∀ (a b c d : Fin 12), ((KF eKf) (pm (eOr ↑a) (eOr ↑b))) (pm (eOr ↑c) (eOr ↑d)) = eA4 ↑b ↑c ↑d ↑a
    have a3 : ∑ A ∈ range 3, ZN A / ‖oz (RZ A) - oz zp‖ = ∑ A ∈ range 3, ZN A / (zp - RZ A) := by
      sc1; rw [oz_n, abs_sub_comm, abs_of_pos]; unfold RZ; /-> x✝¹ : ℕ;  x✝ : x✝¹ ∈ range 3  ⊢ 0 < zp - if x✝¹ = 0 then 1.472 else if x✝¹ = 1 then -1.561 else -4.06 -/ split_ifs <;> linarith
    rw [← add_assoc, mul_sum, ← sum_add_distrib]; simp only [a1, ph_v, a2]; simp only [sum_range (n := 12)] at h
    --> h : ∑ i, ∑ i_1 ∈ range en, eC (↑i) i_1 * ∑ j ∈ range en, eC (↑i) j * eH i_1 j + (∑ i, ∑ i_1, (eA4 ↑i ↑i_1 ↑i_1 ↑i - if ↑i / 6 = ↑i_1 / 6 then eA4 ↑i_1 ↑i ↑i_1 ↑i else 0)) / 2 + 28 / 3.033 + 7 / 5.532 + 4 / 2.499 + ∑ A ∈ range 3, ZN A / (zp - RZ A) < -69.777
    --> ⊢ ∑ x, (c + ∑ i ∈ range en, eC (↑x) i * ∑ j ∈ range en, eC (↑x) j * eH i j) + 1 / 2 * ∑ x, ∑ x_1, (eA4 ↑x ↑x_1 ↑x_1 ↑x - if ↑x / 6 = ↑x_1 / 6 then eA4 ↑x_1 ↑x ↑x_1 ↑x else 0) < 0
    rw [sum_add_distrib]; simp only [sum_const, card_univ, Fintype.card_fin, nsmul_eq_mul, c, NRep, a3]; push_cast; /-> ⊢ 12 * ((28 / 3.033 + 7 / 5.532 + 4 / 2.499 + ∑ A ∈ range 3, ZN A / (zp - RZ A) - -69.777) / 12) + ∑ x, … + … < 0 -/ linarith
  obtain ⟨ψ, an, q⟩ := cutoff (Sv_cd ph_cd) Sv_d Sv_an q
  --> ψ : St 12;  an : An6 ψ.v;  q : Qd (1 + 11 * re 6 / 2) W ψ.v ψ.d < 0
  obtain ⟨ψ, an, q, N⟩ := ψ.nrm (by linarith) an q
  --> an✝ : An6 ψ✝.v;  q✝ : Qd (1 + 11 * re 6 / 2) W ψ✝.v ψ✝.d < 0;  N : (ip ψ.v) ψ.v = 1
  refine ⟨ψ, an, N, ?_⟩
  --> ⊢ (molecule 12 6 ((1, oz zp) :: nuclei)).energy ⇑ψ.v < -69.777
  have b1 : ∀ a z, ψ.X (lf1 a (uV z)) ≤ ψ.C a fun _ => oz z := fun a z => ψ.le (ψ.hX _) (ψ.cp a _) (by
    --> a : Fin 12;  z : ℝ  ⊢ ∀ᵐ (X : Cf 12), ((lf1 a) (uV z)) X ≤ 1 / ‖X a - oz z‖
    filter_upwards [ae_neq a (q := fun _ => oz z) measurable_const fun _ _ => rfl] with X h
    --> X : Cf 12;  h : X a ≠ oz z
    rw [lf1_ap, uV_ap]; /-> ⊢ sG 4 ‖X a - oz z‖ ≤ 1 / ‖X a - oz z‖ -/ exact sG_le (by omega) (norm_pos_iff.2 (sub_ne_zero.2 h)))
  --> b1 : ∀ (a : Fin 12) (z : ℝ), ψ.X ((lf1 a) (uV z)) ≤ ψ.C a fun x => oz z
  have b2 : PP (fun a b => ψ.C a fun X => X b) ≤ PP (fun a b => ip (ml (lf2 a b eKf) ψ.v) ψ.v + re 6 * ψ.T a) := PP_le fun a b ne => by
    --> a b : Fin 12;  ne : a ≠ b  ⊢ (ψ.C a fun X => X b) ≤ (ip ((ml (lf2 a b eKf)) ψ.v)) ψ.v + re 6 * ψ.T a
    refine (ψ.cou a (measurable_pi_apply b) fun X y => by simp [ne.symm]).2.trans (le_of_eq ?_)
    --> ⊢ (∫ (X : Cf 12), ψ.v X ^ 2 * rG 6 ‖X a - X b‖) + re 6 * ψ.T a = …
    rw [ip_def]; congr 1; /-> ⊢ ∫ (X : Cf 12), ψ.v X ^ 2 * rG 6 ‖X a - X b‖ = ∫ (x : Cf 12), ((ml (lf2 a b eKf)) ψ.v) x * ψ.v x -/ exact icongr fun X => by simp [lf2_ap, eKf_ap]; /-> X : Cf 12  ⊢ ψ.v X ^ 2 * rG 6 ‖X a - X b‖ = rG 6 ‖X a - X b‖ * ψ.v X * ψ.v X -/ ring
  have b3 : ∑ a, (c - (ψ.C a (fun _ => oz zp) + ∑ A ∈ range 3, ZN A * ψ.C a fun _ => oz (RZ A))) ≤ ∑ a, ip (ml (lf1 a w) ψ.v) ψ.v := sum_le_sum fun a _ => by
    --> a : Fin 12;  x✝ : a ∈ univ
    --> ⊢ c - ((ψ.C a fun x => oz zp) + ∑ A ∈ range 3, ZN A * ψ.C a fun x => oz (RZ A)) ≤ (ip ((ml ((lf1 a) w)) ψ.v)) ψ.v
    have o : lf1 a one = one := rfl
    simp only [w, map_add, map_sub, map_sum, map_smul, LinearMap.add_apply, LinearMap.sub_apply, LinearMap.sum_apply, LinearMap.smul_apply, smul_eq_mul, o, ml_one, N, mul_one]
    --> ⊢ … ≤ c - ((ip ((ml ((lf1 a) (uV zp))) ψ.v)) ψ.v + ∑ x ∈ range 3, ZN x * (ip ((ml ((lf1 a) (uV (RZ x)))) ψ.v)) ψ.v)
    exact sub_le_sub_left (add_le_add (b1 _ _) (sum_le_sum fun A _ => mul_le_mul_of_nonneg_left (b1 _ _) (ZN_pos A).le)) _
  --> b3 : ∑ a, (c - ((ψ.C a fun x => oz zp) + ∑ A ∈ range 3, ZN A * ψ.C a fun x => oz (RZ A))) ≤ ∑ a, (ip ((ml ((lf1 a) w)) ψ.v)) ψ.v
  rw [Qd, hW] at q; rw [ψ.energy, N]; rw [sum_sub_distrib] at b3
  --> q : (1 + 11 * re 6 / 2) * ∑ a, (∑ k, (ip (ψ.d a k)) (ψ.d a k)) / 2 + (∑ a, (ip ((ml ((lf1 a) w)) ψ.v)) ψ.v + 1 / 2 * PP fun a b => (ip ((ml (lf2 a b eKf)) ψ.v)) ψ.v) < 0
  --> b3 : ∑ x, c - ∑ x, ((ψ.C x fun x => oz zp) + ∑ A ∈ range 3, ZN A * ψ.C x fun x => oz (RZ A)) ≤ …
  --> ⊢ ∑ a, ψ.T a + ((PP fun a b => ψ.C a fun X => X b) / 2 - ∑ a, ((ψ.C a fun x => oz zp) + ∑ A ∈ range 3, ZN A * ψ.C a fun x => oz (RZ A)) + NRep (oz zp) * 1) < -69.777
  simp only [PP, St.T, sum_add_distrib, sum_const, card_erase_of_mem (mem_univ _), card_univ, Fintype.card_fin, nsmul_eq_mul, ← mul_sum, c] at q b2 b3 ⊢
  --> q : … + (… + 1 / 2 * ∑ x, ∑ x_1 ∈ univ.erase x, (ip ((ml (lf2 x x_1 eKf)) ψ.v)) ψ.v) < 0
  --> b2 : (∑ x, ∑ x_1 ∈ univ.erase x, ψ.C x fun X => X x_1) ≤ ∑ x, ∑ x_1 ∈ univ.erase x, (ip ((ml (lf2 x x_1 eKf)) ψ.v)) ψ.v + ↑(12 - 1) * (re 6 * ∑ i, (∑ k, (ip (ψ.d i k)) (ψ.d i k)) / 2)
  --> b3 : ↑12 * ((NRep (oz zp) - -69.777) / 12) - ((∑ x, ψ.C x fun x => oz zp) + ∑ x, …) ≤ …
  --> ⊢ ∑ a, (∑ k, (ip (ψ.d a k)) (ψ.d a k)) / 2 + ((∑ x, ∑ x_1 ∈ univ.erase x, ψ.C x fun X => X x_1) / 2 - ((∑ x, ψ.C x fun x => oz zp) + ∑ x, ∑ A ∈ range 3, ZN A * ψ.C x fun x => oz (RZ A)) + NRep (oz zp) * 1) < -69.777
  push_cast at b2 b3; /-> b2 : (∑ x, ∑ x_1 ∈ univ.erase x, ψ.C x fun X => X x_1) ≤ ∑ x, ∑ x_1 ∈ univ.erase x, (ip ((ml (lf2 x x_1 eKf)) ψ.v)) ψ.v + 11 * (re 6 * ∑ i, (∑ k, (ip (ψ.d i k)) (ψ.d i k)) / 2);  b3 : 12 * ((NRep (oz zp) - -69.777) / 12) - … ≤ … -/ linarith

end Numerics
end
noncomputable section namespace Numerics set_option autoImplicit false set_option maxHeartbeats 800000 set_option maxRecDepth 10000 open MeasureTheory Finset Filter Topology open Real (exp) open scoped Real 
variable [FF0]
theorem rot_ex (p : Space) : ∃ (q : Space) (R : Space ≃ₗᵢ[ℝ] Space), q 1 = 0 ∧ 0 ≤ q 0 ∧ R q = p ∧ ∀ z, R (oz z) = oz z := by
  let q : Space := !₂[√(p 0 ^ 2 + p 1 ^ 2), 0, p 2]
  refine ⟨q, (ℝ ∙ (q - p))ᗮ.reflection, rfl, Real.sqrt_nonneg _, Submodule.reflection_sub ?_, fun z => Submodule.reflection_mem_subspace_eq_self ?_⟩
  --> ⊢ ‖q‖ = ‖p‖
  · rw [← sq_eq_sq₀ (norm_nonneg _) (norm_nonneg _), nsq, nsq]; simp [q]; /-> ⊢ √(p.ofLp 0 ^ 2 + p.ofLp 1 ^ 2) ^ 2 = p.ofLp 0 ^ 2 + p.ofLp 1 ^ 2 -/ exact Real.sq_sqrt (by positivity)
  --> z : ℝ  ⊢ oz z ∈ (ℝ ∙ (q - p))ᗮ
  · rw [Submodule.mem_orthogonal_singleton_iff_inner_right]; /-> ⊢ inner ℝ (q - p) (oz z) = 0 -/ simp [PiLp.inner_apply, Fin.sum_univ_three, q, oz]
theorem rot_st {n} (R : Space ≃ₗᵢ[ℝ] Space) (h : ∀ z, R (oz z) = oz z) (q) {f} (s : (molecule n 6 ((1, R q) :: nuclei)).IsState f) :
    ∃ g, (molecule n 6 ((1, q) :: nuclei)).IsState g ∧ (molecule n 6 ((1, q) :: nuclei)).energy g = (molecule n 6 ((1, R q) :: nuclei)).energy f := by
  let L : Cf n ≃L[ℝ] Cf n := ContinuousLinearEquiv.piCongrRight fun _ => R.toContinuousLinearEquiv
  have La : ∀ X a, L X a = R (X a) := fun _ _ => rfl
  have m : MeasurePreserving L := volume_preserving_pi fun _ : Fin n => R.measurePreserving
  have i := fun g : Cf n → ℝ => m.integral_comp L.toHomeomorph.measurableEmbedding g
  --> i : ∀ (g : Cf n → ℝ), ∫ (x : Cf n), g (L x) ∂volume = ∫ (y : Cf n), g y ∂volume
  obtain ⟨a, b, c, d⟩ := s
  --> a : ContDiff ℝ (↑⊤) f;  b : HasCompactSupport f;  c : (molecule n 6 ((1, R q) :: nuclei)).Allowed f
  --> d : ∫ (x : Fin n → Space), f x ^ 2 = 1
  refine ⟨f ∘ L, ⟨a.comp L.contDiff, b.comp_homeomorph L.toHomeomorph, fun i j x y X => c i j x y (L X), (i _).trans d⟩, ?_⟩
  --> ⊢ (molecule n 6 ((1, q) :: nuclei)).energy (f ∘ ⇑L) = (molecule n 6 ((1, R q) :: nuclei)).energy f
  refine Eq.trans (icongr fun X => ?_) (i _); congr 1
  --> X : Fin n → Space
  --> ⊢ kinetic (molecule n 6 ((1, q) :: nuclei)).mass (f ∘ ⇑L) X = kinetic (molecule n 6 ((1, R q) :: nuclei)).mass f (L X)
  · simp only [kinetic, molecule, ← sum_div]; congr 1; refine sum_congr rfl fun a _ => ?_
    --> a : Fin n;  x✝ : a ∈ univ
    --> ⊢ ∑ i, (fderiv ℝ (f ∘ ⇑L) X) (Pi.single a (EuclideanSpace.single i 1)) ^ 2 = ∑ i, (fderiv ℝ f (L X)) (Pi.single a (EuclideanSpace.single i 1)) ^ 2
    let l : Space →L[ℝ] ℝ := (fderiv ℝ f (L X)).comp (ContinuousLinearMap.single ℝ (fun _ => Space) a)
    have e : ∀ v, L (_root_.Pi.single a v) = _root_.Pi.single a (R v) := fun v => funext fun b => by by_cases h : b = a <;> simp [La, h]
    simpa [l, L.comp_right_fderiv, e] using (((EuclideanSpace.basisFun (Fin 3) ℝ).map R).norm_dual l).symm.trans ((EuclideanSpace.basisFun (Fin 3) ℝ).norm_dual l)
  --> X : Fin n → Space
  --> ⊢ (molecule n 6 ((1, q) :: nuclei)).potential X * (f ∘ ⇑L) X ^ 2 = (molecule n 6 ((1, R q) :: nuclei)).potential (L X) * f (L X) ^ 2
  · have e : ∀ x y, ‖R x - R y‖ = ‖x - y‖ := fun x y => by rw [← map_sub, R.norm_map]
    have e2 : ∀ x z, ‖R x - oz z‖ = ‖x - oz z‖ := fun x z => by rw [← e x, h]
    simp only [molecule, coulomb, nuc_eq, nuclearRepulsion, List.map, La, e, e2, Function.comp]

end Numerics
end
noncomputable section namespace Numerics set_option autoImplicit false set_option maxHeartbeats 800000 set_option maxRecDepth 10000 open MeasureTheory Finset Filter Topology open Real (exp) open scoped Real 
variable [FF0]
theorem lower {p : Space} (ne : ∀ n ∈ nuclei, p ≠ n.2) : (-76.05001 : ℝ) ∈ lowerBounds ((molecule 12 6 ((1, p) :: nuclei)).energy '' {ψ | (molecule 12 6 ((1, p) :: nuclei)).IsState ψ}) := by
  rintro _ ⟨f, s, rfl⟩
  --> f : (Fin 12 → Space) → ℝ;  s : f ∈ {ψ | (molecule 12 6 ((1, p) :: nuclei)).IsState ψ}
  --> ⊢ -76.05001 ≤ (molecule 12 6 ((1, p) :: nuclei)).energy f
  obtain ⟨q, R, a, b, rfl, h⟩ := rot_ex p
  --> q : Space;  R : Space ≃ₗᵢ[ℝ] Space;  a : q.ofLp 1 = 0;  b : 0 ≤ q.ofLp 0
  --> h : ∀ (z : ℝ), R (oz z) = oz z;  ne : ∀ n ∈ nuclei, R q ≠ n.2
  --> s : f ∈ {ψ | (molecule 12 6 ((1, R q) :: nuclei)).IsState ψ}
  --> ⊢ -76.05001 ≤ (molecule 12 6 ((1, R q) :: nuclei)).energy f
  obtain ⟨g, ⟨c, d, A, N⟩, e⟩ := rot_st R h q s
  --> g : (Fin 12 → Space) → ℝ
  --> e : (molecule 12 6 ((1, q) :: nuclei)).energy g = (molecule 12 6 ((1, R q) :: nuclei)).energy f
  --> c : ContDiff ℝ (↑⊤) g;  d : HasCompactSupport g;  A : (molecule 12 6 ((1, q) :: nuclei)).Allowed g
  --> N : ∫ (x : Fin 12 → Space), g x ^ 2 = 1
  obtain ⟨ψ, rfl⟩ := St.ex c d
  --> ψ : St 12
  --> e : (molecule 12 6 ((1, q) :: nuclei)).energy ⇑ψ.v = (molecule 12 6 ((1, R q) :: nuclei)).energy f
  --> c : ContDiff ℝ ↑⊤ ⇑ψ.v;  d : HasCompactSupport ⇑ψ.v
  --> A : (molecule 12 6 ((1, q) :: nuclei)).Allowed ⇑ψ.v;  N : ∫ (x : Fin 12 → Space), ψ.v x ^ 2 = 1
  rw [← e]; refine lower0 ψ (fun i j x y => Fn.ext (A i j x y)) (by simpa [ip_def, sq] using N) (fun A hA k => ?_) a b
  --> A : ℕ;  hA : A < 3;  k : oz (RZ A) = q  ⊢ False
  refine ne (ZN A, oz (RZ A)) ?_ (by rw [← k, h]); rw [nuc_eq]; /-> ⊢ (ZN A, oz (RZ A)) ∈ [(ZN 0, oz (RZ 0)), (ZN 1, oz (RZ 1)), (ZN 2, oz (RZ 2))] -/ interval_cases A <;> simp
theorem final : Claim (-76.05001) ∧ ¬Claim (-69.777) := by
  obtain ⟨ψ, A, N, h⟩ := upper0
  --> ψ : St 12;  A : An6 ψ.v;  N : (ip ψ.v) ψ.v = 1
  --> h : (molecule 12 6 ((1, oz zp) :: nuclei)).energy ⇑ψ.v < -69.777
  have s : ∀ p, (molecule 12 6 ((1, p) :: nuclei)).IsState ψ.v := fun p => ⟨ψ.cd, ψ.cs, fun i j x y => A i j x (by omega), by simpa [ip_def, sq] using N⟩
  have z : ∀ n ∈ nuclei, oz zp ≠ n.2 := fun n m e => by
    --> n : ℝ × Space;  m : n ∈ nuclei;  e : oz zp = n.2  ⊢ False
    have := f_up.1; have k := congrArg (fun x : Space => x 2) e
    --> this : 2 < zp;  k : (oz zp).ofLp 2 = n.2.ofLp 2
    simp only [nuclei, List.mem_cons, List.not_mem_nil, or_false] at m
    --> m : n = (7, !₂[0, 0, 1.472]) ∨ n = (4, !₂[0, 0, -1.561]) ∨ n = (1, !₂[0, 0, -4.06])
    obtain rfl | rfl | rfl := m <;> simp [oz] at k <;> linarith
  have l : (-76.05001 : ℝ) ∈ lowerBounds ((fun p => (molecule 12 6 ((1, p) :: nuclei)).groundEnergy) '' {p | ∀ n ∈ nuclei, p ≠ n.2}) := by
    rintro _ ⟨p, ne, rfl⟩; /-> p : Space;  ne : p ∈ {p | ∀ n ∈ nuclei, p ≠ n.2}  ⊢ -76.05001 ≤ (fun p => (molecule 12 6 ((1, p) :: nuclei)).groundEnergy) p -/ exact le_csInf ⟨_, _, s p, rfl⟩ (lower ne)
  exact ⟨le_csInf ⟨_, _, z, rfl⟩ l, fun c => h.not_ge (le_trans c ((csInf_le ⟨_, l⟩ ⟨_, z, rfl⟩).trans (csInf_le ⟨_, lower z⟩ ⟨_, s _, rfl⟩)))⟩

end Numerics
end
theorem main : Facts → Claim (-76.05001) ∧ ¬Claim (-69.777) :=
  fun h => @Numerics.final ⟨h⟩
```
